# Kohn-Sham energy of CuH₄O₂: bounds proved in Lean

## Problem

I want rigorous lower and upper bounds on the Kohn-Sham energy of Cu(H₂O)₂ in an idealised linear geometry, in hartree, with Dirac's local exchange for each spin and no correlation term. I mean the global infimum over 25 spin-up and 24 spin-down real orbitals, orthonormal within each spin, with no spatial symmetry imposed. The model is nonrelativistic, with no basis set. The nuclei are fixed points, and the energy includes their repulsion. The Lean file below gives their positions in bohr.

## Result

The exact value is between -1791.174807 and -1785.692493. The bounds differ by 0.31% of the size of the lower one.

## The claim in Lean 4

```lean
import Mathlib

open MeasureTheory

abbrev Space := EuclideanSpace ℝ (Fin 3)

/-- `N` quantum particles: their masses, their potential energy, and a condition on their wave function. -/
structure Particles (N : ℕ) where
  mass : Fin N → ℝ
  potential : (Fin N → Space) → ℝ
  Allowed : ((Fin N → Space) → ℝ) → Prop

def Particles.IsState {N : ℕ} (S : Particles N) (ψ : (Fin N → Space) → ℝ) : Prop :=
  ContDiff ℝ (⊤ : ℕ∞) ψ ∧ HasCompactSupport ψ ∧ S.Allowed ψ ∧ ∫ x, ψ x ^ 2 = 1

noncomputable def kinetic {N : ℕ} (mass : Fin N → ℝ) (ψ : (Fin N → Space) → ℝ)
    (x : Fin N → Space) : ℝ :=
  ∑ i, ∑ k, fderiv ℝ ψ x (Pi.single i (EuclideanSpace.single k 1)) ^ 2 / (2 * mass i)

noncomputable def Particles.energy {N : ℕ} (S : Particles N) (ψ : (Fin N → Space) → ℝ) : ℝ :=
  ∫ x, (kinetic S.mass ψ x + S.potential x * ψ x ^ 2)

noncomputable def Particles.groundEnergy {N : ℕ} (S : Particles N) : ℝ :=
  sInf (S.energy '' {ψ | S.IsState ψ})

/-- The Pauli principle for electrons, of which the first `up` have spin up and the rest spin down. -/
def Pauli {N : ℕ} (up : ℕ) (ψ : (Fin N → Space) → ℝ) : Prop :=
  ∀ i j : Fin N, i ≠ j → (i.val < up ↔ j.val < up) → ∀ x, ψ (x ∘ Equiv.swap i j) = -ψ x

/-- The Coulomb energy of electrons at `x`, among nuclei given as (charge, position). -/
noncomputable def coulomb {N : ℕ} (nuclei : List (ℝ × Space)) (x : Fin N → Space) : ℝ :=
  ∑ i, ((∑ j ∈ Finset.Iio i, 1 / ‖x i - x j‖) - (nuclei.map fun n => n.1 / ‖x i - n.2‖).sum)

/-- The Coulomb repulsion of the nuclei, with each pair counted once. -/
noncomputable def nuclearRepulsion : List (ℝ × Space) → ℝ
  | [] => 0
  | n :: rest => (rest.map fun m => n.1 * m.1 / ‖n.2 - m.2‖).sum + nuclearRepulsion rest

/-- `N` electrons, `up` of them with spin up, among fixed nuclei. -/
noncomputable def molecule (N up : ℕ) (nuclei : List (ℝ × Space)) : Particles N where
  mass _ := 1
  potential x := coulomb nuclei x + nuclearRepulsion nuclei
  Allowed := Pauli up

/-- The same particles, with a further condition on their wave function. -/
def Particles.restrict {N : ℕ} (S : Particles N) (P : ((Fin N → Space) → ℝ) → Prop) : Particles N :=
  { S with Allowed := fun ψ => S.Allowed ψ ∧ P ψ }

/-- The same particles, with `V` added to their potential energy. -/
def Particles.perturb {N : ℕ} (S : Particles N) (V : (Fin N → Space) → ℝ) : Particles N :=
  { S with potential := fun x => S.potential x + V x }

/-- The energy levels, by the min-max principle. They are counted from 0, with multiplicity. -/
noncomputable def Particles.level {N : ℕ} (S : Particles N) (k : ℕ) : ℝ :=
  sInf {E | ∃ ψ : Fin (k + 1) → (Fin N → Space) → ℝ, ∀ c : Fin (k + 1) → ℝ, ∑ a, c a ^ 2 = 1 →
    S.IsState (∑ a, c a • ψ a) ∧ S.energy (∑ a, c a • ψ a) ≤ E}

noncomputable def mean {N : ℕ} (f ψ : (Fin N → Space) → ℝ) : ℝ :=
  ∫ x, f x * ψ x ^ 2

/-- The value of `A` in the ground state, or its least value if there are several: the lower limit of
`A ψ` as the energy of `ψ` tends to the lowest. -/
noncomputable def Particles.groundValue {N : ℕ} (S : Particles N) (A : ((Fin N → Space) → ℝ) → ℝ) : ℝ :=
  sSup {a | ∃ ε > 0, ∀ ψ, S.IsState ψ → S.energy ψ ≤ S.groundEnergy + ε → a ≤ A ψ}

noncomputable def gradientEnergy (φ : Space → ℝ) : ℝ :=
  ∫ r, ∑ k, fderiv ℝ φ r (EuclideanSpace.single k 1) ^ 2 / 2

noncomputable def selfRepulsion (ρ : Space → ℝ) : ℝ :=
  (∫ r, ∫ r', ρ r * ρ r' / ‖r - r'‖) / 2

/-- The classical Coulomb energy of the nuclei and of electrons with the density `ρ`. -/
noncomputable def electrostatic (nuclei : List (ℝ × Space)) (ρ : Space → ℝ) : ℝ :=
  nuclearRepulsion nuclei + selfRepulsion ρ - ∫ r, (nuclei.map fun n => n.1 / ‖r - n.2‖).sum * ρ r

def AreOrbitals {n : ℕ} (φ : Fin n → Space → ℝ) : Prop :=
  (∀ i, ContDiff ℝ (⊤ : ℕ∞) (φ i) ∧ HasCompactSupport (φ i)) ∧
    ∀ i j, ∫ r, φ i r * φ j r = if i = j then 1 else 0

/-- The kinetic energy and Dirac's local exchange energy of the electrons of one spin. -/
noncomputable def oneSpin {n : ℕ} (φ : Fin n → Space → ℝ) : ℝ :=
  (∑ i, gradientEnergy (φ i)) -
    3 / 4 * (6 / Real.pi) ^ (1 / 3 : ℝ) * ∫ r, (∑ i, φ i r ^ 2) ^ (4 / 3 : ℝ)

/-- The Kohn-Sham energy with the spin-up orbitals `α` and the spin-down orbitals `β`. -/
noncomputable def kohnSham {n m : ℕ} (nuclei : List (ℝ × Space)) (α : Fin n → Space → ℝ)
    (β : Fin m → Space → ℝ) : ℝ :=
  oneSpin α + oneSpin β + electrostatic nuclei fun r => (∑ i, α i r ^ 2) + ∑ i, β i r ^ 2

noncomputable def nuclei : List (ℝ × Space) :=
  [(29, !₂[0, 0, 0]), (8, !₂[0, 0, 3.742]), (1, !₂[0, 1.46, 4.842]),
   (1, !₂[0, -1.46, 4.842]), (8, !₂[0, 0, -3.742]), (1, !₂[0, -1.46, -4.842]),
   (1, !₂[0, 1.46, -4.842])]

noncomputable def quantity : ℝ :=
  sInf {E | ∃ (α : Fin 25 → Space → ℝ) (β : Fin 24 → Space → ℝ),
    AreOrbitals α ∧ AreOrbitals β ∧ E = kohnSham nuclei α β}

def Claim (bound : ℝ) : Prop :=
  bound ≤ quantity
```

## Numerical facts

These assertions were checked in ball arithmetic. The proof assumes them, as the proposition `Facts` about exact real numbers, with their definitions in the namespace `Numerics`. A body of `...` stands for an array in the certificate.

```python
def nNU() -> Nat: ...
NU = nNU()
def nNV() -> Nat: ...
NV = nNV()
def nNT() -> Nat: ...
NT = nNT()
def nNF() -> Nat: ...
NF = nNF()
def nNL() -> Nat: ...
NL = nNL()
def nNA() -> Nat: ...
NA = nNA()
def nNX() -> Nat: ...
NX = nNX()
def nNP() -> Nat: ...
NP = nNP()
def nNI() -> Nat: ...
NI = nNI()
def nNJ() -> Nat: ...
NJ = nNJ()
def nNK() -> Nat: ...
NK = nNK()
def nNG() -> Nat: ...
NG = nNG()
def nNS() -> Nat: ...
NS = nNS()
def nNB() -> Nat: ...
NB = nNB()
def nNC() -> Nat: ...
NC = nNC()
def fn(i: Nat, j: Nat) -> Nat: ...
def fi(i: Nat, j: Nat, k: Nat) -> Nat: ...
def ix0(i: Nat, j: Nat, k: Nat) -> Nat: ...
def nb0(i: Nat) -> Nat: ...
def nl(i: Nat) -> Nat: ...
def os(i: Nat) -> Nat: ...
def nfl(i: Nat) -> Nat: ...
def fl(i: Nat, j: Nat) -> Nat: ...
def ty(i: Nat) -> Nat: ...
def k0(i: Nat, j: Nat) -> Nat: ...
def k1(i: Nat, j: Nat) -> Nat: ...
def bi(i: Nat, j: Nat, k: Nat) -> Nat: ...
def co(i: Nat) -> Nat: ...
def nz(i: Nat) -> Nat: ...
def la(i: Nat, j: Nat) -> Real: ...
def lc0(i: Nat, j: Nat) -> Real: ...
def fw(i: Nat, j: Nat, k: Nat) -> Real: ...
def c0(i: Nat, j: Nat) -> Real: ...
def cf(i: Nat, j: Nat) -> Real: ...
def cv(i: Nat) -> Real: ...
def cup(i: Nat) -> Real: ...
def zw(i: Nat) -> Real: ...
def kn(i: Nat, j: Nat) -> Real: ...
def gt(i: Nat) -> Real: ...
def gw(i: Nat) -> Real: ...
def dd(i: Nat) -> Real: ...
def th(i: Nat) -> Real: ...
def wm(i: Nat) -> Real: ...
def wb(i: Nat) -> Real: ...
def lam(i: Nat, j: Nat, k: Nat) -> Real: ...
def ac(i: Nat) -> Real: ...
def rb(i: Nat) -> Real: ...
def rm(i: Nat) -> Real: ...
def ee(i: Nat) -> Real: ...
def xm(i: Nat, j: Nat) -> Real: ...
def mu() -> Real: ...
def kap() -> Real: ...
def eps() -> Real: ...
def sc(i: Nat) -> Real: ...
def sw(i: Nat, j: Nat) -> Real: ...
def zz(i: Nat, j: Nat, k: Nat) -> Real: ...
def nCC() -> Nat: ...
def nGG() -> Nat: ...
# ---- Gaussians on a line
g0 = exp(log(6/pi)/3)
spi = sqrt(pi)
def sg(p: Nat) -> Real: return 1 if p%2==0 else -1
def bit(s: Nat, d: Nat) -> Nat: return s%2 if d==0 else s//2%2 if d==1 else s//4%2
def tw(i: Nat, j: Nat) -> Real: return 1 if i==j else 2
def hp(r: Nat, a: Real, z: Real) -> Real: return 1 if r==0 else a*(4*a*z*z-2) if r==1 else a*a*(16*(a*z*z)**2-48*(a*z*z)+12)
def gs(a: Real, z: Real) -> Real: return exp(-(a*z*z))
def gd(r: Nat, a: Real, z: Real) -> Real: return hp(r,a,z)*gs(a,z)
def sy(r: Nat, p: Nat, a: Real, c: Real, x: Real) -> Real: return gd(r,a,x-c)+sg(p)*gd(r,a,x+c)
def pk(a: Real, c: Real, b: Real, e: Real) -> Real: return gs(a*b/(a+b),c-e)
def pc(a: Real, c: Real, b: Real, e: Real) -> Real: return (a*c+b*e)/(a+b)
def ov(r: Nat, p: Nat, a: Real, c: Real, b: Real, e: Real) -> Real: return 2*sqrt(pi/(a+b))*sy(r,p,a*b/(a+b),e,c)
def lc(d: Nat, l: Nat) -> Real: return lc0(d,l)/1000
NFA = NF+NT+NA
@table(3,NL+NT+NA)
def LA(d: Nat, l: Nat) -> Real: return la(d,l) if 0<la(d,l) else 1
@table(3,NL+NT+NA)
def LC(d: Nat, l: Nat) -> Real: return lc(d,l)
def fN(d: Nat, p: Nat, m: Nat) -> Nat: return fn(2*d+p,m) if m<NF else 1
def fI(d: Nat, p: Nat, m: Nat, j: Nat) -> Nat: return fi(2*d+p,m,j) if m<NF else NL+(m-NF)
def fW(d: Nat, p: Nat, m: Nat, j: Nat) -> Real: return fw(2*d+p,m,j) if m<NF else 1
def fA(d: Nat, p: Nat, m: Nat, j: Nat) -> Real: return LA(d,fI(d,p,m,j))
def fC(d: Nat, p: Nat, m: Nat, j: Nat) -> Real: return LC(d,fI(d,p,m,j))
def f1(r: Nat, d: Nat, p: Nat, m: Nat, x: Real) -> Real: return sum(fW(d,p,m,j)*sy(r,p,fA(d,p,m,j),fC(d,p,m,j),x) for j in range(fN(d,p,m)))
def ta(k: Nat, d: Nat) -> Real: return LA(d,NL+k)
def tc(k: Nat, d: Nat) -> Real: return LC(d,NL+k)
def ix(s: Nat, a: Nat, d: Nat) -> Nat: return ix0(s,a,d) if s<8 else NF+(NT+a) if s<16 else NF+a
def nb(s: Nat) -> Nat: return nb0(s) if s<8 else NA if s<16 else NU
# ---- overlaps, and orthonormal orbitals
@table(3,3,2,NFA,NFA)
def S1(r: Nat, d: Nat, p: Nat, m: Nat, n: Nat) -> Real: return sum(fW(d,p,m,i)*fW(d,p,n,j)*ov(r,p,fA(d,p,m,i),fC(d,p,m,i),fA(d,p,n,j),fC(d,p,n,j)) for i in range(fN(d,p,m)) for j in range(fN(d,p,n)))
def dl(d: Nat, e: Nat) -> Nat: return 1 if d==e else 0
def S3(e: Nat, f: Nat, s: Nat, a: Nat, b: Nat) -> Real: return prod(S1(dl(d,e)+dl(d,f),d,bit(s,d),ix(s,a,d),ix(s,b,d)) for d in range(3))
@table(50,NX)
def SC(i: Nat, b: Nat) -> Real: return sum(c0(i,a)*S3(3,3,os(i),a,b) for a in range(nb(os(i)))) if b<nb(os(i)) else 0
@table(50,NX)
def GO(i: Nat, a: Nat) -> Real: return c0(i,a)-sum((sum(SC(i,b)*GO(k,b) for b in range(nb(os(k))))/sum(SC(k,b)*GO(k,b) for b in range(nb(os(k)))) if os(k)==os(i) else 0)*GO(k,a) for k in range(i))
@table(50)
def GN(k: Nat) -> Real: return sum(SC(k,b)*GO(k,b) for b in range(nb(os(k))))
@table(50+NP,NX)
def CO(i: Nat, a: Nat) -> Real: return GO(i,a)/sqrt(GN(i)) if i<50 else c0(i,a)
assert all(0<GN(i) and os(i)<16 and (os(i)<8 if i<25 else 8<=os(i)) for i in range(50))
def SO(e: Nat, f: Nat, i: Nat, j: Nat) -> Real: return sum(CO(i,a)*CO(j,b)*S3(e,f,os(i),a,b) for a in range(nb(os(i))) for b in range(nb(os(i))))
# ---- products of two terms
@table(NV,NV,3,2)
def tK(k: Nat, l: Nat, d: Nat, u: Nat) -> Real: return pk(ta(k,d),tc(k,d),ta(l,d),sg(u)*tc(l,d))
@table(NV,NV,3,2)
def tC(k: Nat, l: Nat, d: Nat, u: Nat) -> Real: return pc(ta(k,d),tc(k,d),ta(l,d),sg(u)*tc(l,d))
def two(k: Nat, l: Nat, d: Nat, b: Real, e: Real) -> Real:
    a = ta(k,d)+ta(l,d)
    w = a+b
    q = a*b/w
    def h(u: Nat) -> Real: return tK(k,l,d,u)*(gs(q,tC(k,l,d,u)-e)+gs(q,tC(k,l,d,u)+e))
    return 2*sqrt(pi/w)*((h(0)*2 if tc(k,d)==0 or tc(l,d)==0 else h(0)+h(1)))
def quad(k: Nat, l: Nat, m: Nat, n: Nat) -> Real: return prod(sum(tK(m,n,d,u)*two(k,l,d,ta(m,d)+ta(n,d),tC(m,n,d,u)) for u in range(2)) for d in range(3))
@table(NU,NU,2)
def uu(k: Nat, l: Nat, f: Nat) -> Real: return tw(k,l)*((cf(0,k) if f==0 else cup(k))*(cf(0,l) if f==0 else cup(l)))
def U4(f: Nat) -> Real: return sum(uu(k,l,f)*sum(uu(m,n,f)*quad(k,l,m,n) for m in range(NU) for n in range(m+1)) for k in range(NU) for l in range(k+1))
#UP
def rC(a: Nat, b: Nat, u: Nat, d: Nat) -> Real: return pc(ta(NT+a,0),tc(NT+a,d),ta(NT+b,0),sg(bit(u,d))*tc(NT+b,d))
def om(a: Nat, b: Nat, d: Nat, p: Nat, u: Nat) -> Real: return (1+sg(p) if u==0 else 0) if tc(NT+a,d)==0 or tc(NT+b,d)==0 else 1 if u==0 else sg(p)
def rQ(a: Nat, b: Nat, u: Nat) -> Real: return tw(a,b)*sum((1 if i==24 else 2)*(CO(25+i,a)*CO(25+i,b)*prod(om(a,b,d,bit(os(25+i),d),bit(u,d))*pk(ta(NT+a,0),tc(NT+a,d),ta(NT+b,0),sg(bit(u,d))*tc(NT+b,d)) for d in range(3))) for i in range(25)) if b<=a else 0
NM = NA*NA*8
@table(NM)
def mQ(m: Nat) -> Real: return rQ(m//8//NA,m//8%NA,m%8)
@table(NM)
def mA(m: Nat) -> Real: return ta(NT+m//8//NA,0)+ta(NT+m//8%NA,0)
@table(NM,3)
def mC(m: Nat, d: Nat) -> Real: return rC(m//8//NA,m//8%NA,m%8,d)
@table(NM,3)
def mZ(m: Nat, d: Nat) -> Nat: return 0 if tc(NT+m//8//NA,d)==0 and tc(NT+m//8%NA,d)==0 else 1
def F0(x: Real) -> Real:
    r = sqrt(x)
    return boys(0,x) if x<0.0000001234567 else spi/2*erf(r)/r
def rep(m: Nat, n: Nat) -> Real:
    p = mA(m)*mA(n)
    w = mA(m)+mA(n)
    q = p/w
    def k(d: Nat) -> Nat: return 1 if mZ(m,d)==0 or mZ(n,d)==0 else 2
    @table(3,2)
    def z(d: Nat, u: Nat) -> Real: return (mC(m,d)-sg(u)*mC(n,d))**2
    return sum(sum(sum(F0(q*(z(0,u)+z(1,v)+z(2,t))) for t in range(k(2)))*(3-k(2)) for v in range(k(1)))*(3-k(1)) for u in range(k(0)))*(3-k(0))/(p*sqrt(w))
def nR0(A: Nat, d: Nat) -> Real: return 0 if A==0 or d==0 else (0 if d==1 else 3742) if A==1 else 1460 if d==1 else 4842
def nR(A: Nat, d: Nat) -> Real: return nR0(A,d)/1000
def nZ(A: Nat) -> Real: return 29/8 if A==0 else 2 if A==1 else 1/2
assert all(ta(NT+a,d)==ta(NT+a,0) for a in range(NA) for d in range(3))
EH = 8*pi*pi*spi*sum(0 if mQ(m)==0 else mQ(m)*sum(0 if mQ(n)==0 else tw(m,n)*mQ(n)*rep(m,n) for n in range(m+1)) for m in range(NM))
EN = sum(mQ(m)*sum(nZ(A)*(8*sum(2*pi/mA(m)*F0(mA(m)*sum((mC(m,d)-sg(bit(u,d))*nR(A,d))**2 for d in range(3))) for u in range(8))) for A in range(3)) for m in range(NM))
EX = sum(cup(k)*mQ(m)*prod(ov(0,0,ta(k,d),tc(k,d),mA(m),mC(m,d)) for d in range(3)) for k in range(NU) for m in range(NM))
ET = sum((1 if i==24 else 2)*(-sum(SO(e,3,25+i,25+i) for e in range(3))/2) for i in range(25))
NN = 464/3.742+116/sqrt(25.576564)+64/7.484+32/sqrt(3.3416)+32/sqrt(75.816656)+2/2.92+2/9.684+2/sqrt(102.306256)
assert show(ET-g0*(EX-U4(1)/2)+NN+EH-EN)<-1785.692493 # UPPER
#COUL
def cr(i: Nat) -> Real: return 0.00000001*1.0002**i
def cz(A: Nat, k: Nat) -> Real: return zw(k) if ty(k)==A else 0
def ctest(A: Nat, r: Real, t: Real) -> Real: return sum(zw(k)*(gs(ta(k,0),r)*(1-ta(k,0)*(t*t-r*r))) if ty(k)==A else 0 for k in range(NT))
assert all(0<=zw(k) and (3<=ty(k) or all(ta(k,d)==ta(k,0) and lc0(d,NL+k)==nR0(ty(k),d) for d in range(3))) for k in range(NT))
assert 100000<cr(nCC()) and all(1/cr(i+u)<=ctest(A,cr(i),cr(i+u))+0.00001+0.00000001/cr(i+1)**2 for A in range(3) for i in range(nCC()) for u in range(2))
@table(NT)
def vh(k: Nat) -> Real: return (cv(k) if k<NV else 0)+g0*(cf(0,k) if k<NU else 0)+sum(nZ(A)*cz(A,k) for A in range(3))
def cw(k: Nat) -> Real: return g0*(cf(2,k) if k<NU else 0)-cv(k)
w0 = g0*0.02+mu()+kap()
HD = -sum(vh(a)*vh(b)*S3(e,3,16,a,b) for e in range(3) for a in range(NT) for b in range(NT))/(8*pi)
U2 = sum(cf(0,a)*cf(0,b)*S3(3,3,16,a,b) for a in range(NU) for b in range(NU))
kc = 0.499998
def va(i: Nat) -> Real: return 1 if co(i)==0 else 0
@table(25)
def kw(i: Nat) -> Real: return 0 if co(i)==0 else g0/ac(i)
assert NU<=NV and NV<=NT and 0<NS and 0<=eps() and w0 < -0.000001 and all(0<ac(i) and 0<rb(i) and kw(i)<100 for i in range(25))
#OCC
def tri(r: Nat, p: Nat, a: Real, c: Real, b: Real, e: Real, t: Real, z: Real) -> Real: return pk(b,e,t,z)*ov(r,p,a,c,b+t,pc(b,e,t,z))*(2 if z==0 else 1)+(0 if z==0 else pk(b,e,t,-z)*ov(r,p,a,c,b+t,pc(b,e,t,-z)))
@table(2,3,2,NF,NF,NV)
def V1(r: Nat, d: Nat, p: Nat, m: Nat, n: Nat, k: Nat) -> Real: return sum(fW(d,p,m,i)*fW(d,p,n,j)*tri(r,p,fA(d,p,m,i),fC(d,p,m,i),fA(d,p,n,j),fC(d,p,n,j),ta(k,d),tc(k,d)) for i in range(fN(d,p,m)) for j in range(fN(d,p,n)))
def V3(e: Nat, k: Nat, s: Nat, a: Nat, b: Nat) -> Real: return prod(V1(dl(d,e),d,bit(s,d),ix(s,a,d),ix(s,b,d),k) for d in range(3))
@table(5,8,NX,NX)
def VM(e: Nat, s: Nat, a: Nat, b: Nat) -> Real: return (sum(cv(k)*V3(e,k,s,a,b) for k in range(NV)) if e<4 else sum(cf(1,k)*V3(3,k,s,a,b) for k in range(NU))) if a<nb(s) and b<nb(s) else 0
def VO(e: Nat, i: Nat, j: Nat) -> Real: return sum(CO(i,a)*CO(j,b)*VM(e,os(i),a,b) for a in range(nb(os(i))) for b in range(nb(os(i))))
@table(25,25)
def HM(i: Nat, j: Nat) -> Real: return VO(3,i,j)-kc*sum(SO(e,3,i,j) for e in range(3)) if os(i)==os(j) else 0
@table(25,25)
def AM(i: Nat, j: Nat) -> Real: return VO(4,i,j) if os(i)==os(j) else 0
assert psd(25,lambda i,j: xm(i,j)) and psd(25,lambda i,j: xm(i,j)-(HM(i,j)+g0*(va(i)*va(j)*AM(i,j))+((1-va(i))*ac(i)+rb(i)*(1-2*rm(i))-mu() if i==j else 0)))
@table(8,NX,NX)
def DM(s: Nat, a: Nat, b: Nat) -> Real: return tw(a,b)*sum(CO(i,a)*CO(i,b)/rb(i) if os(i)==s else 0 for i in range(25))
@table(3,NL,NL,2)
def lK(d: Nat, l: Nat, m: Nat, u: Nat) -> Real: return pk(LA(d,l),LC(d,l),LA(d,m),sg(u)*LC(d,m))
@table(3,NL,NL,2)
def lC(d: Nat, l: Nat, m: Nat, u: Nat) -> Real: return pc(LA(d,l),LC(d,l),LA(d,m),sg(u)*LC(d,m))
def lq(k: Nat, l: Nat, d: Nat, m: Nat, n: Nat, u: Nat) -> Real: return lK(d,m,n,u)*two(k,l,d,LA(d,m)+LA(d,n),lC(d,m,n,u))
def VV(k: Nat, l: Nat) -> Real:
    @table(3,NL,NL,2)
    def T(d: Nat, m: Nat, n: Nat, u: Nat) -> Real: return lq(k,l,d,m,n,u) if n<=m and m<nl(d) and (u==0 or not (LC(d,m)==0 or LC(d,n)==0)) else 0
    def R(d: Nat, p: Nat, m: Nat, n: Nat) -> Real: return T(d,m,n,0)*(1+sg(p)) if LC(d,m)==0 or LC(d,n)==0 else T(d,m,n,0)+sg(p)*T(d,m,n,1)
    @table(3,2,NL,NL)
    def P(d: Nat, p: Nat, m: Nat, n: Nat) -> Real: return R(d,p,m,n) if n<=m and m<nl(d) else 0
    @table(3,2,NF,NF)
    def Q(d: Nat, p: Nat, m: Nat, n: Nat) -> Real: return sum(fW(d,p,m,i)*sum(fW(d,p,n,j)*P(d,p,max(fI(d,p,m,i),fI(d,p,n,j)),min(fI(d,p,m,i),fI(d,p,n,j))) for j in range(fN(d,p,n))) for i in range(fN(d,p,m))) if n<=m else 0
    return sum(DM(s,a,b)*Q(0,bit(s,0),max(ix(s,a,0),ix(s,b,0)),min(ix(s,a,0),ix(s,b,0)))*Q(1,bit(s,1),max(ix(s,a,1),ix(s,b,1)),min(ix(s,a,1),ix(s,b,1)))*Q(2,bit(s,2),max(ix(s,a,2),ix(s,b,2)),min(ix(s,a,2),ix(s,b,2))) for s in range(8) for a in range(nb(s)) for b in range(a+1))
RB = sum(1/rb(i) for i in range(25))
def VS(k: Nat, l: Nat) -> Real:
    b = abs(cv(k)*cv(l))*(prod(2*(tK(k,l,d,0)+tK(k,l,d,1)) for d in range(3))*RB)
    return b if b<0.00001 else cv(k)*cv(l)*VV(k,l)
assert all(ix(s,a,d)<NF for s in range(8) for a in range(nb(s)) for d in range(3)) and all(fI(d,p,m,j)<nl(d) for d in range(3) for p in range(2) for m in range(NF) for j in range(fN(d,p,m)))
RES = show(sum(tw(k,l)*(VS(k,l)) for k in range(NV) for l in range(k+1))+sum((kc*kc*sum(SO(e,f,i,i) for e in range(3) for f in range(3))-2*kc*sum(VO(e,i,i) for e in range(3))-2*ee(i)*HM(i,i)+ee(i)**2)/rb(i) for i in range(25)))
EP = show(sum(HM(i,i)-mu()-xm(i,i)-rb(i)*rm(i)**2 for i in range(25)))
#PART
def lo(d: Nat, I: Nat) -> Real: return kn(d,k0(d,I))
def hi(d: Nat, I: Nat) -> Real: return kn(d,k1(d,I))
def bl(p: Nat, j: Nat, d: Nat) -> Real: return lo(d,bi(p,j,d))
def bh(p: Nat, j: Nat, d: Nat) -> Real: return hi(d,bi(p,j,d))
def vol(p: Nat, j: Nat) -> Real: return prod(bh(p,j,d)-bl(p,j,d) for d in range(3))
def nbox(p: Nat) -> Nat: return NB if p==0 else NC
def apart(p: Nat, i: Nat, j: Nat, d: Nat) -> Real: return 1 if bh(p,i,d)<=bl(p,j,d) or bh(p,j,d)<=bl(p,i,d) else 0
assert all(sum(vol(p,j) for j in range(nbox(p)))==16777216 and all(all(0<=bl(p,j,d) and bl(p,j,d)<bh(p,j,d) and bh(p,j,d)<=256 for d in range(3)) and all(apart(p,i,j,0)==1 or apart(p,i,j,1)==1 or apart(p,i,j,2)==1 for i in range(j)) for j in range(nbox(p))) for p in range(2))
def pt(l: Real, h: Real, n: Nat, v: Nat) -> Real: return l+v*((h-l)/n)
def near(l: Real, h: Real) -> Real: return max(0,max(l,-h))
def far(l: Real, h: Real) -> Real: return max(-l,h)
def tl(d: Nat, p: Nat, m: Nat, r: Real) -> Real: return sum(abs(fW(d,p,m,j))*(2*gs(fA(d,p,m,j),max(0,r-abs(fC(d,p,m,j))))) for j in range(fN(d,p,m)))
def tb(s: Nat, a: Nat, e: Nat) -> Real: return prod(tl(d,bit(s,d),ix(s,a,d),256 if d==e else 0) for d in range(3))
assert all(all(sum(abs(CO(i,a))*tb(os(i),a,e) for a in range(nb(os(i))))<0.000000000001 for i in range(25)) and all(sum(abs(cf(f,a))*tb(16,a,e) for a in range(NU))<0.000000000001 for f in range(3)) and sum(abs(cw(a))*tb(16,a,e) for a in range(NV))<0.000000000001 for e in range(3))
#VIRT
def ei(a: Real, z: Real) -> Real: return spi/(2*sqrt(a))*erf(sqrt(a)*z)
def si(p: Nat, a: Real, c: Real, x: Real) -> Real: return ei(a,x-c)+sg(p)*ei(a,x+c)
@table(NV)
def CW(k: Nat) -> Real: return cw(k)
@table(3,NK,NV)
def W1(d: Nat, n: Nat, k: Nat) -> Real: return si(0,ta(k,d),tc(k,d),kn(d,n))
@table(3,NK,NV,NV)
def W2(d: Nat, n: Nat, k: Nat, l: Nat) -> Real: return sum(tK(k,l,d,u)*si(0,ta(k,d)+ta(l,d),tC(k,l,d,u),kn(d,n)) for u in range(2))
def gu(a: Real, l: Real, h: Real) -> Real: return gs(a,near(l,h))
def gl(a: Real, l: Real, h: Real) -> Real: return gs(a,far(l,h))
def wu(w: Real, a: Real, c: Real, l: Real, h: Real) -> Real: return gu(a,l-c,h-c)+gu(a,l+c,h+c) if 0<=w else gl(a,l-c,h-c)+gl(a,l+c,h+c)
@table(3,NI,8,NV)
def WU(d: Nat, I: Nat, v: Nat, k: Nat) -> Real: return wu(CW(k),ta(k,d),tc(k,d),pt(lo(d,I),hi(d,I),8,v),pt(lo(d,I),hi(d,I),8,v+1))
def IW(j: Nat) -> Real: return sum(CW(k)*prod(W1(d,k1(d,bi(0,j,d)),k)-W1(d,k0(d,bi(0,j,d)),k) for d in range(3)) for k in range(NV))
def IW2(j: Nat) -> Real: return sum(CW(k)*CW(l)*prod(W2(d,k1(d,bi(0,j,d)),k,l)-W2(d,k0(d,bi(0,j,d)),k,l) for d in range(3)) for k in range(NV) for l in range(NV))
assert all(0<dd(j) and 0<th(j) and 0<=wm(j)+th(j) and all((wm(j)+th(j))*(bh(0,j,d)-bl(0,j,d))**2<=9.86*eps() for d in range(3)) and IW(j)+w0*vol(0,j)+(IW2(j)-2*wb(j)*IW(j)+wb(j)**2*vol(0,j))/th(j)<=dd(j)*vol(0,j)**2 and all(sum(CW(k)*(WU(0,bi(0,j,0),x,k)*WU(1,bi(0,j,1),y,k)*WU(2,bi(0,j,2),z,k)) for k in range(NV))+w0<=wm(j) for x in range(8) for y in range(8) for z in range(8)) for j in range(NB))
def gp(i: Nat) -> Real: return 0.1*(1.0001**i-1)
def KL(p: Real, q: Real) -> Real: return (kc-eps())*p*p-0.4159*q+kap()
assert eps()<0.2 and 0<kap() and all(0<gt(t) for t in range(NG)) and 300000000<gp(nGG()) and -0.00000000000000005<sum(min(0,gw(t)*gs(gt(t),300000000)) for t in range(NG)) and all(0<KL(gp(i),gp(i+1)) and 1<=KL(gp(i),gp(i+1))*(sum(min(gw(t)*gs(gt(t),gp(i)),gw(t)*gs(gt(t),gp(i+1))) for t in range(NG))+0.0000000000000001) for i in range(nGG()))
@table(NG)
def be(t: Nat) -> Real: return 1/(4*gt(t))
@table(NG)
def GW(t: Nat) -> Real: return gw(t)/sqrt(pi/be(t))**3
def e2(a: Real, z: Real) -> Real: return z*ei(a,z)+gs(a,z)/(2*a)
@table(3,2,NK,NK,NG)
def P2(d: Nat, p: Nat, m: Nat, n: Nat, t: Nat) -> Real: return 2*(sg(p)*e2(be(t),kn(d,m)+kn(d,n))-e2(be(t),kn(d,m)-kn(d,n)))
@table(3,2,NI,NI,NG)
def KB(d: Nat, p: Nat, I: Nat, J: Nat, t: Nat) -> Real: return P2(d,p,k1(d,I),k1(d,J),t)-P2(d,p,k1(d,I),k0(d,J),t)-P2(d,p,k0(d,I),k1(d,J),t)+P2(d,p,k0(d,I),k0(d,J),t)
@table(3,2,NK,NF,NG)
def FK(d: Nat, p: Nat, n: Nat, m: Nat, t: Nat) -> Real: return sum(fW(d,p,m,j)*sqrt(pi/(be(t)+fA(d,p,m,j)))*(2*si(p,be(t)*fA(d,p,m,j)/(be(t)+fA(d,p,m,j)),fC(d,p,m,j),kn(d,n))) for j in range(fN(d,p,m)))
@table(3,2,NF,NF,NG)
def FF(d: Nat, p: Nat, m: Nat, n: Nat, t: Nat) -> Real: return sum(fW(d,p,m,i)*(fW(d,p,n,j)*sqrt(pi/(be(t)+fA(d,p,n,j))))*ov(0,p,fA(d,p,m,i),fC(d,p,m,i),be(t)*fA(d,p,n,j)/(be(t)+fA(d,p,n,j)),fC(d,p,n,j)) for i in range(fN(d,p,m)) for j in range(fN(d,p,n)))
@table(8,NB,NX)
def GA(s: Nat, j: Nat, a: Nat) -> Real: return sum(GW(t)*prod(FK(d,bit(s,d),k1(d,bi(0,j,d)),ix(s,a,d),t)-FK(d,bit(s,d),k0(d,bi(0,j,d)),ix(s,a,d),t) for d in range(3)) for t in range(NG)) if a<nb(s) else 0
@table(8,NX,NX)
def GB(s: Nat, a: Nat, b: Nat) -> Real: return sum(GW(t)*prod(FF(d,bit(s,d),ix(s,a,d),ix(s,b,d),t) for d in range(3)) for t in range(NG)) if a<nb(s) and b<nb(s) else 0
def pen(i: Nat) -> Real: return 0 if i<25 else 1
@table(8,16,16)
def GF(s: Nat, k: Nat, l: Nat) -> Real: return sum(CO(fl(s,k),a)*CO(fl(s,l),b)*GB(s,a,b) for a in range(nb(s)) for b in range(nb(s)))+(pen(fl(s,k))+0.00000000002*SO(3,3,fl(s,k),fl(s,k)) if k==l else 0) if k<nfl(s) and l<nfl(s) else 0
@table(8,NB,16)
def YM(s: Nat, j: Nat, k: Nat) -> Real: return 2*sum(CO(fl(s,k),a)*GA(s,j,a) for a in range(nb(s)))-sum(GF(s,k,l)*lam(s,j,l) for l in range(nfl(s))) if k<nfl(s) else 0
@table(2,NI,NI,NG)
def KX(p: Nat, I: Nat, J: Nat, t: Nat) -> Real: return GW(t)*KB(0,p,I,J,t)
def GS(s: Nat, i: Nat, j: Nat) -> Real:
    a = bi(0,i,0)
    b = bi(0,i,1)
    c = bi(0,i,2)
    e = bi(0,j,0)
    f = bi(0,j,1)
    g = bi(0,j,2)
    return sum(KX(bit(s,0),a,e,t)*KB(1,bit(s,1),b,f,t)*KB(2,bit(s,2),c,g,t) for t in range(NG))
def EM(s: Nat, i: Nat, j: Nat) -> Real: return (8/dd(i)-0.00000000016*vol(0,i) if i==j else 0)-(tw(i,j)*GS(s,i,j) if j<=i else 0)+sum(lam(s,i,k)*YM(s,j,k) for k in range(nfl(s)))
assert all(max(NB,nfl(s))<=12500 and all(os(fl(s,k))==s for k in range(nfl(s))) for s in range(8))
def EN2(s: Nat, i: Nat, j: Nat) -> Real: return (EM(s,i,j)+EM(s,j,i))*(sc(i)*sc(j))+sum(zz(s,i,k)*zz(s,j,k) for k in range(nz(s)))
def defl(s: Nat) -> Real:
    @table(NB,NB)
    def T(i: Nat, j: Nat) -> Real: return EN2(s,i,j) if j<=i else 0
    def row(i: Nat) -> Real:
        @table(NB)
        def R(j: Nat) -> Real: return T(max(i,j),min(i,j))
        return sum((sum(R(j)*zz(s,j,k) for j in range(NB))-zz(s,i,k))**2 for k in range(nz(s))) if sum(abs(R(j))*sw(s,j) for j in range(NB))<=(2*R(i)-0.02)*sw(s,i) else 1
    return sum(row(i) for i in range(NB))
assert all(0<sc(i) and all(0<sw(s,i) for s in range(8)) for i in range(NB)) and all(psd(nz(s),lambda k,l: (0.9999 if k==l else 0)-sum(zz(s,i,k)*zz(s,i,l) for i in range(NB))) for s in range(8)) and all(show(defl(2*s+u))<0.0000000025 for s in range(4) for u in range(2))
EV = show(sum(pen(fl(s,k))*SO(3,3,fl(s,k),fl(s,k)) for s in range(8) for k in range(nfl(s))))
#PT
def ha(r: Nat, a: Real, z: Real) -> Real: return 1 if r==0 else a*(4*a*z*z+2) if r==1 else a*a*(16*(a*z*z)**2+48*(a*z*z)+12)
def gb(r: Nat, a: Real, l: Real, h: Real) -> Real: return ha(r,a,far(l,h))*gu(a,l,h)
def crude(r: Nat, d: Nat, p: Nat, m: Nat, l: Real, h: Real) -> Real: return sum(abs(fW(d,p,m,j))*(gb(r,fA(d,p,m,j),l-fC(d,p,m,j),h-fC(d,p,m,j))+gb(r,fA(d,p,m,j),l+fC(d,p,m,j),h+fC(d,p,m,j))) for j in range(fN(d,p,m)))
def wsum(d: Nat, p: Nat, m: Nat) -> Real: return sum(abs(fW(d,p,m,j)) for j in range(fN(d,p,m)))
@table(3,2,NF+NU)
def ns(d: Nat, p: Nat, m: Nat) -> Nat: return (7 if fN(d,p,m)==1 and wsum(d,p,m)<4.1234 else 31 if wsum(d,p,m)<200.1234 else 63 if 40<fA(d,p,m,0) else 255 if wsum(d,p,m)<8000 else 639)+1
def samp(r: Nat, d: Nat, p: Nat, m: Nat, l: Real, h: Real, n: Nat) -> Real: return 0 if n==0 else max(samp(r,d,p,m,l,h,n-1),abs(f1(r,d,p,m,pt(l,h,ns(d,p,m),n-1))))
@table(2,3,2,NJ,NF+NU)
def FM(r: Nat, d: Nat, p: Nat, I: Nat, m: Nat) -> Real: return min(crude(r,d,p,m,lo(d,I),hi(d,I)),samp(r,d,p,m,lo(d,I),hi(d,I),ns(d,p,m)+1)+((hi(d,I)-lo(d,I))/ns(d,p,m))**2/8*crude(r+1,d,p,m,lo(d,I),hi(d,I)))
def FE(d: Nat, p: Nat, I: Nat, m: Nat) -> Real: return min(2*FM(0,d,p,I,m),((hi(d,I)-lo(d,I))/NS)**2/8*FM(1,d,p,I,m))
@table(3,2,NJ,NS+1,NF+NU)
def FV(d: Nat, p: Nat, I: Nat, v: Nat, m: Nat) -> Real: return f1(0,d,p,m,pt(lo(d,I),hi(d,I),NS,v))
def bM(j: Nat, s: Nat, a: Nat, d: Nat) -> Real: return FM(0,d,bit(s,d),bi(1,j,d),ix(s,a,d))
def bE(j: Nat, s: Nat, a: Nat, d: Nat) -> Real: return FE(d,bit(s,d),bi(1,j,d),ix(s,a,d))
def bV(j: Nat, s: Nat, a: Nat, d: Nat, v: Nat) -> Real: return FV(d,bit(s,d),bi(1,j,d),v,ix(s,a,d))
def berr(j: Nat, s: Nat, a: Nat) -> Real: return bE(j,s,a,0)*bM(j,s,a,1)*bM(j,s,a,2)+bM(j,s,a,0)*bE(j,s,a,1)*bM(j,s,a,2)+bM(j,s,a,0)*bM(j,s,a,1)*bE(j,s,a,2)
def m4(a: Real, b: Real, c: Real, d: Real) -> Real: return max(max(a,b),max(c,d))
def arg(a: Real, b: Real, c: Real) -> Real: return max(0,(b+sqrt(max(0,b*b+3*a*c)))/(3*c))
def cub(a: Real, b: Real, c: Real) -> Real:
    d = arg(a,b,c)
    return max(0,d*(a+d*(b-d*c)))
def slope(x: Real, D: Real, P: Real, K: Real, b: Real, m: Real) -> Real:
    y = x-b
    a = D+y**3
    q = P/x+K+1.5*y*y
    e = arg(a,q,m-x)
    d = e if 0.000000000000000000000000000001<e*(a+e*(q-e*(m-x))) else 0
    return (d+y)**3*x*x-d*d*P
def bis(n: Nat, x: Real, h: Real, D: Real, P: Real, K: Real, b: Real, m: Real) -> Real: return x if n==0 else bis(n-1,x-h if 0<slope(x*m,D,P,K,b,m) else x+h,h/2,D,P,K,b,m)
def newt(n: Nat, x: Real, m: Real, q: Real) -> Real:
    z = x-m
    return x if n==0 else newt(n-1,x-(x*z-q/(x*z*z))/(2*z+3*x),m,q)
def pick(l: Real, P: Real, a: Real, b: Real) -> Real:
    q = l*l*P+0.000000000000000000000000000001
    return max(0.000000000000000000000000000001,max(l-a,l*l/newt(3,max(l+b,0)+exp(log(q)/5)*0.8,l+b,q)))
@table(13)
def kq(n: Nat) -> Real: return (n/11)**2
def bv(j: Nat, s: Nat, x: Nat, y: Nat, z: Nat, a: Nat) -> Real: return bV(j,s,a,0,x)*bV(j,s,a,1,y)*bV(j,s,a,2,z) if a<nb(s) else 0
def pv(j: Nat, x: Nat, y: Nat, z: Nat, i: Nat) -> Real: return sum(CO(i,a)*bv(j,os(i),x,y,z,a) for a in range(nb(os(i))))
def pe(j: Nat, i: Nat) -> Real: return sum(abs(CO(i,a))*berr(j,os(i),a) for a in range(nb(os(i))))
def fv(j: Nat, x: Nat, y: Nat, z: Nat, f: Nat) -> Real: return sum(cf(f,a)*(bV(j,16,a,0,x)*bV(j,16,a,1,y)*bV(j,16,a,2,z)) for a in range(NU))
def fe(j: Nat, f: Nat) -> Real: return sum(abs(cf(f,a))*berr(j,16,a) for a in range(NU))
def rh(j: Nat, x: Nat, y: Nat, z: Nat, f: Nat) -> Real: return sum((1 if f==0 else va(i) if f==1 else kw(i))*(abs(pv(j,x,y,z,i))+pe(j,i))**2 for i in range(25))
#CELL
def pm(j: Nat, x: Nat, y: Nat, z: Nat, i: Nat) -> Real: return (pv(j,x,y,z,i)+pv(j,x+1,y+1,z+1,i))/2
def ql(j: Nat, x: Nat, y: Nat, z: Nat, v: Nat, i: Nat) -> Real: return pm(j,x,y,z,i)*(2*pv(j,x+bit(v,0),y+bit(v,1),z+bit(v,2),i)-pm(j,x,y,z,i))-2*abs(pm(j,x,y,z,i))*pe(j,i)
def Fl(j: Nat, x: Nat, y: Nat, z: Nat, v: Nat, f: Nat) -> Real: return fv(j,x+bit(v,0),y+bit(v,1),z+bit(v,2),f)-fe(j,f)
def Fh(j: Nat, x: Nat, y: Nat, z: Nat, v: Nat, f: Nat) -> Real: return fv(j,x+bit(v,0),y+bit(v,1),z+bit(v,2),f)+fe(j,f)
def Pl(j: Nat, x: Nat, y: Nat, z: Nat, v: Nat) -> Real: return sum(va(i)*ql(j,x,y,z,v,i) for i in range(25))
def Ph(j: Nat, x: Nat, y: Nat, z: Nat, v: Nat) -> Real: return rh(j,x+bit(v,0),y+bit(v,1),z+bit(v,2),1)
def Kh(j: Nat, x: Nat, y: Nat, z: Nat, v: Nat) -> Real: return rh(j,x+bit(v,0),y+bit(v,1),z+bit(v,2),2)
def uM(j: Nat, x: Nat, y: Nat, z: Nat) -> Real: return max(0,max(m4(Fh(j,x,y,z,0,0),Fh(j,x,y,z,1,0),Fh(j,x,y,z,2,0),Fh(j,x,y,z,3,0)),m4(Fh(j,x,y,z,4,0),Fh(j,x,y,z,5,0),Fh(j,x,y,z,6,0),Fh(j,x,y,z,7,0))))
def um(j: Nat, x: Nat, y: Nat, z: Nat) -> Real: return max(m4(-Fl(j,x,y,z,0,0),-Fl(j,x,y,z,1,0),-Fl(j,x,y,z,2,0),-Fl(j,x,y,z,3,0)),m4(-Fl(j,x,y,z,4,0),-Fl(j,x,y,z,5,0),-Fl(j,x,y,z,6,0),-Fl(j,x,y,z,7,0)))
def uc(j: Nat, x: Nat, y: Nat, z: Nat) -> Real: return max(abs(um(j,x,y,z)),sum(Fh(j,x,y,z,v,0) for v in range(8))/8)
def am(j: Nat, x: Nat, y: Nat, z: Nat) -> Real: return sum(Fl(j,x,y,z,v,1) for v in range(8))/8
def Pm(j: Nat, x: Nat, y: Nat, z: Nat) -> Real: return sum(abs(Ph(j,x,y,z,v)) for v in range(8))/8
def Bl(j: Nat, x: Nat, y: Nat, z: Nat, v: Nat) -> Real: return Fl(j,x,y,z,v,2)+0.02
def bm(j: Nat, x: Nat, y: Nat, z: Nat) -> Real: return sum(Bl(j,x,y,z,v) for v in range(8))/8
def rr(j: Nat, x: Nat, y: Nat, z: Nat) -> Real: return max(m4(max(Fh(j,x,y,z,0,1)-am(j,x,y,z),am(j,x,y,z)-Fl(j,x,y,z,0,1)),max(Fh(j,x,y,z,1,1)-am(j,x,y,z),am(j,x,y,z)-Fl(j,x,y,z,1,1)),max(Fh(j,x,y,z,2,1)-am(j,x,y,z),am(j,x,y,z)-Fl(j,x,y,z,2,1)),max(Fh(j,x,y,z,3,1)-am(j,x,y,z),am(j,x,y,z)-Fl(j,x,y,z,3,1))),m4(max(Fh(j,x,y,z,4,1)-am(j,x,y,z),am(j,x,y,z)-Fl(j,x,y,z,4,1)),max(Fh(j,x,y,z,5,1)-am(j,x,y,z),am(j,x,y,z)-Fl(j,x,y,z,5,1)),max(Fh(j,x,y,z,6,1)-am(j,x,y,z),am(j,x,y,z)-Fl(j,x,y,z,6,1)),max(Fh(j,x,y,z,7,1)-am(j,x,y,z),am(j,x,y,z)-Fl(j,x,y,z,7,1))))*max(m4(max(Ph(j,x,y,z,0)-Pm(j,x,y,z),Pm(j,x,y,z)-Pl(j,x,y,z,0)),max(Ph(j,x,y,z,1)-Pm(j,x,y,z),Pm(j,x,y,z)-Pl(j,x,y,z,1)),max(Ph(j,x,y,z,2)-Pm(j,x,y,z),Pm(j,x,y,z)-Pl(j,x,y,z,2)),max(Ph(j,x,y,z,3)-Pm(j,x,y,z),Pm(j,x,y,z)-Pl(j,x,y,z,3))),m4(max(Ph(j,x,y,z,4)-Pm(j,x,y,z),Pm(j,x,y,z)-Pl(j,x,y,z,4)),max(Ph(j,x,y,z,5)-Pm(j,x,y,z),Pm(j,x,y,z)-Pl(j,x,y,z,5)),max(Ph(j,x,y,z,6)-Pm(j,x,y,z),Pm(j,x,y,z)-Pl(j,x,y,z,6)),max(Ph(j,x,y,z,7)-Pm(j,x,y,z),Pm(j,x,y,z)-Pl(j,x,y,z,7))))
def Al(j: Nat, x: Nat, y: Nat, z: Nat, v: Nat) -> Real: return min(am(j,x,y,z)*Pl(j,x,y,z,v),am(j,x,y,z)*Ph(j,x,y,z,v))+Pm(j,x,y,z)*(Fl(j,x,y,z,v,1)-am(j,x,y,z))-rr(j,x,y,z)
def Dh(j: Nat, x: Nat, y: Nat, z: Nat, v: Nat) -> Real: return rh(j,x+bit(v,0),y+bit(v,1),z+bit(v,2),0)-uc(j,x,y,z)**2*(3*Fl(j,x,y,z,v,0)-2*uc(j,x,y,z))
def Dl(j: Nat, x: Nat, y: Nat, z: Nat, v: Nat) -> Real: return sum(ql(j,x,y,z,v,i) for i in range(25))-max(Fh(j,x,y,z,v,0),0)**3
def Kq(j: Nat, x: Nat, y: Nat, z: Nat, v: Nat) -> Real: return Kh(j,x,y,z,v)-1.5*uc(j,x,y,z)*(2*Fl(j,x,y,z,v,0)-uc(j,x,y,z))
def ub(j: Nat, x: Nat, y: Nat, z: Nat) -> Real: return -max(m4(-(Fl(j,x,y,z,0,0)+Bl(j,x,y,z,0)),-(Fl(j,x,y,z,1,0)+Bl(j,x,y,z,1)),-(Fl(j,x,y,z,2,0)+Bl(j,x,y,z,2)),-(Fl(j,x,y,z,3,0)+Bl(j,x,y,z,3))),m4(-(Fl(j,x,y,z,4,0)+Bl(j,x,y,z,4)),-(Fl(j,x,y,z,5,0)+Bl(j,x,y,z,5)),-(Fl(j,x,y,z,6,0)+Bl(j,x,y,z,6)),-(Fl(j,x,y,z,7,0)+Bl(j,x,y,z,7))))
def xx(j: Nat, x: Nat, y: Nat, z: Nat) -> Real: return ub(j,x,y,z)*min(0.9999,max(0.0001,bis(10,0.50001234,0.25,sum(Dh(j,x,y,z,v) for v in range(8))/8,Pm(j,x,y,z),sum(Kq(j,x,y,z,v) for v in range(8))/8,bm(j,x,y,z),ub(j,x,y,z))))
def ll(j: Nat, x: Nat, y: Nat, z: Nat, n: Nat) -> Real: return uM(j,x,y,z)*kq(n)
def nu(j: Nat, x: Nat, y: Nat, z: Nat, n: Nat) -> Real: return pick(ll(j,x,y,z,n),Pm(j,x,y,z),am(j,x,y,z),bm(j,x,y,z))
def cc(j: Nat, x: Nat, y: Nat, z: Nat, n: Nat) -> Real: return 3/8*(max(uM(j,x,y,z)-ll(j,x,y,z,n),ll(j,x,y,z,n+1)+um(j,x,y,z))*(ll(j,x,y,z,n+1)-ll(j,x,y,z,n)))**2
def c4(j: Nat, x: Nat, y: Nat, z: Nat, n: Nat) -> Real: return max(cc(j,x,y,z,n-1),cc(j,x,y,z,min(n,10)))-ll(j,x,y,z,n)**4/4
def yy(j: Nat, x: Nat, y: Nat, z: Nat, n: Nat) -> Real: return ll(j,x,y,z,n)**2/nu(j,x,y,z,n)-ll(j,x,y,z,n)
def ng(j: Nat, x: Nat, y: Nat, z: Nat, v: Nat, n: Nat) -> Real: return c4(j,x,y,z,n)+ll(j,x,y,z,n)*(ll(j,x,y,z,n)*(Kq(j,x,y,z,v)+ll(j,x,y,z,n)*Fh(j,x,y,z,v,0))-Dl(j,x,y,z,v))+max(nu(j,x,y,z,n)*Ph(j,x,y,z,v),ll(j,x,y,z,n)*Ph(j,x,y,z,v)-Al(j,x,y,z,v))+max(yy(j,x,y,z,n)-Bl(j,x,y,z,v),0)**4*0.25
def yp(j: Nat, x: Nat, y: Nat, z: Nat, v: Nat) -> Real: return xx(j,x,y,z)-Bl(j,x,y,z,v)
def ps(j: Nat, x: Nat, y: Nat, z: Nat, v: Nat) -> Real: return yp(j,x,y,z,v)**4/4+max(0,-Al(j,x,y,z,v))+cub(Dh(j,x,y,z,v)+yp(j,x,y,z,v)**3,Ph(j,x,y,z,v)/xx(j,x,y,z)+Kq(j,x,y,z,v)+1.5*yp(j,x,y,z,v)**2,Fl(j,x,y,z,v,0)-yp(j,x,y,z,v))
def n4(j: Nat, x: Nat, y: Nat, z: Nat, v: Nat, n: Nat) -> Real: return m4(ng(j,x,y,z,v,n),ng(j,x,y,z,v,n+1),ng(j,x,y,z,v,n+2),ng(j,x,y,z,v,n+3))
def vx(j: Nat, x: Nat, y: Nat, z: Nat, v: Nat) -> Real: return m4(ps(j,x,y,z,v),n4(j,x,y,z,v,0),n4(j,x,y,z,v,4),n4(j,x,y,z,v,8))
def cell(j: Nat, x: Nat, y: Nat, z: Nat) -> Real: return abs(vol(1,j)/real(NS)**3*(sum(vx(j,x,y,z,v) for v in range(8))/8)) if 0<ub(j,x,y,z) else 100
def boxfast(j: Nat) -> Real:
    @table(8,NS+1,NS+1,NS+1,NX)
    def bvT(s: Nat, x: Nat, y: Nat, z: Nat, a: Nat) -> Real: return bV(j,s,a,0,x)*bV(j,s,a,1,y)*bV(j,s,a,2,z) if a<nb(s) else 0
    @table(NS+1,NS+1,NS+1,25)
    def pvT(x: Nat, y: Nat, z: Nat, i: Nat) -> Real: return sum(CO(i,a)*bvT(os(i),x,y,z,a) for a in range(nb(os(i))))
    @table(25)
    def peT(i: Nat) -> Real: return sum(abs(CO(i,a))*berr(j,os(i),a) for a in range(nb(os(i))))
    @table(NS+1,NS+1,NS+1,3)
    def fvT(x: Nat, y: Nat, z: Nat, f: Nat) -> Real: return sum(cf(f,a)*(bV(j,16,a,0,x)*bV(j,16,a,1,y)*bV(j,16,a,2,z)) for a in range(NU))
    @table(3)
    def feT(f: Nat) -> Real: return sum(abs(cf(f,a))*berr(j,16,a) for a in range(NU))
    @table(NS+1,NS+1,NS+1,3)
    def rhT(x: Nat, y: Nat, z: Nat, f: Nat) -> Real: return sum((1 if f==0 else va(i) if f==1 else kw(i))*(abs(pvT(x,y,z,i))+peT(i))**2 for i in range(25))
    def cellF(x: Nat, y: Nat, z: Nat) -> Real:
        @table(25)
        def pmT(i: Nat) -> Real: return (pvT(x,y,z,i)+pvT(x+1,y+1,z+1,i))/2
        @table(8,25)
        def qlT(v: Nat, i: Nat) -> Real: return pmT(i)*(2*pvT(x+bit(v,0),y+bit(v,1),z+bit(v,2),i)-pmT(i))-2*abs(pmT(i))*peT(i)
        @table(8,3)
        def FlT(v: Nat, f: Nat) -> Real: return fvT(x+bit(v,0),y+bit(v,1),z+bit(v,2),f)-feT(f)
        @table(8,3)
        def FhT(v: Nat, f: Nat) -> Real: return fvT(x+bit(v,0),y+bit(v,1),z+bit(v,2),f)+feT(f)
        @table(8)
        def PlT(v: Nat) -> Real: return sum(va(i)*qlT(v,i) for i in range(25))
        @table(8)
        def PhT(v: Nat) -> Real: return rhT(x+bit(v,0),y+bit(v,1),z+bit(v,2),1)
        @table(8)
        def KhT(v: Nat) -> Real: return rhT(x+bit(v,0),y+bit(v,1),z+bit(v,2),2)
        uMT = max(0,max(m4(FhT(0,0),FhT(1,0),FhT(2,0),FhT(3,0)),m4(FhT(4,0),FhT(5,0),FhT(6,0),FhT(7,0))))
        umT = max(m4(-FlT(0,0),-FlT(1,0),-FlT(2,0),-FlT(3,0)),m4(-FlT(4,0),-FlT(5,0),-FlT(6,0),-FlT(7,0)))
        ucT = max(abs(umT),sum(FhT(v,0) for v in range(8))/8)
        amT = sum(FlT(v,1) for v in range(8))/8
        PmT = sum(abs(PhT(v)) for v in range(8))/8
        @table(8)
        def BlT(v: Nat) -> Real: return FlT(v,2)+0.02
        bmT = sum(BlT(v) for v in range(8))/8
        rrT = max(m4(max(FhT(0,1)-amT,amT-FlT(0,1)),max(FhT(1,1)-amT,amT-FlT(1,1)),max(FhT(2,1)-amT,amT-FlT(2,1)),max(FhT(3,1)-amT,amT-FlT(3,1))),m4(max(FhT(4,1)-amT,amT-FlT(4,1)),max(FhT(5,1)-amT,amT-FlT(5,1)),max(FhT(6,1)-amT,amT-FlT(6,1)),max(FhT(7,1)-amT,amT-FlT(7,1))))*max(m4(max(PhT(0)-PmT,PmT-PlT(0)),max(PhT(1)-PmT,PmT-PlT(1)),max(PhT(2)-PmT,PmT-PlT(2)),max(PhT(3)-PmT,PmT-PlT(3))),m4(max(PhT(4)-PmT,PmT-PlT(4)),max(PhT(5)-PmT,PmT-PlT(5)),max(PhT(6)-PmT,PmT-PlT(6)),max(PhT(7)-PmT,PmT-PlT(7))))
        @table(8)
        def AlT(v: Nat) -> Real: return min(amT*PlT(v),amT*PhT(v))+PmT*(FlT(v,1)-amT)-rrT
        @table(8)
        def DhT(v: Nat) -> Real: return rhT(x+bit(v,0),y+bit(v,1),z+bit(v,2),0)-ucT**2*(3*FlT(v,0)-2*ucT)
        @table(8)
        def DlT(v: Nat) -> Real: return sum(qlT(v,i) for i in range(25))-max(FhT(v,0),0)**3
        @table(8)
        def KqT(v: Nat) -> Real: return KhT(v)-1.5*ucT*(2*FlT(v,0)-ucT)
        ubT = -max(m4(-(FlT(0,0)+BlT(0)),-(FlT(1,0)+BlT(1)),-(FlT(2,0)+BlT(2)),-(FlT(3,0)+BlT(3))),m4(-(FlT(4,0)+BlT(4)),-(FlT(5,0)+BlT(5)),-(FlT(6,0)+BlT(6)),-(FlT(7,0)+BlT(7))))
        xxT = ubT*min(0.9999,max(0.0001,bis(10,0.50001234,0.25,sum(DhT(v) for v in range(8))/8,PmT,sum(KqT(v) for v in range(8))/8,bmT,ubT)))
        @table(13)
        def llT(n: Nat) -> Real: return uMT*kq(n)
        @table(12)
        def nuT(n: Nat) -> Real: return pick(llT(n),PmT,amT,bmT)
        @table(12)
        def ccT(n: Nat) -> Real: return 3/8*(max(uMT-llT(n),llT(n+1)+umT)*(llT(n+1)-llT(n)))**2
        @table(12)
        def c4T(n: Nat) -> Real: return max(ccT(n-1),ccT(min(n,10)))-llT(n)**4/4
        @table(12)
        def yyT(n: Nat) -> Real: return llT(n)**2/nuT(n)-llT(n)
        def ngT(v: Nat, n: Nat) -> Real: return c4T(n)+llT(n)*(llT(n)*(KqT(v)+llT(n)*FhT(v,0))-DlT(v))+max(nuT(n)*PhT(v),llT(n)*PhT(v)-AlT(v))+max(yyT(n)-BlT(v),0)**4*0.25
        @table(8)
        def ypT(v: Nat) -> Real: return xxT-BlT(v)
        def psT(v: Nat) -> Real: return ypT(v)**4/4+max(0,-AlT(v))+cub(DhT(v)+ypT(v)**3,PhT(v)/xxT+KqT(v)+1.5*ypT(v)**2,FlT(v,0)-ypT(v))
        def n4T(v: Nat, n: Nat) -> Real: return m4(ngT(v,n),ngT(v,n+1),ngT(v,n+2),ngT(v,n+3))
        def vxT(v: Nat) -> Real: return m4(psT(v),n4T(v,0),n4T(v,4),n4T(v,8))
        cellT = abs(vol(1,j)/real(NS)**3*(sum(vxT(v) for v in range(8))/8)) if 0<ubT else 100
        return cellT
    return sum(cellF(x,y,z) for x in range(NS) for y in range(NS) for z in range(NS))
EB = show(sum(boxfast(j) for j in range(NC)))
assert EB<100
#FIN
assert -1791.174807<show(NN-HD+49*mu()-0.02401+2*(EP-RES-EV+g0*(U4(0)/4-8*EB-0.00001*(25+U2)))) # LOWER
```

The certificate's arrays, by value or by size: nNU = 66; nNV = 106; nNT = 187; nNF = 201; nNL = 241; nNA = 102; nNX = 308; nNP = 6; nNI = 546; nNJ = 183; nNK = 205; nNG = 22; nNS = 5; nNB = 6954; nNC = 2550; nCC = 149684; nGG = 218231; fn: 6 × 201; fi: 6 × 201 × 5; ix0: 8 × 308 × 3; nb0 = [308, 119, 165, 60, 212, 122, 163, 15]; nl = [123, 140, 241]; os: 56; nfl = [10, 4, 4, 1, 7, 2, 3, 0]; fl: 8 × 16; ty: 187; k0: 3 × 546; k1: 3 × 546; bi: 2 × 6954 × 3; co: 25; la: 3 × 530; lc0: 3 × 530; fw: 6 × 201 × 5; c0: 56 × 308; cf: 3 × 66; cv: 106; cup: 66; zw: 187; kn: 3 × 205; gt: 22; gw: 22; dd: 6954; th: 6954; wm: 6954; wb: 6954; lam: 8 × 6954 × 16; ac: 25; rb: 25; rm: 25; ee: 25; xm: 25 × 25; mu = -0.47856043778879104; kap = 0.40374641815281503; eps = 0.0133; sc: 6954; sw: 8 × 6954; zz: 8 × 6954 × 24; nz = [16, 7, 7, 3, 12, 5, 5, 2].

The calls to `show` printed:

```text
[-1785.692493461830200803357 +/- 5.81e-11]
[0.1994937148744303136549759 +/- 1.02e-20]
[-513.8136566896216287812245 +/- 3.48e-23]
[4.069117489168090021949796e-15 +/- 1.03e-32]
[1.918910530705841135588080e-15 +/- 8.64e-38]
[2.240520501395671930308915e-15 +/- 7.59e-38]
[9.358545192209579198153707e-16 +/- 3.36e-40]
[3.048838776855462823718244e-15 +/- 3.40e-36]
[1.567567029163356230718289e-15 +/- 2.74e-38]
[1.665693145067260719775999e-15 +/- 1.79e-38]
[4.262987741557817399267267e-16 +/- 3.25e-41]
[0.1682715910670177648464633 +/- 3.37e-26]
[0.1111121383242672346354255 +/- 2.40e-26]
[-1791.174806711593154383927 +/- 2.08e-20]
```

## Proof

Comments that start with `-->` or `/->` are Lean's own output: what is new in the first goal and its hypotheses before the next tactic, apart from very long entries. In them, … is a subterm that hasn't changed since that goal or hypothesis was last shown.

```lean
noncomputable section
open Real Finset Filter Topology MeasureTheory
open scoped FourierTransform SchwartzMap
set_option maxHeartbeats 1000000
abbrev SF := SchwartzMap Space ℝ
def ek (k : Fin 3) : Space := EuclideanSpace.single k 1
def Dk (k : Fin 3) : SF →L[ℝ] SF := LineDeriv.lineDerivOpCLM ℝ SF (ek k)
lemma Dk_apply (k) (f : SF) (x) : Dk k f x = fderiv ℝ f x (ek k) := rfl
@[simp] lemma sf_sum {ι} (s : Finset ι) (f : ι → SF) (x) : (∑ i ∈ s, f i) x = ∑ i ∈ s, f i x := by simp
def ml (f : SF) : SF →L[ℝ] SF := SchwartzMap.smulLeftCLM ℝ f
@[simp] lemma ml_apply (f g : SF) (x) : ml f g x = f x * g x := by
  simp [ml, SchwartzMap.smulLeftCLM_apply_apply f.hasTemperateGrowth]
lemma i2 (f g : SF) : Integrable fun x => f x * g x := (ml f g).integrable.congr (by simp [EventuallyEq])
lemma isq (f : SF) : Integrable fun x => f x ^ 2 := by simpa [sq] using i2 f f
def IN : SF →L[ℝ] ℝ := SchwartzMap.integralCLM ℝ volume
lemma IN_eq (f : SF) : IN f = ∫ x, f x := by simp [IN]
def ip : SF →ₗ[ℝ] SF →ₗ[ℝ] ℝ := LinearMap.mk₂ ℝ (fun f g => ∫ x, f x * g x)
  (fun f g h => by simp [add_mul, integral_add (i2 _ _) (i2 _ _)])
  (fun f g h => by simp [mul_assoc, integral_const_mul])
  (fun f g h => by simp [mul_add, integral_add (i2 _ _) (i2 _ _)])
  (fun f g h => by simp [mul_left_comm _ f, integral_const_mul])
lemma ip_eq (f g : SF) : ip f g = ∫ x, f x * g x := rfl
lemma IN_ml (f g) : IN (ml f g) = ip f g := by simp [IN_eq, ip_eq]
lemma ip_comm (f g) : ip f g = ip g f := by simp [ip_eq, mul_comm]
lemma ip_nn (f) : 0 ≤ ip f f := integral_nonneg fun x => mul_self_nonneg _
lemma ip_ml (v f g) : ip f (ml v g) = ip g (ml v f) := by simp only [ip_eq, ml_apply]; congr; ext; /-> x✝ : Space  ⊢ f x✝ * (v x✝ * g x✝) = g x✝ * (v x✝ * f x✝) -/ ring
lemma ip_ml' (v f g) : ip v (ml f g) = ip f (ml v g) := by simp only [ip_eq, ml_apply]; congr; ext; /-> x✝ : Space  ⊢ v x✝ * (f x✝ * g x✝) = f x✝ * (v x✝ * g x✝) -/ ring
lemma ibp (k f g) : ip f (Dk k g) = -ip (Dk k f) g := SchwartzMap.integral_mul_lineDerivOp_right_eq_neg_left f g _
def Tk (f : SF) := ∑ k, ip (Dk k f) (Dk k f)
lemma Tk_nn (f) : 0 ≤ Tk f := sum_nonneg fun _ _ => ip_nn _
def FT (f : Space → ℝ) : Space → ℂ := 𝓕 fun x => (f x : ℂ)
def pw (f : Space → ℝ) (ξ) := ‖FT f ξ‖ ^ 2
lemma pw_nn (f ξ) : 0 ≤ pw f ξ := sq_nonneg _
def cx : SF →L[ℝ] 𝓢(Space, ℂ) := SchwartzMap.postcompCLM Complex.ofRealCLM
@[simp] lemma cx_apply (f x) : cx f x = f x := rfl
lemma FT_eq (f : SF) : FT f = ⇑(𝓕 (cx f) : 𝓢(Space, ℂ)) := rfl
lemma F_cont {f : Space → ℂ} (h : Integrable f) : Continuous (𝓕 f) :=
  VectorFourier.fourierIntegral_continuous continuous_fourierChar continuous_inner h
lemma FT_cont {f} (h : Integrable f) : Continuous (FT f) := F_cont h.ofReal
lemma FT_bd (f ξ) : ‖FT f ξ‖ ≤ ∫ x, ‖(f x : ℂ)‖ := VectorFourier.norm_fourierIntegral_le_integral_norm _ _ _ _ _
@[fun_prop] lemma pw_cont (f : SF) : Continuous (pw f) := (FT_cont f.integrable).norm.pow 2
lemma mom (f : SF) (n : ℕ) : Integrable fun ξ => ‖ξ‖ ^ n * pw f ξ := by
  have := ((𝓕 (cx f)).integrable_pow_mul volume n).mul_bdd (FT_cont f.integrable).norm.aestronglyMeasurable
    (.of_forall fun ξ => by rw [norm_norm]; /-> ξ : Space  ⊢ ‖FT (⇑f) ξ‖ ≤ ?m.49 -/ exact FT_bd f ξ)
  --> this : Integrable (fun x => ‖x‖ ^ n * ‖(𝓕 (cx f)) x‖ * ‖FT (⇑f) x‖) volume
  simpa only [pw, FT_eq, sq, mul_assoc] using this
lemma mom0 (f : SF) : Integrable (pw f) := by simpa using mom f 0
lemma mom1 (f : SF) : Integrable fun ξ => ‖ξ‖ * pw f ξ := by simpa using mom f 1
lemma pl0 (f : SF) : ∫ ξ, pw f ξ = ip f f := by
  simp only [pw, FT_eq]; rw [SchwartzMap.integral_norm_sq_fourier]; /-> ⊢ ∫ (x : Space), ‖(cx f) x‖ ^ 2 = (ip f) f -/ simp [ip_eq, sq]
lemma nsq (x : Space) : ‖x‖ ^ 2 = x 0 ^ 2 + x 1 ^ 2 + x 2 ^ 2 := by
  simp [EuclideanSpace.norm_sq_eq, Fin.sum_univ_three]
lemma pl2 (f : SF) : Tk f = 4 * π ^ 2 * ∫ ξ, ‖ξ‖ ^ 2 * pw f ξ := by
  have h (k ξ) : pw (Dk k f) ξ = 4 * π ^ 2 * ξ k ^ 2 * pw f ξ := by
    have : cx (Dk k f) = LineDeriv.lineDerivOp (ek k) (cx f) := by
      ext x
      --> x : Space  ⊢ (cx ((Dk k) f)) x = (LineDeriv.lineDerivOp (ek k) (cx f)) x
      change _ = fderiv ℝ (Complex.ofRealCLM ∘ f) x (ek k)
      --> ⊢ (cx ((Dk k) f)) x = (fderiv ℝ (⇑Complex.ofRealCLM ∘ ⇑f) x) (ek k)
      rw [(Complex.ofRealCLM.hasFDerivAt.comp x (f.hasFDerivAt x)).fderiv]; /-> ⊢ (cx ((Dk k) f)) x = (Complex.ofRealCLM ∘SL fderiv ℝ (⇑f) x) (ek k) -/ rfl
    have t : (inner ℝ · (ek k)).HasTemperateGrowth := by fun_prop
    simp only [pw, FT_eq, this, SchwartzMap.fourier_lineDerivOp_eq, smul_apply, SchwartzMap.smulLeftCLM_apply_apply t]
    --> ⊢ ‖(2 * ↑π * Complex.I) • inner ℝ ξ (ek k) • (𝓕 (cx f)) ξ‖ ^ 2 = 4 * π ^ 2 * ξ.ofLp k ^ 2 * ‖(𝓕 (cx f)) ξ‖ ^ 2
    simp [ek, EuclideanSpace.inner_single_right, mul_pow]; /-> ⊢ 2 ^ 2 * π ^ 2 * (ξ.ofLp k ^ 2 * ‖(𝓕 (cx f)) ξ‖ ^ 2) = 4 * π ^ 2 * ξ.ofLp k ^ 2 * ‖(𝓕 (cx f)) ξ‖ ^ 2 -/ ring
  simp only [Tk, ← pl0]
  --> ⊢ ∑ x, ∫ (ξ : Space), pw (⇑((Dk x) f)) ξ = 4 * π ^ 2 * ∫ (ξ : Space), ‖ξ‖ ^ 2 * pw (⇑f) ξ
  rw [← integral_finset_sum _ fun _ _ => mom0 _, ← integral_const_mul]
  --> ⊢ ∫ (a : Space), ∑ i, pw (⇑((Dk i) f)) a = ∫ (a : Space), 4 * π ^ 2 * (‖a‖ ^ 2 * pw (⇑f) a)
  congr; ext; simp only [h, nsq, Fin.sum_univ_three]; /-> x✝ : Space  ⊢ 4 * π ^ 2 * x✝.ofLp 0 ^ 2 * pw (⇑f) x✝ + 4 * π ^ 2 * x✝.ofLp 1 ^ 2 * pw (⇑f) x✝ + 4 * π ^ 2 * x✝.ofLp 2 ^ 2 * pw (⇑f) x✝ = 4 * π ^ 2 * ((x✝.ofLp 0 ^ 2 + x✝.ofLp 1 ^ 2 + x✝.ofLp 2 ^ 2) * pw (⇑f) x✝) -/ ring
lemma Fswap {f g : Space → ℂ} (hf : Integrable f) (hg : Integrable g) : ∫ x, 𝓕 f x * g x = ∫ x, f x * 𝓕 g x := …  -- left out, as it's much like another proof
lemma Finv (g : 𝓢(Space, ℂ)) : 𝓕 (fun ξ => 𝓕 g (-ξ)) = ⇑g := by
  have : (fun ξ => 𝓕 g (-ξ)) = ⇑(𝓕⁻ g : 𝓢(Space, ℂ)) := by
    ext; rw [SchwartzMap.fourierInv_coe, fourierInv_eq_fourier_neg]; /-> x✝ : Space  ⊢ (𝓕 g) (-x✝) = 𝓕 (⇑g) (-x✝) -/ rfl
  rw [this, ← SchwartzMap.fourier_coe]; /-> ⊢ ⇑(𝓕 (𝓕⁻ g)) = ⇑g -/ simp
lemma FT_neg (f ξ) : FT f (-ξ) = (starRingEnd ℂ) (FT f ξ) := by
  simp only [FT, fourier_eq', ← integral_conj]; congr; ext
  --> ⊢ Complex.exp (↑(-2 * π * inner ℝ x✝ (-ξ)) * Complex.I) • ↑(f x✝) = (starRingEnd ℂ) (Complex.exp (↑(-2 * π * inner ℝ x✝ ξ) * Complex.I) • ↑(f x✝))
  simp [← Complex.exp_conj, map_ofNat]
lemma dual {s H : Space → ℝ} (hs : Integrable s) (f : SF) (hH : Integrable H)
    (h : ∀ᵐ ξ, ‖FT s ξ‖ * ‖FT f ξ‖ ≤ H ξ) : ∫ x, s x * f x ≤ ∫ ξ, H ξ := by
  have := Fswap (f := fun x => (s x : ℂ)) hs.ofReal (𝓕 (cx f)).integrable.comp_neg
  --> this : ∫ (x : Space), 𝓕 (fun x => ↑(s x)) x * (𝓕 (cx f)) (-x) = ∫ (x : Space), ↑(s x) * 𝓕 (fun t => (𝓕 (cx f)) (-t)) x
  rw [Finv] at this
  --> this : ∫ (x : Space), 𝓕 (fun x => ↑(s x)) x * (𝓕 (cx f)) (-x) = ∫ (x : Space), ↑(s x) * (cx f) x
  have e : ‖∫ x, FT s x * FT f (-x)‖ = |∫ x, s x * f x| := by
    erw [this]; simp only [cx_apply, ← Complex.ofReal_mul]; rw [integral_complex_ofReal]; /-> ⊢ ‖↑(∫ (x : Space), s x * f x)‖ = |∫ (x : Space), s x * f x| -/ simp
  refine (le_abs_self _).trans (e ▸ norm_integral_le_of_norm_le hH ?_)
  --> ⊢ ∀ᵐ (x : Space), ‖FT s x * FT (⇑f) (-x)‖ ≤ H x
  simpa [FT_neg] using h
lemma planch {f : Space → ℂ} (h : Integrable f) (h2 : Integrable fun x => ‖f x‖ ^ 2) :
    Integrable (fun x => ‖𝓕 f x‖ ^ 2) ∧ ∫ x, ‖𝓕 f x‖ ^ 2 = ∫ x, ‖f x‖ ^ 2 := by
  have m := (memLp_two_iff_integrable_sq_norm h.1).2 h2
  --> m : MemLp f 2 volume
  set F := m.toLp
  have e : ⇑(𝓕 F : Lp ℂ 2 volume) =ᵐ[volume] 𝓕 f := by
    apply ae_eq_of_integral_contDiff_smul_eq ((Lp.memLp _).locallyIntegrable (by simp)) (F_cont h).locallyIntegrable
    --> ⊢ ∀ (g : Space → ℝ), ContDiff ℝ (↑⊤) g → HasCompactSupport g → ∫ (x : Space), g x • ↑↑(𝓕 F) x ∂volume = ∫ (x : Space), g x • 𝓕 f x ∂volume
    intro g a b
    --> g : Space → ℝ;  a : ContDiff ℝ (↑⊤) g;  b : HasCompactSupport g
    have := congr($(Lp.fourier_toTemperedDistribution_eq F) (cx (b.toSchwartzMap a)))
    --> this : (𝓕 (Lp.toTemperedDistribution F)) (cx (b.toSchwartzMap a)) = (Lp.toTemperedDistribution (𝓕 F)) (cx (b.toSchwartzMap a))
    simp only [TemperedDistribution.fourier_apply, Lp.toTemperedDistribution_apply] at this
    --> this : ∫ (x : Space), (𝓕 (cx (b.toSchwartzMap a))) x • ↑↑F x = ∫ (x : Space), (cx (b.toSchwartzMap a)) x • ↑↑(𝓕 F) x
    refine Eq.trans (this.symm) (Eq.trans ?_ (Fswap (cx (b.toSchwartzMap a)).integrable h))
    --> ⊢ ∫ (x : Space), (𝓕 (cx (b.toSchwartzMap a))) x • ↑↑F x = ∫ (x : Space), 𝓕 (fun x => ↑(algebraMap ℝ ℂ).toMonoidWithZeroHom (g x)) x * f x
    apply integral_congr_ae; filter_upwards [m.coeFn_toLp] with x hx
    --> x : Space;  hx : ↑↑(MemLp.toLp f m) x = f x
    --> ⊢ … = 𝓕 (fun x => { toFun := (↑↑(algebraMap ℝ ℂ)).toFun, map_zero' := ⋯ } (g x)) x * f x
    rw [← hx]; /-> ⊢ … = … * ↑↑(MemLp.toLp f m) x -/ rfl
  have n (G : Lp ℂ 2 (volume : Measure Space)) : ∫ x, ‖G x‖ ^ 2 = ‖G‖ ^ 2 := by
    simp only [← real_inner_self_eq_norm_sq]; /-> ⊢ ∫ (x : Space), inner ℝ (↑↑G x) (↑↑G x) = inner ℝ G G -/ rfl
  refine ⟨(memLp_two_iff_integrable_sq_norm (F_cont h).aestronglyMeasurable).1 ((Lp.memLp _).ae_eq e), ?_⟩
  --> ⊢ ∫ (x : Space), ‖𝓕 f x‖ ^ 2 = ∫ (x : Space), ‖f x‖ ^ 2
  calc _ = ∫ x, ‖(𝓕 F : Lp ℂ 2 volume) x‖ ^ 2 := integral_congr_ae (e.mono fun x hx => by simp only [hx])
    _ = ∫ x, ‖F x‖ ^ 2 := by rw [n, n, Lp.norm_fourier_eq]
    _ = _ := integral_congr_ae (m.coeFn_toLp.mono fun x hx => by simp only [F, hx])
def KK (b : ℝ) (f g : Space → ℝ) := ∫ z : Space × Space, f z.1 * g z.2 * exp (-(b * ‖z.1 - z.2‖ ^ 2))
lemma KKi {b : ℝ} (hb : 0 ≤ b) {f g : Space → ℝ} (hf : Integrable f) (hg : Integrable g) :
    Integrable fun z : Space × Space => f z.1 * g z.2 * exp (-(b * ‖z.1 - z.2‖ ^ 2)) :=
  (hf.mul_prod hg).mul_bdd (c := 1) (Continuous.aestronglyMeasurable (by fun_prop)) (.of_forall fun z => by simp; /-> ⊢ 0 ≤ b * ‖z.1 - z.2‖ ^ 2 -/ positivity)
lemma KK_F {b : ℝ} (hb : 0 < b) {f : Space → ℝ} (hf : Integrable f) :
    KK b f f = √(π / b) ^ 3 * ∫ ξ, exp (-(π ^ 2 / b * ‖ξ‖ ^ 2)) * pw f ξ := by
  set a := π ^ 2 / b with ha
  --> ⊢ KK b f f = √(π / b) ^ 3 * ∫ (ξ : Space), rexp (-(a * ‖ξ‖ ^ 2)) * pw f ξ
  have a0 : 0 < (a : ℂ).re := by rw [Complex.ofReal_re]; /-> ⊢ 0 < a -/ positivity
  let G (ξ : Space) := Complex.exp (-a * ‖ξ‖ ^ 2)
  have gi : Integrable G := by simpa [G] using GaussianFourier.integrable_cexp_neg_mul_sq_norm_add a0 0 (0 : Space)
  have gf (w : Space) : (√(π / b) ^ 3 : ℝ) * 𝓕 G w = (exp (-(b * ‖w‖ ^ 2)) : ℝ) := by
    rw [fourier_gaussian_innerProductSpace a0, ← mul_assoc]
    --> ⊢ ↑(√(π / b) ^ 3) * (↑π / ↑a) ^ (↑(Module.finrank ℝ Space) / 2) * Complex.exp (-↑π ^ 2 * ↑‖w‖ ^ 2 / ↑a) = ↑(rexp (-(b * ‖w‖ ^ 2)))
    have : √(π / b) ^ 3 * (π / a) ^ (3 / 2 : ℝ) = 1 := by
      rw [rpow_div_two_eq_sqrt _ (by positivity)]; norm_cast
      --> ⊢ √(π / b) ^ 3 * √(π / a) ^ 3 = 1
      rw [← mul_pow, ← sqrt_mul (by positivity), show π / b * (π / a) = 1 by rw [ha]; field_simp]; /-> ⊢ √1 ^ 3 = 1 -/ simp
    have := congrArg Complex.ofReal this
    --> this : ↑(√(π / b) ^ 3 * (π / a) ^ (3 / 2)) = ↑1
    rw [Complex.ofReal_mul, Complex.ofReal_cpow (by positivity)] at this
    --> this : ↑(√(π / b) ^ 3) * ↑(π / a) ^ ↑(3 / 2) = ↑1
    simp only [finrank_euclideanSpace_fin]; push_cast at this ⊢; rw [this, one_mul, ha]; congr 1
    --> this : ↑√(π / b) ^ 3 * (↑π / ↑a) ^ (3 / 2) = 1
    --> ⊢ -↑π ^ 2 * ↑‖w‖ ^ 2 / ↑(π ^ 2 / b) = -(↑b * ↑‖w‖ ^ 2)
    push_cast; /-> ⊢ -↑π ^ 2 * ↑‖w‖ ^ 2 / (↑π ^ 2 / ↑b) = -(↑b * ↑‖w‖ ^ 2) -/ field_simp
  let E (x ξ : Space) := Complex.exp ((-2 * π * inner ℝ x ξ : ℝ) * Complex.I)
  have fi : Integrable fun x => (f x : ℂ) := hf.ofReal
  have I := ((fi.mul_prod fi).mul_prod gi).mul_bdd (c := 1) (g := fun z => E (z.1.1 - z.1.2) z.2)
    (Continuous.aestronglyMeasurable (by fun_prop)) (.of_forall fun z => (Complex.norm_exp_ofReal_mul_I _).le)
  --> I : Integrable (fun x => ↑(f x.1.1) * ↑(f x.1.2) * G x.2 * E (x.1.1 - x.1.2) x.2) ((volume.prod volume).prod volume)
  have S := integral_integral_swap (f := fun (z : Space × Space) ξ => f z.1 * f z.2 * G ξ * E (z.1 - z.2) ξ) I
  --> S : ∫ (x : Space × Space), ∫ (y : Space), ↑(f x.1) * ↑(f x.2) * G y * E (x.1 - x.2) y ∂volume ∂volume.prod volume = ∫ (y : Space), ∫ (x : Space × Space), ↑(f x.1) * ↑(f x.2) * G y * E (x.1 - x.2) y ∂volume.prod volume ∂volume
  apply Complex.ofReal_injective
  --> ⊢ ↑(KK b f f) = ↑(√(π / b) ^ 3 * ∫ (ξ : Space), rexp (-(a * ‖ξ‖ ^ 2)) * pw f ξ)
  rw [KK, Complex.ofReal_mul, ← integral_complex_ofReal, ← integral_complex_ofReal]
  --> ⊢ ∫ (x : Space × Space), ↑(f x.1 * f x.2 * rexp (-(b * ‖x.1 - x.2‖ ^ 2))) = ↑(√(π / b) ^ 3) * ∫ (x : Space), ↑(rexp (-(a * ‖x‖ ^ 2)) * pw f x)
  refine Eq.trans ?_ (congrArg _ (S.trans ?_))
  --> ⊢ … = ↑(√(π / b) ^ 3) * ∫ (x : Space × Space), ∫ (y : Space), ↑(f x.1) * ↑(f x.2) * G y * E (x.1 - x.2) y ∂volume ∂volume.prod volume
  · rw [← integral_const_mul]; congr 1; ext z
    --> z : Space × Space
    --> ⊢ ↑(f z.1 * f z.2 * rexp (-(b * ‖z.1 - z.2‖ ^ 2))) = ↑(√(π / b) ^ 3) * ∫ (y : Space), ↑(f z.1) * ↑(f z.2) * G y * E (z.1 - z.2) y ∂volume
    rw [Complex.ofReal_mul, ← gf, fourier_eq']; simp only [← integral_const_mul]; congr 1; ext ξ
    --> ξ : Space
    --> ⊢ ↑(f z.1 * f z.2) * (↑(√(π / b) ^ 3) * Complex.exp (↑(-2 * π * inner ℝ ξ (z.1 - z.2)) * Complex.I) • G ξ) = ↑(√(π / b) ^ 3) * (↑(f z.1) * ↑(f z.2) * G ξ * E (z.1 - z.2) ξ)
    simp only [E, real_inner_comm ξ, smul_eq_mul, Complex.ofReal_mul]; /-> ⊢ ↑(f z.1) * ↑(f z.2) * (↑(√(π / b) ^ 3) * (Complex.exp (↑(-2) * ↑π * ↑(inner ℝ ξ (z.1 - z.2)) * Complex.I) * G ξ)) = ↑(√(π / b) ^ 3) * (↑(f z.1) * ↑(f z.2) * G ξ * Complex.exp (↑(-2) * ↑π * ↑(inner ℝ ξ (z.1 - z.2)) * Complex.I)) -/ ring
  --> ⊢ ∫ (y : Space), ∫ (x : Space × Space), ↑(f x.1) * ↑(f x.2) * G y * E (x.1 - x.2) y ∂volume.prod volume ∂volume = …
  · congr 1; ext ξ
    --> ξ : Space
    --> ⊢ ∫ (x : Space × Space), ↑(f x.1) * ↑(f x.2) * G ξ * E (x.1 - x.2) ξ ∂volume.prod volume = ↑(rexp (-(a * ‖ξ‖ ^ 2)) * pw f ξ)
    have : (pw f ξ : ℂ) = FT f ξ * FT f (-ξ) := by rw [FT_neg, Complex.mul_conj']; /-> ⊢ ↑(pw f ξ) = ↑‖FT f ξ‖ ^ 2 -/ simp [pw]
    rw [Complex.ofReal_mul, this]; simp only [FT, fourier_eq']
    --> ⊢ … = ↑(rexp (-(a * ‖ξ‖ ^ 2))) * ((∫ (v : Space), Complex.exp (↑(-2 * π * inner ℝ v ξ) * Complex.I) • ↑(f v)) * ∫ (v : Space), Complex.exp (↑(-2 * π * inner ℝ v (-ξ)) * Complex.I) • ↑(f v))
    rw [← integral_prod_mul, ← integral_const_mul]; congr 1; ext z
    --> z : Space × Space
    --> ⊢ ↑(f z.1) * ↑(f z.2) * G ξ * E (z.1 - z.2) ξ = ↑(rexp (-(a * ‖ξ‖ ^ 2))) * (Complex.exp (↑(-2 * π * inner ℝ z.1 ξ) * Complex.I) • ↑(f z.1) * Complex.exp (↑(-2 * π * inner ℝ z.2 (-ξ)) * Complex.I) • ↑(f z.2))
    simp only [E, G, inner_sub_left, inner_neg_right, smul_eq_mul]; push_cast
    --> ⊢ ↑(f z.1) * ↑(f z.2) * Complex.exp (-↑a * ↑‖ξ‖ ^ 2) * Complex.exp (-2 * ↑π * (↑(inner ℝ z.1 ξ) - ↑(inner ℝ z.2 ξ)) * Complex.I) = Complex.exp (-(↑a * ↑‖ξ‖ ^ 2)) * (Complex.exp (-2 * ↑π * ↑(inner ℝ z.1 ξ) * Complex.I) * ↑(f z.1) * (Complex.exp (-2 * ↑π * -↑(inner ℝ z.2 ξ) * Complex.I) * ↑(f z.2)))
    simp only [sub_eq_add_neg, mul_add, add_mul, Complex.exp_add, neg_mul]; /-> ⊢ ↑(f z.1) * ↑(f z.2) * Complex.exp (-(↑a * ↑‖ξ‖ ^ 2)) * (Complex.exp (-(2 * ↑π * ↑(inner ℝ z.1 ξ) * Complex.I)) * Complex.exp (-(2 * ↑π * -↑(inner ℝ z.2 ξ) * Complex.I))) = Complex.exp (-(↑a * ↑‖ξ‖ ^ 2)) * (Complex.exp (-(2 * ↑π * ↑(inner ℝ z.1 ξ) * Complex.I)) * ↑(f z.1) * (Complex.exp (-(2 * ↑π * -↑(inner ℝ z.2 ξ) * Complex.I)) * ↑(f z.2))) -/ ring
lemma ton {α β} [MeasurableSpace α] [MeasurableSpace β] {μ : Measure α} {ν : Measure β} [SFinite μ] [SFinite ν]
    (F : α → β → ℝ) (w g : α → ℝ) (m : AEStronglyMeasurable (fun z : α × β => w z.1 * F z.1 z.2) (μ.prod ν))
    (h : ∀ᵐ a ∂μ, (∀ᵐ b ∂ν, 0 ≤ F a b) ∧ Integrable (F a) ν ∧ ∫ b, F a b ∂ν = g a) (i : Integrable (fun a => w a * g a) μ) :
    Integrable (fun b => ∫ a, w a * F a b ∂μ) ν ∧ ∫ b, ∫ a, w a * F a b ∂μ ∂ν = ∫ a, w a * g a ∂μ := by
  have I := (integrable_prod_iff m).2 ⟨h.mono fun a h => h.2.1.const_mul (w a), i.norm.congr (h.mono fun a h => by
    --> a : α;  h : (∀ᵐ (b : β) ∂ν, 0 ≤ F a b) ∧ Integrable (F a) ν ∧ ∫ (b : β), F a b ∂ν = g a
    --> ⊢ (fun a => ‖w a * g a‖) a = (fun x => ∫ (y : β), ‖w (x, y).1 * F (x, y).1 (x, y).2‖ ∂ν) a
    simp only [norm_mul, integral_const_mul]; congr 1
    --> ⊢ ‖g a‖ = ∫ (a_1 : β), ‖F a a_1‖ ∂ν
    rw [← h.2.2, norm_of_nonneg (integral_nonneg_of_ae h.1)]
    --> ⊢ ∫ (x : β), F a x ∂ν = ∫ (a_1 : β), ‖F a a_1‖ ∂ν
    exact integral_congr_ae (h.1.mono fun b h => (norm_of_nonneg h).symm))⟩
  --> I : Integrable (fun z => w z.1 * F z.1 z.2) (μ.prod ν)
  refine ⟨I.integral_prod_right, ?_⟩
  --> ⊢ ∫ (b : β), ∫ (a : α), w a * F a b ∂μ ∂ν = ∫ (a : α), w a * g a ∂μ
  rw [← integral_integral_swap (f := fun a b => w a * F a b) I]
  --> ⊢ ∫ (x : α), ∫ (y : β), w x * F x y ∂ν ∂μ = ∫ (a : α), w a * g a ∂μ
  exact integral_congr_ae (h.mono fun a h => by simp only [integral_const_mul, h.2.2])
lemma iof {α} [MeasurableSpace α] {μ : Measure α} {f : α → ℝ} {c} (h : ∫ x, f x ∂μ = c) (p : 0 < c) :
    Integrable f μ ∧ ∫ x, f x ∂μ = c := ⟨.of_integral_ne_zero (h ▸ p.ne'), h⟩
lemma sing {g : Space → ℝ} (hg : Integrable g) {M} (hM : ∀ x, ‖g x‖ ≤ M) (n : ℕ) (hn : n < 3) :
    ∃ C, ∀ R, Integrable (fun x => g x / ‖x - R‖ ^ n) ∧ ∫ x, ‖g x / ‖x - R‖ ^ n‖ ≤ C := by
  have l : LocallyIntegrable (fun x : Space => (‖x‖ ^ n)⁻¹) := locallyIntegrable_of_norm_le_rpow (C := 1) (α := n) (by simp)
    (by simpa using hn) (.of_forall fun x => by simp) (Measurable.aestronglyMeasurable (by fun_prop))
  have k := (l.integrableOn_isCompact (isCompact_closedBall 0 1)).integrable_indicator measurableSet_closedBall
  --> k : Integrable ((Metric.closedBall 0 1).indicator fun x => (‖x‖ ^ n)⁻¹) volume
  set K := (Metric.closedBall (0 : Space) 1).indicator fun x => (‖x‖ ^ n)⁻¹
  refine ⟨M * (∫ x, K x) + ∫ x, ‖g x‖, fun R => ?_⟩
  --> R : Space  ⊢ … ∧ ∫ (x : Space), ‖g x / ‖x - R‖ ^ n‖ ≤ (M * ∫ (x : Space), K x) + ∫ (x : Space), ‖g x‖
  have b (x) : ‖g x / ‖x - R‖ ^ n‖ ≤ M * K (x - R) + ‖g x‖ := by
    simp only [K, Set.indicator, mem_closedBall_zero_iff, norm_div, norm_pow, norm_norm]; split_ifs with h
    --> h : ‖x - R‖ ≤ 1  ⊢ ‖g x‖ / ‖x - R‖ ^ n ≤ M * (‖x - R‖ ^ n)⁻¹ + ‖g x‖
    · exact le_add_of_le_of_nonneg (mul_le_mul_of_nonneg_right (hM x) (by positivity)) (norm_nonneg _)
    --> h : ¬‖x - R‖ ≤ 1  ⊢ ‖g x‖ / ‖x - R‖ ^ n ≤ M * 0 + ‖g x‖
    · simpa using div_le_self (norm_nonneg (g x)) (one_le_pow₀ (n := n) (not_le.1 h).le)
  have j := (k.comp_sub_right R).const_mul M
  --> j : Integrable (fun x => M * K (x - R)) volume
  have i := (j.add hg.norm).mono' (hg.aemeasurable.div (by fun_prop)).aestronglyMeasurable (.of_forall b)
  --> i : Integrable (g / fun x => ‖x - R‖ ^ n) volume
  refine ⟨i, (integral_mono i.norm (j.add hg.norm) b).trans ?_⟩
  --> ⊢ ∫ (x : Space), ((fun x => M * K (x - R)) + fun a => ‖g a‖) x ∂volume ≤ …
  rw [integral_add' j hg.norm, integral_const_mul, integral_sub_right_eq_self K]
lemma sfb (f : SF) : ∀ x, ‖f x‖ ≤ SchwartzMap.seminorm ℝ 0 0 f := f.norm_le_seminorm ℝ
lemma ci2 (f : SF) (R) : Integrable fun x => f x / ‖x - R‖ ^ 2 := ((sing f.integrable (sfb f) 2 (by simp)).choose_spec R).1
lemma ci1 (f : SF) (R) : Integrable fun x => f x / ‖x - R‖ := by simpa using ((sing f.integrable (sfb f) 1 (by simp)).choose_spec R).1
lemma cip (f g : SF) : Integrable fun z : Space × Space => f z.1 * g z.2 / ‖z.1 - z.2‖ := by
  obtain ⟨C, h⟩ := sing f.integrable (sfb f) 1 (by simp)
  --> C : ℝ
  --> h : ∀ (R : Space), Integrable (fun x => f x / ‖x - R‖ ^ 1) volume ∧ ∫ (x : Space), ‖f x / ‖x - R‖ ^ 1‖ ≤ C
  have m : AEStronglyMeasurable (fun z : Space × Space => f z.1 * g z.2 / ‖z.1 - z.2‖) (volume.prod volume) :=
    Measurable.aestronglyMeasurable (by fun_prop)
  refine (integrable_prod_iff' m).2 ⟨.of_forall fun y => by simpa only [mul_div_right_comm] using (ci1 f y).mul_const (g y), ?_⟩
  --> ⊢ Integrable (fun y => ∫ (x : Space), ‖f (x, y).1 * g (x, y).2 / ‖(x, y).1 - (x, y).2‖‖) volume
  refine (g.integrable.norm.const_mul C).mono' m.prod_swap.norm.integral_prod_right' (.of_forall fun y => ?_)
  --> y : Space  ⊢ ‖∫ (x : Space), ‖f (x, y).1 * g (x, y).2 / ‖(x, y).1 - (x, y).2‖‖‖ ≤ C * ‖g y‖
  rw [norm_of_nonneg (by positivity)]
  --> ⊢ ∫ (x : Space), ‖f (x, y).1 * g (x, y).2 / ‖(x, y).1 - (x, y).2‖‖ ≤ C * ‖g y‖
  simp only [mul_div_right_comm, norm_mul, integral_mul_const]; gcongr; /-> ⊢ ∫ (a : Space), ‖f a / ‖a - y‖‖ ≤ C -/ simpa using (h y).2
lemma sub_r {α} [MeasurableSpace α] {μ : Measure α} [SFinite μ] {w r : α → ℝ} (hw : Measurable w) (hr : Measurable r)
    (p : ∀ᵐ a ∂μ, 0 < r a) (i : Integrable (fun a => w a / r a) μ) :
    ∫ a, w a / r a ∂μ = 2 / √π * ∫ t in Set.Ioi (0:ℝ), ∫ a, w a * exp (-(t ^ 2 * r a ^ 2)) ∂μ := by
  rw [(ton (fun a t => exp (-(t ^ 2 * r a ^ 2))) w (fun a => √π / 2 / r a) (Measurable.aestronglyMeasurable (by fun_prop)) ?_ ?_).2]
  --> ⊢ ∫ (a : α), w a / r a ∂μ = 2 / √π * ∫ (a : α), w a * (√π / 2 / r a) ∂μ
  · rw [← integral_const_mul]; congr 1; ext; /-> x✝ : α  ⊢ w x✝ / r x✝ = 2 / √π * (w x✝ * (√π / 2 / r x✝)) -/ field_simp
  --> ⊢ ∀ᵐ (a : α) ∂μ, (∀ᵐ (b : ℝ) ∂volume.restrict (Set.Ioi 0), 0 ≤ rexp (-(b ^ 2 * r a ^ 2))) ∧ Integrable (fun t => rexp (-(t ^ 2 * r a ^ 2))) (volume.restrict (Set.Ioi 0)) ∧ ∫ (b : ℝ) in Set.Ioi 0, rexp (-(b ^ 2 * r a ^ 2)) ∂volume = √π / 2 / r a
  · refine p.mono fun a h => ⟨.of_forall fun _ => (exp_pos _).le, iof ?_ (by positivity)⟩
    --> a : α;  h : 0 < r a  ⊢ ∫ (x : ℝ) in Set.Ioi 0, rexp (-(x ^ 2 * r a ^ 2)) ∂volume = √π / 2 / r a
    have := integral_gaussian_Ioi (r a ^ 2)
    --> this : ∫ (x : ℝ) in Set.Ioi 0, rexp (-r a ^ 2 * x ^ 2) = √(π / r a ^ 2) / 2
    rw [sqrt_div pi_pos.le, sqrt_sq h.le, div_right_comm] at this
    --> this : ∫ (x : ℝ) in Set.Ioi 0, rexp (-r a ^ 2 * x ^ 2) = √π / 2 / r a
    rw [← this]; congr 1; ext; /-> x✝ : ℝ  ⊢ rexp (-(x✝ ^ 2 * r a ^ 2)) = rexp (-r a ^ 2 * x✝ ^ 2) -/ ring_nf
  --> ⊢ Integrable (fun a => w a * (√π / 2 / r a)) μ
  · exact (i.mul_const (√π / 2)).congr (.of_forall fun a => by ring)
lemma ane (R : Space) : ∀ᵐ x : Space, 0 < ‖x - R‖ := (volume.ae_ne R).mono fun x h => by simpa [sub_eq_zero]
def CP : SF →ₗ[ℝ] SF →ₗ[ℝ] ℝ := LinearMap.mk₂ ℝ (fun f g => ∫ z : Space × Space, f z.1 * g z.2 / ‖z.1 - z.2‖)
  (fun f g h => by simp [add_mul, add_div, integral_add (cip _ _) (cip _ _)])
  (fun f g h => by simp [mul_assoc, mul_div_assoc, integral_const_mul])
  (fun f g h => by simp [mul_add, add_div, integral_add (cip _ _) (cip _ _)])
  (fun f g h => by simp [mul_left_comm _ f, mul_div_assoc, integral_const_mul])
def PO (R : Space) : SF →ₗ[ℝ] ℝ where
  toFun f := ∫ x, f x / ‖x - R‖
  map_add' f g := by simp [add_div, integral_add (ci1 _ _) (ci1 _ _)]
  map_smul' c f := by simp [mul_div_assoc, integral_const_mul]
lemma PO_eq (R f) : PO R f = ∫ x, f x / ‖x - R‖ := rfl
lemma CP_K (f g : SF) : CP f g = 2 / √π * ∫ t in Set.Ioi (0:ℝ), KK (t ^ 2) f g :=
  sub_r (by fun_prop) (by fun_prop) ((Measure.ae_prod_iff_ae_ae (measurableSet_lt (by fun_prop) (by fun_prop))).2
    (.of_forall fun x => by simpa only [norm_sub_rev] using ane x)) (cip f g)
lemma amgm (a b : ℝ) {c : ℝ} (h : 0 < c) : 2 * a * b ≤ a ^ 2 / c + c * b ^ 2 := by
  field_simp; /-> ⊢ 2 * a * b * c ≤ a ^ 2 + b ^ 2 * c ^ 2 -/ nlinarith [sq_nonneg (a - c * b)]
lemma hartree (f v : SF) : ip f v - Tk v / (8 * π) ≤ CP f f / 2 := by
  have i : Integrable fun ξ => pw f ξ / ‖ξ‖ ^ 2 := by
    simpa using ((sing (mom0 f) (fun ξ => by rw [pw, norm_pow, norm_norm]; exact pow_le_pow_left₀ (norm_nonneg _) (FT_bd f ξ) 2) 2 (by simp)).choose_spec 0).1
  have T := (ton (ν := volume.restrict (Set.Ioi (0:ℝ))) (μ := volume) (fun (ξ : Space) t => 2 / t ^ 3 * exp (-(π ^ 2 / t ^ 2 * ‖ξ‖ ^ 2))) (pw f)
    (fun ξ => (π ^ 2 * ‖ξ‖ ^ 2)⁻¹) (Measurable.aestronglyMeasurable (by fun_prop)) ((ane 0).mono fun ξ h => by
      --> ξ : Space;  h : 0 < ‖ξ - 0‖
      --> ⊢ (∀ᵐ (b : ℝ) ∂volume.restrict (Set.Ioi 0), 0 ≤ 2 / b ^ 3 * rexp (-(π ^ 2 / b ^ 2 * ‖ξ‖ ^ 2))) ∧ Integrable (fun t => 2 / t ^ 3 * rexp (-(π ^ 2 / t ^ 2 * ‖ξ‖ ^ 2))) (volume.restrict (Set.Ioi 0)) ∧ ∫ (b : ℝ) in Set.Ioi 0, 2 / b ^ 3 * rexp (-(π ^ 2 / b ^ 2 * ‖ξ‖ ^ 2)) = (π ^ 2 * ‖ξ‖ ^ 2)⁻¹
      rw [sub_zero] at h
      --> h : 0 < ‖ξ‖
      refine ⟨(ae_restrict_mem measurableSet_Ioi).mono fun t (h : 0 < t) => by positivity, iof ?_ (by positivity)⟩
      --> ⊢ ∫ (x : ℝ) in Set.Ioi 0, 2 / x ^ 3 * rexp (-(π ^ 2 / x ^ 2 * ‖ξ‖ ^ 2)) = (π ^ 2 * ‖ξ‖ ^ 2)⁻¹
      have := integral_comp_rpow_Ioi (fun u => exp (-(π ^ 2 * ‖ξ‖ ^ 2) * u)) (p := -2) (by simp)
      --> this : ∫ (x : ℝ) in Set.Ioi 0, (|(-2)| * x ^ (-2 - 1)) • rexp (-(π ^ 2 * ‖ξ‖ ^ 2) * x ^ (-2)) = ∫ (y : ℝ) in Set.Ioi 0, rexp (-(π ^ 2 * ‖ξ‖ ^ 2) * y)
      rw [integral_exp_mul_Ioi (neg_neg_of_pos (by positivity))] at this
      --> this : … = -rexp (-(π ^ 2 * ‖ξ‖ ^ 2) * 0) / -(π ^ 2 * ‖ξ‖ ^ 2)
      refine Eq.trans ?_ (this.trans (by simp))
      --> ⊢ … = ∫ (x : ℝ) in Set.Ioi 0, (|(-2)| * x ^ (-2 - 1)) • rexp (-(π ^ 2 * ‖ξ‖ ^ 2) * x ^ (-2))
      congr 1; ext t; norm_num [zpow_ofNat]; ring_nf) ((i.div_const (π ^ 2)).congr (.of_forall fun _ => by ring))).2
  --> T : ∫ (b : ℝ) in Set.Ioi 0, ∫ (a : Space), pw (⇑f) a * (2 / b ^ 3 * rexp (-(π ^ 2 / b ^ 2 * ‖a‖ ^ 2))) = ∫ (a : Space), pw (⇑f) a * (π ^ 2 * ‖a‖ ^ 2)⁻¹
  have e : CP f f = π * ∫ ξ, pw f ξ * (π ^ 2 * ‖ξ‖ ^ 2)⁻¹ := by
    rw [← T, CP_K, ← integral_const_mul, ← integral_const_mul]
    --> ⊢ ∫ (a : ℝ) in Set.Ioi 0, 2 / √π * KK (a ^ 2) ⇑f ⇑f = ∫ (a : ℝ) in Set.Ioi 0, π * ∫ (a_1 : Space), pw (⇑f) a_1 * (2 / a ^ 3 * rexp (-(π ^ 2 / a ^ 2 * ‖a_1‖ ^ 2)))
    refine setIntegral_congr_fun measurableSet_Ioi fun t (h : 0 < t) => ?_
    --> t : ℝ;  h : 0 < t
    --> ⊢ 2 / √π * KK (t ^ 2) ⇑f ⇑f = π * ∫ (a : Space), pw (⇑f) a * (2 / t ^ 3 * rexp (-(π ^ 2 / t ^ 2 * ‖a‖ ^ 2)))
    rw [KK_F (by positivity) f.integrable]; simp only [← integral_const_mul]; congr 1; ext
    --> x✝ : Space
    --> ⊢ 2 / √π * (√(π / t ^ 2) ^ 3 * (rexp (-(π ^ 2 / t ^ 2 * ‖x✝‖ ^ 2)) * pw (⇑f) x✝)) = π * (pw (⇑f) x✝ * (2 / t ^ 3 * rexp (-(π ^ 2 / t ^ 2 * ‖x✝‖ ^ 2))))
    rw [sqrt_div pi_pos.le, sqrt_sq h.le]; generalize exp _ = e; field_simp; rw [sq_sqrt pi_pos.le]; /-> e : ℝ  ⊢ π * e * pw (⇑f) x✝ = e * pw (⇑f) x✝ * π -/ ring
  have := dual f.integrable v ((i.div_const (2 * π)).add ((mom v 2).const_mul (π / 2))) ((ane 0).mono fun ξ h => by
    --> ξ : Space;  h : 0 < ‖ξ - 0‖
    --> ⊢ ‖FT (⇑f) ξ‖ * ‖FT (⇑v) ξ‖ ≤ ((fun x => pw (⇑f) x / ‖x‖ ^ 2 / (2 * π)) + fun x => π / 2 * (‖x‖ ^ 2 * pw (⇑v) x)) ξ
    rw [sub_zero] at h; simp only [Pi.add_apply, pw]
    --> h : 0 < ‖ξ‖
    --> ⊢ ‖FT (⇑f) ξ‖ * ‖FT (⇑v) ξ‖ ≤ ‖FT (⇑f) ξ‖ ^ 2 / ‖ξ‖ ^ 2 / (2 * π) + π / 2 * (‖ξ‖ ^ 2 * ‖FT (⇑v) ξ‖ ^ 2)
    linear_combination amgm ‖FT f ξ‖ ‖FT v ξ‖ (c := π * ‖ξ‖ ^ 2) (by positivity) / 2)
  --> this : ∫ (x : Space), f x * v x ≤ ∫ (ξ : Space), ((fun x => pw (⇑f) x / ‖x‖ ^ 2 / (2 * π)) + fun x => π / 2 * (‖x‖ ^ 2 * pw (⇑v) x)) ξ
  rw [integral_add' (i.div_const _) ((mom v 2).const_mul _), integral_div, integral_const_mul] at this
  --> this : ∫ (x : Space), f x * v x ≤ (∫ (a : Space), pw (⇑f) a / ‖a‖ ^ 2) / (2 * π) + π / 2 * ∫ (a : Space), ‖a‖ ^ 2 * pw (⇑v) a
  simp only [show ∀ ξ, pw f ξ * (π ^ 2 * ‖ξ‖ ^ 2)⁻¹ = pw f ξ / ‖ξ‖ ^ 2 / π ^ 2 from fun _ => by ring] at e
  --> e : (CP f) f = π * ∫ (ξ : Space), pw (⇑f) ξ / ‖ξ‖ ^ 2 / π ^ 2
  rw [e, integral_div, pl2, sub_le_iff_le_add]; refine this.trans (le_of_eq ?_)
  --> ⊢ (∫ (a : Space), pw (⇑f) a / ‖a‖ ^ 2) / (2 * π) + π / 2 * ∫ (a : Space), ‖a‖ ^ 2 * pw (⇑v) a = π * ((∫ (a : Space), pw (⇑f) a / ‖a‖ ^ 2) / π ^ 2) / 2 + (4 * π ^ 2 * ∫ (ξ : Space), ‖ξ‖ ^ 2 * pw (⇑v) ξ) / (8 * π)
  generalize (∫ ξ, pw f ξ / ‖ξ‖ ^ 2) = a; generalize (∫ ξ, ‖ξ‖ ^ 2 * pw v ξ) = b; field_simp; /-> a b : ℝ  ⊢ (a + π ^ 2 * b) * 8 = a * 8 + 2 * π ^ 2 * b * 4 -/ ring
lemma lineD {F : Space → ℝ} {x v d} (h : DifferentiableAt ℝ F x) (l : HasDerivAt (fun t : ℝ => F (x + t • v)) d 0) : fderiv ℝ F x v = d :=
  (h.hasFDerivAt.hasLineDerivAt v).unique l
lemma sfD (f : SF) (k x) (t : ℝ) : HasDerivAt (fun t : ℝ => f (x + t • ek k)) (Dk k f (x + t • ek k)) t := by
  simpa using! (f.hasFDerivAt (x + t • ek k)).comp_hasDerivAt t (((hasDerivAt_id' t).smul_const (ek k)).const_add x)
lemma hardy (f : SF) (hf : HasCompactSupport f) (R) : ∫ x, ml f f x / ‖x - R‖ ^ 2 ≤ 4 * Tk f := by
  have H (e : ℝ) (he : 0 < e) : ∫ x, ml f f x / (‖x - R‖ ^ 2 + e) ≤ 4 * Tk f := by
    have p (x : Space) : 0 < ‖x - R‖ ^ 2 + e := by positivity
    have G (k : Fin 3) : ∃ g : SF, ⇑g = fun x => f x * ((x k - R k) / (‖x - R‖ ^ 2 + e)) :=
      ⟨hf.mul_right.toSchwartzMap ((f.smooth ⊤).mul (.div (by fun_prop) (((contDiff_id.sub contDiff_const).norm_sq ℝ).add contDiff_const) fun x => (p x).ne')), rfl⟩
    choose g hg using G
    --> g : Fin 3 → SF
    --> hg : ∀ (k : Fin 3), ⇑(g k) = fun x => f x * ((x.ofLp k - R.ofLp k) / (‖x - R‖ ^ 2 + e))
    have D (k x) : Dk k (g k) x = Dk k f x * ((x k - R k) / (‖x - R‖ ^ 2 + e)) + f x * ((‖x - R‖ ^ 2 + e - 2 * (x k - R k) ^ 2) / (‖x - R‖ ^ 2 + e) ^ 2) := by
      apply lineD (g k).differentiableAt
      --> ⊢ HasDerivAt (fun t => (g k) (x + t • ek k)) (… + …) 0
      have l := (hasDerivAt_id' (0:ℝ))
      --> l : HasDerivAt (fun x => x) 1 0
      have := (sfD f k x 0).fun_mul (((l.const_add (x k)).sub_const (R k)).fun_div ((((l.smul_const (ek k)).const_add x).sub_const R).norm_sq.add_const e) (p _).ne')
      --> this : HasDerivAt (fun i => f (x + i • ek k) * ((x.ofLp k + i - R.ofLp k) / (‖x + i • ek k - R‖ ^ 2 + e))) (((Dk k) f) (x + 0 • ek k) * ((x.ofLp k + 0 - R.ofLp k) / (‖x + 0 • ek k - R‖ ^ 2 + e)) + f (x + 0 • ek k) * ((1 * (‖x + 0 • ek k - R‖ ^ 2 + e) - (x.ofLp k + 0 - R.ofLp k) * (2 * inner ℝ (x + 0 • ek k - R) (1 • ek k))) / (‖x + 0 • ek k - R‖ ^ 2 + e) ^ 2)) 0
      convert! this using 1
      --> ⊢ (fun t => (g k) (x + t • ek k)) = fun i => f (x + i • ek k) * ((x.ofLp k + i - R.ofLp k) / (‖x + i • ek k - R‖ ^ 2 + e))
      · ext t; /-> t : ℝ  ⊢ (g k) (x + t • ek k) = f (x + t • ek k) * ((x.ofLp k + t - R.ofLp k) / (‖x + t • ek k - R‖ ^ 2 + e)) -/ simp [hg, ek]
      --> ⊢ … + … = ((Dk k) f) (x + 0 • ek k) * ((x.ofLp k + 0 - R.ofLp k) / (‖x + 0 • ek k - R‖ ^ 2 + e)) + f (x + 0 • ek k) * ((1 * (‖x + 0 • ek k - R‖ ^ 2 + e) - (x.ofLp k + 0 - R.ofLp k) * (2 * inner ℝ (x + 0 • ek k - R) (1 • ek k))) / (‖x + 0 • ek k - R‖ ^ 2 + e) ^ 2)
      · simp [ek, EuclideanSpace.inner_single_right]; left; /-> ⊢ … / (‖x - R‖ ^ 2 + e) ^ 2 = (‖x - R‖ ^ 2 + e - (x.ofLp k - R.ofLp k) * (2 * (x.ofLp k - R.ofLp k))) / (‖x - R‖ ^ 2 + e) ^ 2 -/ ring
    have := integral_mono_of_nonneg (μ := volume) (f := fun x => ml f f x / (‖x - R‖ ^ 2 + e)) (.of_forall fun x => by simp [← sq]; /-> x : Space  ⊢ 0 ≤ f x ^ 2 / (‖x - R‖ ^ 2 + e) -/ positivity)
      (∑ k, ((4:ℝ) • ml (Dk k f) (Dk k f) + (2:ℝ) • (ml f (Dk k (g k)) + ml (Dk k f) (g k)))).integrable (.of_forall fun x => by
        --> x : Space
        --> ⊢ (fun x => ((ml f) f) x / (‖x - R‖ ^ 2 + e)) x ≤ (∑ k, (4 • (ml ((Dk k) f)) ((Dk k) f) + 2 • ((ml f) ((Dk k) (g k)) + (ml ((Dk k) f)) (g k)))) x
        simp only [sf_sum, add_apply, smul_apply, ml_apply, D, hg, smul_eq_mul]
        --> ⊢ f x * f x / (‖x - R‖ ^ 2 + e) ≤ ∑ x_1, (4 * (((Dk x_1) f) x * ((Dk x_1) f) x) + 2 * (f x * (((Dk x_1) f) x * ((x.ofLp x_1 - R.ofLp x_1) / (‖x - R‖ ^ 2 + e)) + f x * ((‖x - R‖ ^ 2 + e - 2 * (x.ofLp x_1 - R.ofLp x_1) ^ 2) / (‖x - R‖ ^ 2 + e) ^ 2)) + ((Dk x_1) f) x * (f x * ((x.ofLp x_1 - R.ofLp x_1) / (‖x - R‖ ^ 2 + e)))))
        have n := nsq (x - R); simp only [PiLp.sub_apply] at n
        --> n : ‖x - R‖ ^ 2 = (x.ofLp 0 - R.ofLp 0) ^ 2 + (x.ofLp 1 - R.ofLp 1) ^ 2 + (x.ofLp 2 - R.ofLp 2) ^ 2
        have s : 0 ≤ (∑ k, (2 * Dk k f x + f x * ((x k - R k) / (‖x - R‖ ^ 2 + e))) ^ 2) + 5 * e * f x ^ 2 / (‖x - R‖ ^ 2 + e) ^ 2 := by positivity
        refine sub_nonneg.1 (s.trans_eq ?_)
        --> ⊢ ∑ k, (2 * ((Dk k) f) x + f x * ((x.ofLp k - R.ofLp k) / (‖x - R‖ ^ 2 + e))) ^ 2 + 5 * e * f x ^ 2 / (‖x - R‖ ^ 2 + e) ^ 2 = … - f x * f x / (‖x - R‖ ^ 2 + e)
        have := p x
        --> this : 0 < ‖x - R‖ ^ 2 + e
        simp only [Fin.sum_univ_three]; field_simp; rw [n]; ring)
    --> this : ∫ (a : Space), ((ml f) f) a / (‖a - R‖ ^ 2 + e) ≤ ∫ (a : Space), (∑ k, (4 • (ml ((Dk k) f)) ((Dk k) f) + 2 • ((ml f) ((Dk k) (g k)) + (ml ((Dk k) f)) (g k)))) a
    rw [← IN_eq] at this
    --> this : ∫ (a : Space), ((ml f) f) a / (‖a - R‖ ^ 2 + e) ≤ IN (∑ k, (4 • (ml ((Dk k) f)) ((Dk k) f) + 2 • ((ml f) ((Dk k) (g k)) + (ml ((Dk k) f)) (g k))))
    simpa only [map_sum, map_add, map_smul, IN_ml, ibp _ f, neg_add_cancel, smul_eq_mul, mul_zero, add_zero, Tk, mul_sum] using this
  refine le_of_tendsto (x := 𝓝[>] (0:ℝ)) (tendsto_integral_filter_of_dominated_convergence _
    (.of_forall fun e => Measurable.aestronglyMeasurable (by fun_prop)) ?_ (ci2 (ml f f) R) ?_) (eventually_nhdsWithin_of_forall H)
  --> ⊢ ∀ᶠ (n : ℝ) in 𝓝[>] 0, ∀ᵐ (a : Space), ‖((ml f) f) a / (‖a - R‖ ^ 2 + n)‖ ≤ ((ml f) f) a / ‖a - R‖ ^ 2
  · refine eventually_nhdsWithin_of_forall fun e (he : 0 < e) => (ane R).mono fun x h => ?_
    --> e : ℝ;  he : 0 < e;  x : Space;  h : 0 < ‖x - R‖
    --> ⊢ ‖((ml f) f) x / (‖x - R‖ ^ 2 + e)‖ ≤ ((ml f) f) x / ‖x - R‖ ^ 2
    rw [ml_apply, ← sq, norm_of_nonneg (by positivity)]; gcongr; /-> ⊢ ‖x - R‖ ^ 2 ≤ ‖x - R‖ ^ 2 + e -/ linarith
  --> ⊢ ∀ᵐ (a : Space), Tendsto (fun n => ((ml f) f) a / (‖a - R‖ ^ 2 + n)) (𝓝[>] 0) (𝓝 (((ml f) f) a / ‖a - R‖ ^ 2))
  · refine (ane R).mono fun x h => tendsto_const_nhds.div ?_ (by positivity)
    --> x : Space;  h : 0 < ‖x - R‖  ⊢ Tendsto (HAdd.hAdd (‖x - R‖ ^ 2)) (𝓝[>] 0) (𝓝 (‖x - R‖ ^ 2))
    exact ((continuous_const.add continuous_id).tendsto' _ _ (by simp)).mono_left nhdsWithin_le_nhds
lemma quart (a b : ℝ) (ha : 0 ≤ a) (hb : 0 ≤ b) : ∫ u in Set.Ioi (0:ℝ), (a + b * u ^ 2) / (1 + u ^ 4) ^ 2 = (3 * a + b) * π * √2 / 16 := by
  have r2 : √2 ^ 2 = 2 := by simp
  generalize hr : √2 = r at *
  --> r : ℝ;  hr : √2 = r;  r2 : r ^ 2 = 2
  --> ⊢ ∫ (u : ℝ) in Set.Ioi 0, (a + b * u ^ 2) / (1 + u ^ 4) ^ 2 = (3 * a + b) * π * r / 16
  have r0 : 0 < r := by rw [← hr]; /-> ⊢ 0 < √2 -/ positivity
  have A (u : ℝ) : HasDerivAt (fun u => arctan (r * u + 1) + arctan (r * u - 1)) (r * (1 + u ^ 2) / (1 + u ^ 4)) u := by
    have l := (hasDerivAt_id' u).const_mul r
    --> l : HasDerivAt (fun y => r * y) (r * 1) u
    refine ((l.add_const 1).arctan.add (l.sub_const 1).arctan).congr_deriv ?_
    --> ⊢ 1 / (1 + (r * u + 1) ^ 2) * (r * 1) + 1 / (1 + (r * u - 1) ^ 2) * (r * 1) = r * (1 + u ^ 2) / (1 + u ^ 4)
    field_simp; /-> ⊢ (1 + (r * u - 1) ^ 2 + (1 + (r * u + 1) ^ 2)) * (1 + u ^ 4) = (1 + (r * u + 1) ^ 2) * (1 + (r * u - 1) ^ 2) * (1 + u ^ 2) -/ grind
  let L (u : ℝ) := log ((u * u + r * u + 1) / (u * u - r * u + 1))
  have p (u : ℝ) : 0 < u * u + r * u + 1 := by nlinarith [sq_nonneg (2 * u + r)]
  have q (u : ℝ) : 0 < u * u - r * u + 1 := by nlinarith [p (-u)]
  have B (u : ℝ) : HasDerivAt L (2 * r * (1 - u ^ 2) / (1 + u ^ 4)) u := by
    have i := hasDerivAt_id' u
    --> i : HasDerivAt (fun x => x) 1 u
    refine (((((i.fun_mul i).fun_add (i.const_mul r)).add_const 1).fun_div (((i.fun_mul i).fun_sub (i.const_mul r)).add_const 1) (q u).ne').log (div_pos (p u) (q u)).ne').congr_deriv ?_
    --> ⊢ ((1 * u + u * 1 + r * 1) * (u * u - r * u + 1) - (u * u + r * u + 1) * (1 * u + u * 1 - r * 1)) / (u * u - r * u + 1) ^ 2 / ((u * u + r * u + 1) / (u * u - r * u + 1)) = 2 * r * (1 - u ^ 2) / (1 + u ^ 4)
    have := p u; have := q u
    --> this✝ : 0 < u * u + r * u + 1;  this : 0 < u * u - r * u + 1
    rw [div_div_div_eq, div_eq_div_iff (by positivity) (by positivity)]; /-> ⊢ … * (u * u - r * u + 1) * (1 + u ^ 4) = 2 * r * (1 - u ^ 2) * ((u * u - r * u + 1) ^ 2 * (u * u + r * u + 1)) -/ grind
  have C (a b u : ℝ) := ((((hasDerivAt_id' u).const_mul a).fun_add ((hasDerivAt_pow 3 u).const_mul b)).fun_div ((hasDerivAt_pow 4 u).const_add 1) (by positivity))
  --> C : ∀ (a b u : ℝ), HasDerivAt (fun y => (a * y + b * y ^ 3) / (1 + y ^ 4)) (((a * 1 + b * (↑3 * u ^ (3 - 1))) * (1 + u ^ 4) - (a * u + b * u ^ 3) * (↑4 * u ^ (4 - 1))) / (1 + u ^ 4) ^ 2) u
  rw [integral_Ioi_of_hasDerivAt_of_nonneg' (fun u _ => ((((A u).const_mul ((3 * a + b) * r / 16)).fun_add (((B u).const_mul ((3 * a - b) * r / 32)).fun_add ((C a b u).div_const 4))).congr_deriv ?_))
    (fun u _ => by positivity) (l := (3 * a + b) * r / 16 * (π / 2 + π / 2) + 0)]
  --> ⊢ (3 * a + b) * r / 16 * (π / 2 + π / 2) + 0 - ((3 * a + b) * r / 16 * (arctan (r * 0 + 1) + arctan (r * 0 - 1)) + ((3 * a - b) * r / 32 * L 0 + (a * 0 + b * 0 ^ 3) / (1 + 0 ^ 4) / 4)) = (3 * a + b) * π * r / 16
  · simp [L]; /-> ⊢ (3 * a + b) * r / 16 * π = (3 * a + b) * π * r / 16 -/ ring
  --> ⊢ Tendsto (fun i => (3 * a + b) * r / 16 * (arctan (r * i + 1) + arctan (r * i - 1)) + ((3 * a - b) * r / 32 * L i + (a * i + b * i ^ 3) / (1 + i ^ 4) / 4)) atTop (𝓝 ((3 * a + b) * r / 16 * (π / 2 + π / 2) + 0))
  · have t := tendsto_arctan_atTop.mono_right nhdsWithin_le_nhds
    --> t : Tendsto arctan atTop (𝓝 (π / 2))
    have l := tendsto_id.const_mul_atTop r0
    --> l : Tendsto (fun x => r * id x) atTop atTop
    refine (((t.comp (tendsto_atTop_add_const_right _ 1 l)).add (t.comp (tendsto_atTop_add_const_right _ (-1) l))).const_mul _).add ?_
    --> ⊢ Tendsto (fun i => (3 * a - b) * r / 32 * L i + (a * i + b * i ^ 3) / (1 + i ^ 4) / 4) atTop (𝓝 0)
    have := (((B 0).const_mul ((3 * a - b) * r / 32)).fun_add ((C b a 0).div_const 4)).continuousAt.tendsto.comp tendsto_inv_atTop_zero
    --> this : Tendsto ((fun i => (3 * a - b) * r / 32 * L i + (b * i + a * i ^ 3) / (1 + i ^ 4) / 4) ∘ fun r => r⁻¹) atTop (𝓝 ((3 * a - b) * r / 32 * L 0 + (b * 0 + a * 0 ^ 3) / (1 + 0 ^ 4) / 4))
    convert this.congr' ((eventually_gt_atTop 0).mono fun u h => ?_)
    --> ⊢ 0 = (3 * a - b) * r / 32 * L 0 + (b * 0 + a * 0 ^ 3) / (1 + 0 ^ 4) / 4
    · simp [L]
    --> u : ℝ;  h : 0 < u
    --> ⊢ ((fun i => (3 * a - b) * r / 32 * L i + (b * i + a * i ^ 3) / (1 + i ^ 4) / 4) ∘ fun r => r⁻¹) u = (3 * a - b) * r / 32 * L u + (a * u + b * u ^ 3) / (1 + u ^ 4) / 4
    simp only [Function.comp, L]; congr 2
    --> ⊢ log ((u⁻¹ * u⁻¹ + r * u⁻¹ + 1) / (u⁻¹ * u⁻¹ - r * u⁻¹ + 1)) = log ((u * u + r * u + 1) / (u * u - r * u + 1))
    · congr 1; rw [div_eq_div_iff (q _).ne' (q _).ne']; field_simp; /-> ⊢ (1 + u * r + u ^ 2) * (u * (u - r) + 1) = (u * (u + r) + 1) * (1 - u * r + u ^ 2) -/ ring
    --> ⊢ (b * u⁻¹ + a * u⁻¹ ^ 3) / (1 + u⁻¹ ^ 4) = (a * u + b * u ^ 3) / (1 + u ^ 4)
    · field_simp; /-> ⊢ (b * u ^ 2 + a) * (1 + u ^ 4) = (u ^ 4 + 1) * (a + b * u ^ 2) -/ ring
  --> u : ℝ;  x✝ : u ∈ Set.Ici 0
  --> ⊢ (3 * a + b) * r / 16 * (r * (1 + u ^ 2) / (1 + u ^ 4)) + ((3 * a - b) * r / 32 * (2 * r * (1 - u ^ 2) / (1 + u ^ 4)) + ((a * 1 + b * (↑3 * u ^ (3 - 1))) * (1 + u ^ 4) - (a * u + b * u ^ 3) * (↑4 * u ^ (4 - 1))) / (1 + u ^ 4) ^ 2 / 4) = (a + b * u ^ 2) / (1 + u ^ 4) ^ 2
  · field_simp; /-> ⊢ (3 * a + b) * r ^ 2 * (1 + u ^ 2) * (1 + u ^ 4) * 32 * 4 + 16 * (r ^ 2 * (1 + u ^ 4) * (3 * a - b) * 2 * (1 - u ^ 2) * 4 + 32 * ((1 + u ^ 4) * (a + b * ↑3 * u ^ (3 - 1)) - u * (a + b * u ^ 2) * ↑4 * u ^ (4 - 1))) = 16 * 32 * (a + b * u ^ 2) * 4 -/ grind
def lp4 (s : ℝ) (ξ : Space) := 1 / (1 + (s⁻¹ * ‖ξ‖) ^ 4)
@[fun_prop] lemma lp4c (s) : Continuous (lp4 s) := continuous_const.div (by fun_prop) fun _ => by positivity
lemma lp4b (s ξ) : ‖lp4 s ξ‖ ≤ 1 ∧ ‖1 - lp4 s ξ‖ ≤ 1 := by
  have : 0 ≤ lp4 s ξ := by unfold lp4; /-> ⊢ 0 ≤ 1 / (1 + (s⁻¹ * ‖ξ‖) ^ 4) -/ positivity
  have : lp4 s ξ ≤ 1 := div_le_self (by simp) (le_add_of_nonneg_right (by positivity))
  constructor <;> apply abs_le.2 <;> constructor <;> linarith
lemma r2le : √2 ≤ 1.41422 := sqrt_le_iff.2 (by norm_num)
lemma lp4i {s} (h : 0 < s) : Integrable (fun ξ => lp4 s ξ ^ 2) ∧ ∫ ξ, lp4 s ξ ^ 2 ≤ (1.5168 * s) ^ 3 := by
  have a := integral_comp_mul_left_Ioi (fun u => (0 + s ^ 2 * u ^ 2) / (1 + u ^ 4) ^ 2) 0 (inv_pos.2 h)
  --> a : ∫ (x : ℝ) in Set.Ioi 0, (0 + s ^ 2 * (s⁻¹ * x) ^ 2) / (1 + (s⁻¹ * x) ^ 4) ^ 2 = s⁻¹⁻¹ • ∫ (x : ℝ) in Set.Ioi (s⁻¹ * 0), (0 + s ^ 2 * x ^ 2) / (1 + x ^ 4) ^ 2
  rw [mul_zero, quart _ _ le_rfl (sq_nonneg _)] at a
  --> a : … = s⁻¹⁻¹ • ((3 * 0 + s ^ 2) * π * √2 / 16)
  have : ∫ ξ, lp4 s ξ ^ 2 = π ^ 2 * √2 / 4 * s ^ 3 := by
    refine (integral_fun_norm_addHaar volume (fun r => (1 / (1 + (s⁻¹ * r) ^ 4)) ^ 2)).trans ?_
    --> ⊢ Module.finrank ℝ Space • volume.real (Metric.ball 0 1) • ∫ (y : ℝ) in Set.Ioi 0, y ^ (Module.finrank ℝ Space - 1) • (1 / (1 + (s⁻¹ * y) ^ 4)) ^ 2 = π ^ 2 * √2 / 4 * s ^ 3
    rw [(integral_congr_ae (.of_forall fun r => ?_)).trans a]
    --> ⊢ Module.finrank ℝ Space • volume.real (Metric.ball 0 1) • s⁻¹⁻¹ • ((3 * 0 + s ^ 2) * π * √2 / 16) = π ^ 2 * √2 / 4 * s ^ 3
    · simp [Measure.real, ENNReal.toReal_ofReal (show 0 ≤ π * 4 / 3 by positivity)]; /-> ⊢ 3 * (π * 4 / 3 * (s * (s ^ 2 * π * √2 / 16))) = π ^ 2 * √2 / 4 * s ^ 3 -/ ring
    --> r : ℝ
    --> ⊢ r ^ (Module.finrank ℝ Space - 1) • (1 / (1 + (s⁻¹ * r) ^ 4)) ^ 2 = (0 + s ^ 2 * (s⁻¹ * r) ^ 2) / (1 + (s⁻¹ * r) ^ 4) ^ 2
    · simp; /-> ⊢ r ^ 2 * ((1 + (s⁻¹ * r) ^ 4) ^ 2)⁻¹ = s ^ 2 * (s⁻¹ * r) ^ 2 / (1 + (s⁻¹ * r) ^ 4) ^ 2 -/ field_simp
  refine ⟨(iof this (by positivity)).1, ?_⟩
  --> ⊢ ∫ (ξ : Space), lp4 s ξ ^ 2 ≤ (1.5168 * s) ^ 3
  rw [this, mul_pow]; gcongr; grw [r2le, pi_lt_d4]; /-> ⊢ 3.1416 ^ 2 * 1.41422 / 4 ≤ 1.5168 ^ 3 -/ norm_num
lemma mink {ι} [Fintype ι] (a b : ι → ℝ) : ∑ i, (a i + b i) ^ 2 ≤ (√(∑ i, a i ^ 2) + √(∑ i, b i ^ 2)) ^ 2 := by
  simp only [add_sq, sum_add_distrib, mul_assoc, ← mul_sum]
  --> ⊢ ∑ x, a x ^ 2 + 2 * ∑ i, a i * b i + ∑ x, b x ^ 2 ≤ √(∑ i, a i ^ 2) ^ 2 + 2 * (√(∑ i, a i ^ 2) * √(∑ i, b i ^ 2)) + √(∑ i, b i ^ 2) ^ 2
  rw [sq_sqrt (by positivity), sq_sqrt (by positivity)]; /-> ⊢ … ≤ ∑ i, a i ^ 2 + … + ∑ i, b i ^ 2 -/ linarith [Real.sum_mul_le_sqrt_mul_sqrt univ a b]
def Bes {n} (χ : Fin n → SF) := ∀ c : Fin n → ℝ, ip (∑ j, c j • χ j) (∑ j, c j • χ j) ≤ ∑ j, c j ^ 2
lemma level {n} {χ : Fin n → SF} (B : Bes χ) {s} (hs : 0 < s) :
    ∫ x, max (√(∑ j, χ j x ^ 2) - √(1.5168 * s) ^ 3) 0 ^ 2 ≤ ∑ j, ∫ ξ, pw (χ j) ξ * (1 - lp4 s ξ) ^ 2 := by
  have fi (f : SF) : Integrable fun ξ => FT f (-ξ) := (𝓕 (cx f)).integrable.comp_neg
  have li (f : SF) : Integrable fun ξ => lp4 s ξ • FT f (-ξ) := (fi f).bdd_smul 1 (lp4c s).aestronglyMeasurable (.of_forall fun ξ => (lp4b s ξ).1)
  have hi (f : SF) : Integrable fun ξ => (1 - lp4 s ξ) • FT f (-ξ) := by simpa only [sub_smul, one_smul] using! (fi f).sub (li f)
  have hn (f : SF) (ξ) : ‖(1 - lp4 s ξ) • FT f (-ξ)‖ ^ 2 = pw f ξ * (1 - lp4 s ξ) ^ 2 := by
    rw [norm_smul]; /-> ⊢ (‖1 - lp4 s ξ‖ * ‖FT (⇑f) (-ξ)‖) ^ 2 = pw (⇑f) ξ * (1 - lp4 s ξ) ^ 2 -/ simp [FT_neg, pw, mul_pow, mul_comm]
  have P (f : SF) := planch (hi f) (by
    --> f : SF  ⊢ Integrable (fun x => ‖(1 - lp4 s x) • FT (⇑f) (-x)‖ ^ 2) volume
    simp only [hn]; /-> ⊢ Integrable (fun x => pw (⇑f) x * (1 - lp4 s x) ^ 2) volume -/ exact (mom0 f).mul_bdd (c := 1) (by fun_prop) (.of_forall fun ξ => by rw [norm_pow]; /-> ξ : Space  ⊢ ‖1 - lp4 s ξ‖ ^ 2 ≤ 1 -/ exact pow_le_one₀ (norm_nonneg _) (lp4b s ξ).2))
  --> P : ∀ (f : SF), Integrable (fun x => ‖𝓕 (fun ξ => (1 - lp4 s ξ) • FT (⇑f) (-ξ)) x‖ ^ 2) volume ∧ ∫ (x : Space), ‖𝓕 (fun ξ => (1 - lp4 s ξ) • FT (⇑f) (-ξ)) x‖ ^ 2 = ∫ (x : Space), ‖(1 - lp4 s x) • FT (⇑f) (-x)‖ ^ 2
  simp only [← hn, ← (P _).2]
  --> ⊢ … ≤ ∑ x, ∫ (x_1 : Space), ‖𝓕 (fun ξ => (1 - lp4 s ξ) • FT (⇑(χ x)) (-ξ)) x_1‖ ^ 2
  rw [← integral_finset_sum _ fun _ _ => (P _).1]
  --> ⊢ … ≤ ∫ (a : Space), ∑ i, ‖𝓕 (fun ξ => (1 - lp4 s ξ) • FT (⇑(χ i)) (-ξ)) a‖ ^ 2
  refine integral_mono_of_nonneg (.of_forall fun _ => sq_nonneg _) (integrable_finset_sum _ fun _ _ => (P _).1) (.of_forall fun x => ?_)
  --> x : Space  ⊢ (fun x => …) x ≤ (fun a => …) x
  have ad {f g : Space → ℂ} (a : Integrable f) (b : Integrable g) : 𝓕 (fun ξ => f ξ + g ξ) x = 𝓕 f x + 𝓕 g x :=
    congrFun (VectorFourier.fourierIntegral_add (L := innerₗ Space) continuous_fourierChar continuous_inner a b) x
  let L : SF →ₗ[ℝ] ℂ := ⟨⟨fun f => 𝓕 (fun ξ => lp4 s ξ • FT f (-ξ)) x, fun f g => by rw [← ad (li f) (li g)]; simp only [FT_eq]; simp⟩, fun c f => by
    --> c : ℝ;  f : SF
    --> ⊢ { toFun := fun f => 𝓕 (fun ξ => lp4 s ξ • FT (⇑f) (-ξ)) x, map_add' := ⋯ }.toFun (c • f) = (RingHom.id ℝ) c • { toFun := fun f => 𝓕 (fun ξ => lp4 s ξ • FT (⇑f) (-ξ)) x, map_add' := ⋯ }.toFun f
    simp only [fourier_eq', RingHom.id_apply, ← integral_smul, FT_eq]; congr 1; ext; simp; /-> ⊢ Complex.exp (-(2 * ↑π * ↑(inner ℝ x✝ x) * Complex.I)) * (↑(lp4 s x✝) * (↑c * (𝓕 (cx f)) (-x✝))) = ↑c * (Complex.exp (-(2 * ↑π * ↑(inner ℝ x✝ x) * Complex.I)) * (↑(lp4 s x✝) * (𝓕 (cx f)) (-x✝))) -/ ring⟩
  have lb (f : SF) : (L f).re ≤ ((1.5168 * s) ^ 3 + ip f f) / 2 := by
    refine (Complex.re_le_norm _).trans ((VectorFourier.norm_fourierIntegral_le_integral_norm _ _ _ _ _).trans ?_)
    --> ⊢ ∫ (v : Space), ‖lp4 s v • FT (⇑f) (-v)‖ ≤ ((1.5168 * s) ^ 3 + (ip f) f) / 2
    grw [← (lp4i hs).2, ← pl0, ← integral_add (lp4i hs).1 (mom0 f), ← integral_div]
    --> ⊢ ∫ (v : Space), ‖lp4 s v • FT (⇑f) (-v)‖ ≤ ∫ (a : Space), (lp4 s a ^ 2 + pw (⇑f) a) / 2
    refine integral_mono (li f).norm (((lp4i hs).1.add (mom0 f)).div_const 2) fun ξ => ?_
    --> ξ : Space  ⊢ ‖lp4 s ξ • FT (⇑f) (-ξ)‖ ≤ (lp4 s ξ ^ 2 + pw (⇑f) ξ) / 2
    simp [FT_neg, pw]; /-> ⊢ |lp4 s ξ| * ‖FT (⇑f) ξ‖ ≤ (lp4 s ξ ^ 2 + ‖FT (⇑f) ξ‖ ^ 2) / 2 -/ nlinarith [sq_nonneg (|lp4 s ξ| - ‖FT f ξ‖), sq_abs (lp4 s ξ)]
  have l2 : ∑ j, (L (χ j)).re ^ 2 ≤ (√(1.5168 * s) ^ 3) ^ 2 := by
    have := lb (∑ j, (L (χ j)).re • χ j)
    --> this : (L (∑ j, (L (χ j)).re • χ j)).re ≤ ((1.5168 * s) ^ 3 + (ip (∑ j, (L (χ j)).re • χ j)) (∑ j, (L (χ j)).re • χ j)) / 2
    grw [B _] at this
    --> this : (L (∑ j, (L (χ j)).re • χ j)).re ≤ ((1.5168 * s) ^ 3 + ∑ j, (L (χ j)).re ^ 2) / 2
    simp only [map_sum, map_smul, Complex.re_sum, Complex.smul_re, smul_eq_mul, ← sq] at this
    --> this : ∑ x, (L (χ x)).re ^ 2 ≤ ((1.5168 * s) ^ 3 + ∑ x, (L (χ x)).re ^ 2) / 2
    rw [pow_right_comm, sq_sqrt (by positivity)]; /-> ⊢ ∑ j, (L (χ j)).re ^ 2 ≤ (1.5168 * s) ^ 3 -/ linarith
  let H (j) := 𝓕 (fun ξ => (1 - lp4 s ξ) • FT (χ j) (-ξ)) x
  have e (j) : χ j x = (L (χ j)).re + (H j).re := by
    rw [← Complex.add_re]; erw [← ad (li _) (hi _)]
    --> ⊢ (χ j) x = (𝓕 (fun ξ => lp4 s ξ • FT (⇑(χ j)) (-ξ) + (1 - lp4 s ξ) • FT (⇑(χ j)) (-ξ)) x).re
    simp only [← add_smul, add_sub_cancel, one_smul, FT_eq, Finv]; /-> ⊢ (χ j) x = ((cx (χ j)) x).re -/ rfl
  have m := (sqrt_le_left (by positivity)).2 (mink (fun j => (L (χ j)).re) fun j => (H j).re)
  --> m : √(∑ i, ((L (χ i)).re + (H i).re) ^ 2) ≤ √(∑ i, (L (χ i)).re ^ 2) + √(∑ i, (H i).re ^ 2)
  simp only [← e] at m
  --> m : √(∑ x_1, (χ x_1) x ^ 2) ≤ √(∑ i, (L (χ i)).re ^ 2) + √(∑ i, (H i).re ^ 2)
  have := (sqrt_le_left (by positivity)).2 l2
  --> this : √(∑ j, (L (χ j)).re ^ 2) ≤ √(1.5168 * s) ^ 3
  calc _ ≤ √(∑ j, (H j).re ^ 2) ^ 2 := pow_le_pow_left₀ (le_max_right _ _) (max_le (by linarith) (sqrt_nonneg _)) 2
    _ ≤ ∑ j, ‖H j‖ ^ 2 := by
      rw [sq_sqrt (by positivity)]; /-> ⊢ ∑ j, (H j).re ^ 2 ≤ ∑ j, ‖H j‖ ^ 2 -/ exact sum_le_sum fun j _ => sq_le_sq.2 (by simpa using Complex.abs_re_le_norm _)
lemma cake {y : ℝ} (h : 0 ≤ y) : IntegrableOn (fun s => max (√y - √(1.5168 * s) ^ 3) 0 ^ 2) (Set.Ioi 0) ∧
    ∫ s in Set.Ioi 0, max (√y - √(1.5168 * s) ^ 3) 0 ^ 2 = 0.45 / 1.5168 * y ^ (4 / 3 : ℝ) := by
  rcases h.eq_or_lt with rfl | h
  --> h : 0 ≤ 0
  --> ⊢ IntegrableOn (fun s => max (√0 - √(1.5168 * s) ^ 3) 0 ^ 2) (Set.Ioi 0) volume ∧ ∫ (s : ℝ) in Set.Ioi 0, max (√0 - √(1.5168 * s) ^ 3) 0 ^ 2 = 0.45 / 1.5168 * 0 ^ (4 / 3)
  · have (s : ℝ) : max (√0 - √(1.5168 * s) ^ 3) 0 = 0 := max_eq_right (by rw [sqrt_zero, sub_nonpos]; /-> s : ℝ  ⊢ 0 ≤ √(1.5168 * s) ^ 3 -/ positivity)
    simp only [this]; /-> ⊢ IntegrableOn (fun s => 0 ^ 2) (Set.Ioi 0) volume ∧ ∫ (s : ℝ) in Set.Ioi 0, 0 ^ 2 = 0.45 / 1.5168 * 0 ^ (4 / 3) -/ simp
  --> h : 0 < y
  refine iof ?_ (by positivity)
  --> ⊢ ∫ (x : ℝ) in Set.Ioi 0, max (√y - √(1.5168 * x) ^ 3) 0 ^ 2 = 0.45 / 1.5168 * y ^ (4 / 3)
  obtain ⟨w, w0, e1, e2⟩ : ∃ w : ℝ, 0 < w ∧ √y = w ^ 3 ∧ y ^ (4 / 3 : ℝ) = w ^ 8 :=
    ⟨y ^ (1 / 6 : ℝ), by positivity, by simp only [← rpow_natCast, ← rpow_mul h.le, sqrt_eq_rpow]; /-> ⊢ y ^ (1 / 2) = y ^ (1 / 6 * ↑3) ∧ y ^ (4 / 3) = y ^ (1 / 6 * ↑8) -/ norm_num⟩
  rw [e1, e2, integral_comp_mul_left_Ioi (fun s => max (w ^ 3 - √s ^ 3) 0 ^ 2) 0 (by norm_num), mul_zero,
    ← integral_comp_rpow_Ioi _ two_ne_zero, setIntegral_eq_of_subset_of_forall_diff_eq_zero (s := Set.Ioc 0 w) measurableSet_Ioi Set.Ioc_subset_Ioi_self,
    setIntegral_congr_fun (g := fun x => 2 * w ^ 6 * x ^ 1 - 4 * w ^ 3 * x ^ 4 + 2 * x ^ 7) measurableSet_Ioc, ← intervalIntegral.integral_of_le w0.le]
  --> ⊢ 1.5168⁻¹ • ∫ (x : ℝ) in 0..w, 2 * w ^ 6 * x ^ 1 - 4 * w ^ 3 * x ^ 4 + 2 * x ^ 7 = 0.45 / 1.5168 * w ^ 8
  · rw [intervalIntegral.integral_add, intervalIntegral.integral_sub]
    --> ⊢ 1.5168⁻¹ • (((∫ (x : ℝ) in 0..w, 2 * w ^ 6 * x ^ 1) - ∫ (x : ℝ) in 0..w, 4 * w ^ 3 * x ^ 4) + ∫ (x : ℝ) in 0..w, 2 * x ^ 7) = 0.45 / 1.5168 * w ^ 8
    · simp only [intervalIntegral.integral_const_mul, integral_pow]; norm_num; /-> ⊢ 625 / 948 * (2 * w ^ 6 * (w ^ 2 / 2) - 4 * w ^ 3 * (w ^ 5 / 5) + 2 * (w ^ 8 / 8)) = 375 / 1264 * w ^ 8 -/ ring
    --> ⊢ IntervalIntegrable (fun x => 2 * w ^ 6 * x ^ 1) volume 0 w
    all_goals exact Continuous.intervalIntegrable (by fun_prop) _ _
  --> ⊢ Set.EqOn (fun x => (|2| * x ^ (2 - 1)) • max (w ^ 3 - √(x ^ 2) ^ 3) 0 ^ 2) (fun x => 2 * w ^ 6 * x ^ 1 - 4 * w ^ 3 * x ^ 4 + 2 * x ^ 7) (Set.Ioc 0 w)
  · intro x h; norm_num [sqrt_sq h.1.le, pow_le_pow_left₀ h.1.le h.2]; /-> x : ℝ;  h : x ∈ Set.Ioc 0 w  ⊢ 2 * x * (w ^ 3 - x ^ 3) ^ 2 = 2 * w ^ 6 * x - 4 * w ^ 3 * x ^ 4 + 2 * x ^ 7 -/ ring
  --> ⊢ ∀ x ∈ Set.Ioi 0 \ Set.Ioc 0 w, (|2| * x ^ (2 - 1)) • max (w ^ 3 - √(x ^ 2) ^ 3) 0 ^ 2 = 0
  · rintro x ⟨a : 0 < x, b⟩
    --> x : ℝ;  a : 0 < x;  b : x ∉ Set.Ioc 0 w
    have : w ≤ x := by grind
    simp [sqrt_sq a.le, pow_le_pow_left₀ w0.le this]
lemma i43 (f : SF) (h : ∀ x, 0 ≤ f x) : Integrable fun x => f x ^ (4 / 3 : ℝ) := by
  simpa [abs_of_nonneg (h _), ENNReal.toReal_div] using (f.memLp (4 / 3) volume).integrable_norm_rpow (by simp) (by finiteness)
def den {n} (χ : Fin n → SF) : SF := ∑ j, ml (χ j) (χ j)
lemma den_apply {n} (χ : Fin n → SF) (x) : den χ x = ∑ j, χ j x ^ 2 := by simp [den, sq]
lemma den_nn {n} (χ : Fin n → SF) (x) : 0 ≤ den χ x := by rw [den_apply]; /-> ⊢ 0 ≤ ∑ j, (χ j) x ^ 2 -/ positivity
def Pk (f : SF) := ∫ ξ, ‖ξ‖ * pw f ξ
lemma Pk_nn (f) : 0 ≤ Pk f := integral_nonneg fun _ => mul_nonneg (norm_nonneg _) (pw_nn _ _)
lemma daub {n} {χ : Fin n → SF} (B : Bes χ) : ∫ x, den χ x ^ (4 / 3 : ℝ) ≤ 2.808 * ∑ j, Pk (χ j) := by
  have a := ton (μ := volume) (ν := volume.restrict (Set.Ioi 0)) (fun x s => max (√(den χ x) - √(1.5168 * s) ^ 3) 0 ^ 2) (fun _ => 1) _
    (Measurable.aestronglyMeasurable (by fun_prop)) (.of_forall fun x => ⟨.of_forall fun _ => sq_nonneg _, cake (den_nn χ x)⟩) (((i43 _ (den_nn χ)).const_mul _).const_mul _)
  --> a : Integrable (fun b => ∫ (a : Space), 1 * max (√((den χ) a) - √(1.5168 * b) ^ 3) 0 ^ 2) (volume.restrict (Set.Ioi 0)) ∧ ∫ (b : ℝ) in Set.Ioi 0, ∫ (a : Space), 1 * max (√((den χ) a) - √(1.5168 * b) ^ 3) 0 ^ 2 = ∫ (a : Space), 1 * (0.45 / 1.5168 * (den χ) a ^ (4 / 3))
  have b (f : SF) := ton (μ := volume) (ν := volume.restrict (Set.Ioi 0)) (fun ξ s => (1 - lp4 s ξ) ^ 2) (pw f) (fun ξ => ‖ξ‖ * (3 * π * √2 / 16))
    (Measurable.aestronglyMeasurable (by unfold lp4; fun_prop)) ((ane 0).mono fun ξ h => by
      --> f : SF;  ξ : Space;  h : 0 < ‖ξ - 0‖
      --> ⊢ (∀ᵐ (b : ℝ) ∂volume.restrict (Set.Ioi 0), 0 ≤ (1 - lp4 b ξ) ^ 2) ∧ Integrable (fun s => (1 - lp4 s ξ) ^ 2) (volume.restrict (Set.Ioi 0)) ∧ ∫ (b : ℝ) in Set.Ioi 0, (1 - lp4 b ξ) ^ 2 = ‖ξ‖ * (3 * π * √2 / 16)
      rw [sub_zero] at h
      --> h : 0 < ‖ξ‖
      refine ⟨.of_forall fun _ => sq_nonneg _, iof ?_ (by positivity)⟩
      --> ⊢ ∫ (x : ℝ) in Set.Ioi 0, (1 - lp4 x ξ) ^ 2 = ‖ξ‖ * (3 * π * √2 / 16)
      have a := integral_comp_mul_left_Ioi (fun u => (1 + 0 * u ^ 2) / (1 + u ^ 4) ^ 2) 0 (inv_pos.2 h)
      --> a : ∫ (x : ℝ) in Set.Ioi 0, (1 + 0 * (‖ξ‖⁻¹ * x) ^ 2) / (1 + (‖ξ‖⁻¹ * x) ^ 4) ^ 2 = ‖ξ‖⁻¹⁻¹ • ∫ (x : ℝ) in Set.Ioi (‖ξ‖⁻¹ * 0), (1 + 0 * x ^ 2) / (1 + x ^ 4) ^ 2
      rw [mul_zero, quart _ _ zero_le_one le_rfl] at a
      --> a : … = ‖ξ‖⁻¹⁻¹ • ((3 * 1 + 0) * π * √2 / 16)
      refine Eq.trans (setIntegral_congr_fun measurableSet_Ioi fun s (h : 0 < s) => ?_) (a.trans (by simp))
      --> s : ℝ;  h : 0 < s  ⊢ (1 - lp4 s ξ) ^ 2 = (1 + 0 * (‖ξ‖⁻¹ * s) ^ 2) / (1 + (‖ξ‖⁻¹ * s) ^ 4) ^ 2
      unfold lp4; field_simp; ring) (((mom1 f).mul_const (3 * π * √2 / 16)).congr (.of_forall fun _ => by ring))
  --> b : ∀ (f : SF), Integrable (fun b => ∫ (a : Space), pw (⇑f) a * (1 - lp4 b a) ^ 2) (volume.restrict (Set.Ioi 0)) ∧ ∫ (b : ℝ) in Set.Ioi 0, ∫ (a : Space), pw (⇑f) a * (1 - lp4 b a) ^ 2 = ∫ (a : Space), pw (⇑f) a * (‖a‖ * (3 * π * √2 / 16))
  simp only [one_mul] at a
  --> a : Integrable (fun b => ∫ (a : Space), …) (volume.restrict (Set.Ioi 0)) ∧ ∫ (b : ℝ) in Set.Ioi 0, ∫ (a : Space), … = ∫ (a : Space), 0.45 / 1.5168 * (den χ) a ^ (4 / 3)
  have := setIntegral_mono_on a.1 (integrable_finset_sum univ fun j _ => (b (χ j)).1) measurableSet_Ioi fun s h => by simpa only [den_apply] using level B h
  --> this : ∫ (x : ℝ) in Set.Ioi 0, ∫ (a : Space), max (√((den χ) a) - √(1.5168 * x) ^ 3) 0 ^ 2 ≤ ∫ (x : ℝ) in Set.Ioi 0, ∑ i, ∫ (a : Space), pw (⇑(χ i)) a * (1 - lp4 x a) ^ 2
  rw [a.2, integral_finset_sum _ fun j _ => (b (χ j)).1] at this
  --> this : ∫ (a : Space), 0.45 / 1.5168 * (den χ) a ^ (4 / 3) ≤ ∑ i, ∫ (a : ℝ) in Set.Ioi 0, ∫ (a_1 : Space), pw (⇑(χ i)) a_1 * (1 - lp4 a a_1) ^ 2
  simp only [(b _).2, integral_const_mul] at this
  --> this : 0.45 / 1.5168 * ∫ (a : Space), (den χ) a ^ (4 / 3) ≤ ∑ x, ∫ (a : Space), pw (⇑(χ x)) a * (‖a‖ * (3 * π * √2 / 16))
  have c : 3 * π * √2 / 16 ≤ 0.83305 := by grw [r2le, pi_lt_d4]; /-> ⊢ 3 * 3.1416 * 1.41422 / 16 ≤ 0.83305 -/ norm_num
  simp only [← mul_assoc, integral_mul_const, ← sum_mul] at this
  --> this : … ≤ (∑ i, ∫ (a : Space), pw (⇑(χ i)) a * ‖a‖) * (3 * π * √2 / 16)
  simp only [mul_comm (pw _ _)] at this
  --> this : … ≤ (∑ x, ∫ (a : Space), ‖a‖ * pw (⇑(χ x)) a) * (3 * π * √2 / 16)
  have p : 0 ≤ ∑ j, Pk (χ j) := sum_nonneg fun _ _ => Pk_nn _
  change _ ≤ (∑ j, Pk (χ j)) * _ at this
  --> this : 0.45 / 1.5168 * ∫ (a : Space), (den χ) a ^ (4 / 3) ≤ (∑ j, Pk (χ j)) * (3 * π * √2 / 16)
  nlinarith
def ON {n} (φ : Fin n → SF) := ∀ i j, ip (φ i) (φ j) = if i = j then 1 else 0
def Pr {n} (φ : Fin n → SF) (v : Fin n → ℝ) : SF →ₗ[ℝ] SF := ∑ k, (v k • ip (φ k)).smulRight (φ k)
lemma Pr_eq {n} (φ : Fin n → SF) (v f) : Pr φ v f = ∑ k, (v k * ip (φ k) f) • φ k := by simp [Pr]
lemma Pr_ip {n} (φ : Fin n → SF) (v f g) : ip g (Pr φ v f) = ∑ k, v k * ip (φ k) f * ip (φ k) g := by simp [Pr_eq, ip_comm g]
lemma ON.pr {n} {φ : Fin n → SF} (h : ON φ) (v f i) : ip (φ i) (Pr φ v f) = v i * ip (φ i) f := by simp [Pr_ip, h _ _]
lemma ON.nrm {n} {φ : Fin n → SF} (h : ON φ) (c : Fin n → ℝ) : ip (∑ j, c j • φ j) (∑ j, c j • φ j) = ∑ j, c j ^ 2 := by simp [h _ _, sq]
def Qr {n} (φ : Fin n → SF) (v : Fin n → ℝ) : SF →ₗ[ℝ] SF := LinearMap.id - Pr φ v
lemma Qr_eq {n} (φ : Fin n → SF) (v f) : Qr φ v f = f - Pr φ v f := rfl
lemma ON.qq {n} {φ : Fin n → SF} (h : ON φ) (v f g) : ip (Qr φ v f) (Qr φ v g) = ip f g - ∑ k, v k * (2 - v k) * (ip (φ k) f * ip (φ k) g) := by
  simp only [Qr_eq, map_sub, LinearMap.sub_apply, ip_comm (Pr φ v f) g]
  --> ⊢ (ip f) g - (ip g) ((Pr φ v) f) - ((ip f) ((Pr φ v) g) - (ip ((Pr φ v) f)) ((Pr φ v) g)) = …
  simp only [Pr_ip _ _ _ (Pr φ v f), h.pr]; simp only [Pr_ip, sub_sub, ← sum_sub_distrib, ← sum_add_distrib]; congr 2; ext; /-> x✝ : Fin n  ⊢ v x✝ * (ip (φ x✝)) f * (ip (φ x✝)) g + (v x✝ * (ip (φ x✝)) g * (ip (φ x✝)) f - v x✝ * (ip (φ x✝)) g * (v x✝ * (ip (φ x✝)) f)) = v x✝ * (2 - v x✝) * ((ip (φ x✝)) f * (ip (φ x✝)) g) -/ ring
lemma ON.q1 {n} {φ : Fin n → SF} (h : ON φ) (f g) : ip (Qr φ 1 f) (Qr φ 1 g) = ip f g - ∑ k, ip (φ k) f * ip (φ k) g := by
  rw [h.qq]; /-> ⊢ (ip f) g - ∑ k, 1 k * (2 - 1 k) * ((ip (φ k)) f * (ip (φ k)) g) = (ip f) g - ∑ k, (ip (φ k)) f * (ip (φ k)) g -/ norm_num
lemma ON.le {n} {φ : Fin n → SF} (h : ON φ) (v f) (hv : ∀ k, 0 ≤ v k * (2 - v k)) : ip (Qr φ v f) (Qr φ v f) ≤ ip f f := by
  rw [h.qq]; /-> ⊢ (ip f) f - ∑ k, v k * (2 - v k) * ((ip (φ k)) f * (ip (φ k)) f) ≤ (ip f) f -/ exact sub_le_self _ (sum_nonneg fun k _ => mul_nonneg (hv k) (mul_self_nonneg _))
lemma ip_am (f g : SF) {B : ℝ} (h : 0 < B) : -(ip f f / B) - B * ip g g ≤ 2 * ip f g := by
  have := ip_nn (f + B • g)
  --> this : 0 ≤ (ip (f + B • g)) (f + B • g)
  simp [ip_comm g f] at this; field_simp; /-> this : 0 ≤ (ip f) f + B * (ip f) g + B * ((ip f) g + B * (ip g) g)  ⊢ -(ip f) f - B ^ 2 * (ip g) g ≤ B * 2 * (ip f) g -/ linarith
lemma Bes.le {n} {χ : Fin n → SF} (h : Bes χ) (g) : ∑ j, ip g (χ j) ^ 2 ≤ ip g g := by
  have := ip_am (-g) (∑ j, ip g (χ j) • χ j) one_pos
  --> this : -((ip (-g)) (-g) / 1) - 1 * (ip (∑ j, (ip g) (χ j) • χ j)) (∑ j, (ip g) (χ j) • χ j) ≤ 2 * (ip (-g)) (∑ j, (ip g) (χ j) • χ j)
  have b := h fun j => ip g (χ j)
  --> b : (ip (∑ j, (ip g) (χ j) • χ j)) (∑ j, (ip g) (χ j) • χ j) ≤ ∑ j, (ip g) (χ j) ^ 2
  generalize ip (∑ j, ip g (χ j) • χ j) (∑ j, ip g (χ j) • χ j) = t at *
  --> t : ℝ;  this : -((ip (-g)) (-g) / 1) - 1 * t ≤ 2 * (ip (-g)) (∑ j, (ip g) (χ j) • χ j)
  --> b : t ≤ ∑ j, (ip g) (χ j) ^ 2
  simp [← sq] at this; /-> this : 2 * ∑ x, (ip g) (χ x) ^ 2 ≤ t + (ip g) g -/ linarith
def Dom (u a b r P k h : ℝ) := ∃ D s c y : ℝ, -u ≤ D ∧ 0 ≤ s ∧ s ≤ P ∧ 0 ≤ y ∧ c ^ 2 ≤ s * y ∧
  h ≤ -(3 / 2 * u ^ 2 * D ^ 2 + u * D ^ 3 + D ^ 4 / 4) + D * (r - u ^ 3) + D ^ 2 * k + (D * (s + 2 * c + y - P) - a * (P - s) - b * y - 3 / 4 * y ^ (4 / 3 : ℝ))
lemma cube {y : ℝ} (h : 0 ≤ y) : ∃ w : ℝ, 0 ≤ w ∧ y ^ (4 / 3 : ℝ) = w ^ 4 ∧ y = w ^ 3 :=
  ⟨y ^ (1 / 3 : ℝ), by positivity, by simp only [← rpow_natCast, ← rpow_mul h]; /-> ⊢ y ^ (4 / 3) = y ^ (1 / 3 * ↑4) ∧ y = y ^ (1 / 3 * ↑3) -/ norm_num⟩
lemma young {y : ℝ} (h : 0 ≤ y) (u : ℝ) : u * y - 3 / 4 * y ^ (4 / 3 : ℝ) ≤ u ^ 4 / 4 := by
  obtain ⟨w, _, a, b⟩ := cube h
  --> w : ℝ;  left✝ : 0 ≤ w;  a : y ^ (4 / 3) = w ^ 4;  b : y = w ^ 3
  have : 0 ≤ (u - w) ^ 2 * ((u + w) ^ 2 + 2 * w ^ 2) := by positivity
  rw [a, b]; /-> ⊢ u * w ^ 3 - 3 / 4 * w ^ 4 ≤ u ^ 4 / 4 -/ linarith
lemma sum3 {α β γ} (s : Finset α) (t : Finset β) (u : Finset γ) (f : α → β → γ → ℝ) :
    ∑ a ∈ s, ∑ b ∈ t, ∑ c ∈ u, f a b c = ∑ b ∈ t, ∑ c ∈ u, ∑ a ∈ s, f a b c := by
  rw [sum_comm]; exact sum_congr rfl fun _ _ => sum_comm
lemma bil {M} [AddCommGroup M] [Module ℝ M] (B : M →ₗ[ℝ] M →ₗ[ℝ] ℝ) {α β} (s : Finset α) (t : Finset β) (a : α → ℝ) (b : β → ℝ) (f : α → M) (g : β → M) :
    B (∑ i ∈ s, a i • f i) (∑ j ∈ t, b j • g j) = ∑ i ∈ s, ∑ j ∈ t, a i * b j * B (f i) (g j) := by
  rw [map_sum B, LinearMap.sum_apply]; refine sum_congr rfl fun _ _ => ?_
  --> x✝¹ : α;  x✝ : x✝¹ ∈ s
  --> ⊢ (B (a x✝¹ • f x✝¹)) (∑ j ∈ t, b j • g j) = ∑ j ∈ t, a x✝¹ * b j * (B (f x✝¹)) (g j)
  rw [map_sum]; refine sum_congr rfl fun _ _ => ?_
  --> x✝² : x✝³ ∈ s;  x✝¹ : β;  x✝ : x✝¹ ∈ t
  --> ⊢ (B (a x✝³ • f x✝³)) (b x✝¹ • g x✝¹) = a x✝³ * b x✝¹ * (B (f x✝³)) (g x✝¹)
  simp; /-> ⊢ b x✝¹ * (a x✝³ * (B (f x✝³)) (g x✝¹)) = a x✝³ * b x✝¹ * (B (f x✝³)) (g x✝¹) -/ ring
def Q4 (u : SF) := ip (ml u u) (ml u u)
theorem spin {m n} {φ : Fin m → SF} {ψ : Fin n → SF} (hφ : ON φ) (hψ : ON ψ) (H : SF →ₗ[ℝ] SF) (Hs : ∀ f g, ip f (H g) = ip g (H f))
    (u a b : SF) {g Et Ev : ℝ} (hg : 0 < g) (v A B t e : Fin m → ℝ) (X : Fin m → Fin m → ℝ)
    (hv : ∀ i, v i = 0 ∨ v i = 1) (hA : ∀ i, 0 < A i) (hB : ∀ i, 0 < B i)
    (X1 : ∀ c : Fin m → ℝ, 0 ≤ ∑ i, ∑ k, c i * X i k * c k)
    (X2 : ∀ c : Fin m → ℝ, 0 ≤ ∑ i, ∑ k, c i * (X i k - (ip (φ i) (H (φ k)) + g * (v i * v k * ip (φ i) (ml a (φ k))) + if i = k then (1 - v i) * A i + B i * (1 - 2 * t i) else 0)) * c k)
    (PT : ∀ h : Space → ℝ, Integrable h → (∀ x, Dom (u x) (a x) (b x + 0.02) (∑ i, φ i x ^ 2) (∑ i, v i * φ i x ^ 2) (∑ i, (1 - v i) * (g / A i) * φ i x ^ 2) (h x)) → ∫ x, h x ≤ Et)
    (VT : ∀ χ : Fin n → SF, Bes χ → (∀ i j, ip (φ i) (χ j) = 0) → g * (ip b (den χ) + 0.02 * IN (den χ) + 2.106 * ∑ j, Pk (χ j)) - Ev ≤ ∑ j, ip (χ j) (H (χ j))) :
    ∑ i, (ip (φ i) (H (φ i)) - X i i - B i * t i ^ 2 - ip (H (φ i) - e i • φ i) (H (φ i) - e i • φ i) / B i) - Ev + g * (Q4 u / 4 - Et)
      ≤ ∑ j, ip (ψ j) (H (ψ j)) - g * (3 / 4 * (∫ x, den ψ x ^ (4 / 3 : ℝ)) - ip u (den ψ)) := by
  obtain ⟨z, hz⟩ : ∃ z : Fin m → Fin n → ℝ, ∀ i j, ip (φ i) (ψ j) = z i j := ⟨_, fun _ _ => rfl⟩
  have hz' (i j) := (ip_comm _ _).trans (hz i j)
  --> hz' : ∀ (i : Fin m) (j : Fin n), (ip (ψ j)) (φ i) = z i j
  let χ j := Qr φ 1 (ψ j)
  let ω i := Qr ψ 1 (φ i)
  let M i k := ip (ω i) (ω k)
  have hM (i k) : M i k = (if i = k then 1 else 0) - ∑ j, z i j * z k j := by simp only [M, ω, hψ.q1, hφ _ _, hz']
  have tr (Y : Fin m → Fin m → ℝ) : ∑ j, ∑ i, ∑ k, z i j * Y i k * z k j = ∑ i, Y i i - ∑ i, ∑ k, Y i k * M i k := by
    rw [sum3]; /-> ⊢ ∑ b, ∑ c, ∑ a, z b a * Y b c * z c a = ∑ i, Y i i - ∑ i, ∑ k, Y i k * M i k -/ simp [hM, mul_sub, mul_sum, mul_assoc, mul_left_comm]
  have o (i j) : ip (φ i) (χ j) = 0 := by simp only [χ, Qr_eq, map_sub, hφ.pr]; /-> ⊢ (ip (φ i)) (ψ j) - 1 i * (ip (φ i)) (ψ j) = 0 -/ simp
  have bs : Bes χ := fun c => by
    --> c : Fin n → ℝ  ⊢ (ip (∑ j, c j • χ j)) (∑ j, c j • χ j) ≤ ∑ j, c j ^ 2
    simp only [χ, ← map_smul, ← map_sum]; /-> ⊢ (ip ((Qr φ 1) (∑ x, c x • ψ x))) ((Qr φ 1) (∑ x, c x • ψ x)) ≤ ∑ j, c j ^ 2 -/ exact (hφ.le _ _ (by simp)).trans (hψ.nrm c).le
  have tp (Y : SF →ₗ[ℝ] SF) (w : Fin m → ℝ) : ∑ j, ip (Pr φ w (ψ j)) (Y (Pr φ w (ψ j))) = _ :=
    Eq.trans (by simp only [Pr_eq, map_sum Y, map_smul Y, bil, hz]; congr! 3; ring) (tr fun i k => w i * w k * ip (φ i) (Y (φ k)))
  --> tp : ∀ (Y : SF →ₗ[ℝ] SF) (w : Fin m → ℝ), ∑ j, (ip ((Pr φ w) (ψ j))) (Y ((Pr φ w) (ψ j))) = ∑ i, w i * w i * (ip (φ i)) (Y (φ i)) - ∑ i, ∑ k, w i * w k * (ip (φ i)) (Y (φ k)) * M i k
  have t1 := tp H 1
  --> t1 : ∑ j, (ip ((Pr φ 1) (ψ j))) (H ((Pr φ 1) (ψ j))) = ∑ i, 1 i * 1 i * (ip (φ i)) (H (φ i)) - ∑ i, ∑ k, 1 i * 1 k * (ip (φ i)) (H (φ k)) * M i k
  have t2 := tp (ml a) v
  --> t2 : ∑ j, (ip ((Pr φ v) (ψ j))) (↑(ml a) ((Pr φ v) (ψ j))) = ∑ i, v i * v i * (ip (φ i)) (↑(ml a) (φ i)) - ∑ i, ∑ k, v i * v k * (ip (φ i)) (↑(ml a) (φ k)) * M i k
  have t3 := (sum_nonneg (s := univ) fun j _ => X1 (z · j)).trans_eq (tr X)
  --> t3 : 0 ≤ ∑ i, X i i - ∑ i, ∑ k, X i k * M i k
  have t4 := (show 0 ≤ IN (∑ i, ∑ k, (X i k - (ip (φ i) (H (φ k)) + g * (v i * v k * ip (φ i) (ml a (φ k))) + if i = k then (1 - v i) * A i + B i * (1 - 2 * t i) else 0)) • ml (ω i) (ω k)) by
    rw [IN_eq]; refine integral_nonneg fun x => (X2 (ω · x)).trans_eq ?_
    --> x : Space
    --> ⊢ ∑ i, ∑ k, (ω i) x * … * (ω k) x = (∑ i, ∑ k, (X i k - ((ip (φ i)) (H (φ k)) + g * (v i * v k * (ip (φ i)) ((ml a) (φ k))) + if i = k then (1 - v i) * A i + B i * (1 - 2 * t i) else 0)) • (ml (ω i)) (ω k)) x
    simp only [sf_sum, smul_apply, ml_apply, smul_eq_mul]; congr! 2; ring)
  --> t4 : 0 ≤ IN (∑ i, ∑ k, (X i k - ((ip (φ i)) (H (φ k)) + g * (v i * v k * (ip (φ i)) ((ml a) (φ k))) + if i = k then (1 - v i) * A i + B i * (1 - 2 * t i) else 0)) • (ml (ω i)) (ω k))
  have vv (i) : v i * v i = v i := by rcases hv i with h | h <;> simp [h]
  have mw (i k) : ip (ω i) (ω k) = M i k := rfl
  simp only [map_sum, map_smul, IN_ml, smul_eq_mul, mw, sub_mul (X _ _), add_mul, sum_sub_distrib, sum_add_distrib, mul_assoc g, ← mul_sum, ite_mul, zero_mul, sum_ite_eq, mem_univ, if_true] at t4
  --> t4 : 0 ≤ ∑ x, ∑ x_1, X x x_1 * M x x_1 - (∑ x, ∑ x_1, (ip (φ x)) (H (φ x_1)) * M x x_1 + g * ∑ i, ∑ i_1, v i * v i_1 * (ip (φ i)) ((ml a) (φ i_1)) * M i i_1 + (∑ x, (1 - v x) * A x * M x x + ∑ x, B x * (1 - 2 * t x) * M x x))
  simp only [Pi.one_apply, one_mul, vv, ContinuousLinearMap.coe_coe] at t1 t2
  --> t1 : … = ∑ x, (ip (φ x)) (H (φ x)) - ∑ x, ∑ x_1, (ip (φ x)) (H (φ x_1)) * M x x_1
  --> t2 : ∑ x, (ip ((Pr φ v) (ψ x))) ((ml a) ((Pr φ v) (ψ x))) = ∑ x, v x * (ip (φ x)) ((ml a) (φ x)) - ∑ x, ∑ x_1, v x * v x_1 * (ip (φ x)) ((ml a) (φ x_1)) * M x x_1
  have ew (i) : ω i = φ i - ∑ j, z i j • ψ j := by simp [ω, Qr_eq, Pr_eq, hz']
  have qf (w i) : Qr φ w (φ i) = (1 - w i) • φ i := by simp [Qr_eq, Pr_eq, hφ _ _, sub_smul]
  have t5 : ∑ j, ip (ψ j) (H (ψ j)) = ∑ j, ip (Pr φ 1 (ψ j)) (H (Pr φ 1 (ψ j))) + 2 * ∑ i, ∑ j, z i j * ip (χ j) (H (φ i)) + ∑ j, ip (χ j) (H (χ j)) := by
    rw [sum_comm, mul_sum, ← sum_add_distrib, ← sum_add_distrib]; refine sum_congr rfl fun j _ => ?_
    --> j : Fin n;  x✝ : j ∈ univ
    --> ⊢ (ip (ψ j)) (H (ψ j)) = … + 2 * ∑ x, z x j * (ip (χ j)) (H (φ x)) + (ip (χ j)) (H (χ j))
    have : ∑ i, z i j * ip (χ j) (H (φ i)) = ip (χ j) (H (Pr φ 1 (ψ j))) := by simp [Pr_eq, hz]
    rw [this]; simp only [χ, Qr_eq, map_sub, LinearMap.sub_apply, Hs (ψ j) (Pr _ _ _)]; /-> ⊢ (ip (ψ j)) (H (ψ j)) = … + 2 * ((ip ((Pr φ 1) (ψ j))) (H (ψ j)) - (ip ((Pr φ 1) (ψ j))) (H ((Pr φ 1) (ψ j)))) + ((ip (ψ j)) (H (ψ j)) - (ip ((Pr φ 1) (ψ j))) (H (ψ j)) - ((ip ((Pr φ 1) (ψ j))) (H (ψ j)) - (ip ((Pr φ 1) (ψ j))) (H ((Pr φ 1) (ψ j))))) -/ ring
  have t6 := sum_le_sum (s := univ) fun i _ => show 0 ≤ ip (H (φ i) - e i • φ i) (H (φ i) - e i • φ i) / B i + B i * t i ^ 2 + B i * (1 - 2 * t i) * M i i + 2 * ∑ j, z i j * ip (χ j) (H (φ i)) by
    have a := ip_am (H (φ i) - e i • φ i) (-Qr φ 1 (ω i)) (hB i)
    --> X2 : ∀ (c : Fin m → ℝ), 0 ≤ ∑ i, ∑ k, c i * (X i k - ((ip (φ i)) (H (φ k)) + g * (v i * v k * (ip (φ i)) ((ml a✝) (φ k))) + …)) * c k
    --> PT : ∀ (h : Space → ℝ), Integrable h volume → (∀ (x : Space), Dom (u x) (a✝ x) (b x + 2e-2) (∑ i, (φ i) x ^ 2) (∑ i, v i * (φ i) x ^ 2) … (h x)) → ∫ (x : Space), h x ≤ Et
    --> t4 : 0 ≤ ∑ x, ∑ x_1, X x x_1 * M x x_1 - (… + g * ∑ i, ∑ i_1, v i * v i_1 * (ip (φ i)) ((ml a✝) (φ i_1)) * M i i_1 + …)
    --> t2 : ∑ x, (ip ((Pr φ v) (ψ x))) ((ml a✝) ((Pr φ v) (ψ x))) = ∑ x, v x * (ip (φ x)) ((ml a✝) (φ x)) - ∑ x, ∑ x_1, v x * v x_1 * (ip (φ x)) ((ml a✝) (φ x_1)) * M x x_1
    --> a : -((ip (H (φ i) - e i • φ i)) (H (φ i) - e i • φ i) / B i) - B i * (ip (-(Qr φ 1) (ω i))) (-(Qr φ 1) (ω i)) ≤ 2 * (ip (H (φ i) - e i • φ i)) (-(Qr φ 1) (ω i))
    have b : ip (H (φ i) - e i • φ i) (-Qr φ 1 (ω i)) = ∑ j, z i j * ip (χ j) (H (φ i)) := by
      have : -Qr φ 1 (ω i) = ∑ j, z i j • χ j := by simp [ew, qf, χ]
      simp [this, o, ip_comm (H _)]
    rw [b] at a; simp only [map_neg, LinearMap.neg_apply, neg_neg, hφ.q1, mw] at a
    --> a : … - B i * (M i i - ∑ k, (ip (φ k)) (ω i) * (ip (φ k)) (ω i)) ≤ 2 * ∑ j, z i j * (ip (χ j)) (H (φ i))
    have c := single_le_sum (f := fun k => ip (φ k) (ω i) * ip (φ k) (ω i)) (fun _ _ => mul_self_nonneg _) (mem_univ i)
    --> c : (ip (φ i)) (ω i) * (ip (φ i)) (ω i) ≤ ∑ x, (ip (φ x)) (ω i) * (ip (φ x)) (ω i)
    have d : ip (φ i) (ω i) = M i i := by simp [ew, hM, hφ _ _, hz]
    simp only [d] at c
    --> c : M i i * M i i ≤ ∑ x, (ip (φ x)) (ω i) * (ip (φ x)) (ω i)
    linear_combination a + (B i) * 0 + mul_le_mul_of_nonneg_left c (hB i).le + mul_nonneg (hB i).le (sq_nonneg (M i i - t i))
  --> t6 : ∑ i, 0 ≤ ∑ i, ((ip (H (φ i) - e i • φ i)) (H (φ i) - e i • φ i) / B i + B i * t i ^ 2 + B i * (1 - 2 * t i) * M i i + 2 * ∑ j, z i j * (ip (χ j)) (H (φ i)))
  simp only [sum_add_distrib, ← mul_sum, sum_const_zero] at t6
  --> t6 : 0 ≤ ∑ x, (ip (H (φ x) - e x • φ x)) (H (φ x) - e x • φ x) / B x + ∑ x, B x * t x ^ 2 + ∑ x, B x * (1 - 2 * t x) * M x x + 2 * ∑ i, ∑ j, z i j * (ip (χ j)) (H (φ i))
  let q i := Qr φ (fun k => (1 - v k) / 2) (ω i)
  have v1 (i) : 0 ≤ 1 - v i := by rcases hv i with h | h <;> simp [h]
  have t7 : g * ∑ i, (1 - v i) * (A i / g) * ip (q i) (q i) ≤ ∑ i, (1 - v i) * A i * M i i := by
    rw [mul_sum]; refine sum_le_sum fun i _ => ?_
    --> i : Fin m;  x✝ : i ∈ univ  ⊢ g * ((1 - v i) * (A i / g) * (ip (q i)) (q i)) ≤ (1 - v i) * A i * M i i
    refine le_trans (le_of_eq ?_) (mul_le_mul_of_nonneg_left (hφ.le (fun k => (1 - v k) / 2) (ω i) fun k => by rcases hv k with h | h <;> norm_num [h]) (mul_nonneg (v1 i) (hA i).le))
    --> ⊢ … = (1 - v i) * A i * (ip ((Qr φ fun k => (1 - v k) / 2) (ω i))) ((Qr φ fun k => (1 - v k) / 2) (ω i))
    simp only [q]; /-> ⊢ g * ((1 - v i) * (A i / g) * …) = (1 - v i) * A i * (ip ((Qr φ fun k => (1 - v k) / 2) (ω i))) ((Qr φ fun k => (1 - v k) / 2) (ω i)) -/ field_simp
  let p j := Pr φ v (ψ j)
  let S : SF := (1 / 4 : ℝ) • ml (ml u u) (ml u u) - ml u (den ψ) - ∑ i, ((1 - v i) * (A i / g)) • ml (q i) (q i)
    - ml a (∑ i, v i • ml (φ i) (φ i) - den p) - ml b (den χ) - (0.02 : ℝ) • den χ
  have I1 := i43 _ (den_nn ψ); have I2 := i43 _ (den_nn χ)
  --> I1 : Integrable (fun x => (den ψ) x ^ (4 / 3)) volume
  --> I2 : Integrable (fun x => (den χ) x ^ (4 / 3)) volume
  have t8 := PT _ (S.integrable.add ((I1.sub I2).const_mul (3 / 4))) fun x => by
    --> x : Space
    --> ⊢ Dom (u x) (a x) (b x + 2e-2) (∑ i, (φ i) x ^ 2) (∑ i, v i * (φ i) x ^ 2) (∑ i, (1 - v i) * (g / A i) * (φ i) x ^ 2) ((⇑S + fun x => 3 / 4 * ((fun x => (den ψ) x ^ (4 / 3)) - fun x => (den χ) x ^ (4 / 3)) x) x)
    obtain ⟨w, w0, w4, w3⟩ := cube (den_nn ψ x)
    --> w : ℝ;  w0 : 0 ≤ w;  w4 : (den ψ) x ^ (4 / 3) = w ^ 4;  w3 : (den ψ) x = w ^ 3
    refine ⟨w - u x, den p x, ∑ j, p j x * χ j x, den χ x, by linarith, den_nn _ _, ?_, den_nn _ _, by simpa only [den_apply] using sum_mul_sq_le_sq_mul_sq _ _ _, ?_⟩
    --> ⊢ (den p) x ≤ ∑ i, v i * (φ i) x ^ 2
    · have := Bes.le (fun c => (hψ.nrm c).le) (∑ i, (v i * φ i x) • φ i)
      --> this : ∑ j, (ip (∑ i, (v i * (φ i) x) • φ i)) (ψ j) ^ 2 ≤ (ip (∑ i, (v i * (φ i) x) • φ i)) (∑ i, (v i * (φ i) x) • φ i)
      rw [hφ.nrm] at this; simp only [mul_pow, sq (v _), vv] at this
      --> this : ∑ j, (ip (∑ i, (v i * (φ i) x) • φ i)) (ψ j) ^ 2 ≤ ∑ x_1, v x_1 * (φ x_1) x ^ 2
      simpa [den_apply, p, Pr_eq, mul_right_comm] using this
    --> ⊢ … x ≤ -(3 / 2 * u x ^ 2 * (w - u x) ^ 2 + u x * (w - u x) ^ 3 + (w - u x) ^ 4 / 4) + (w - u x) * (∑ i, (φ i) x ^ 2 - u x ^ 3) + (w - u x) ^ 2 * ∑ i, (1 - v i) * (g / A i) * (φ i) x ^ 2 + ((w - u x) * ((den p) x + 2 * ∑ j, (p j) x * (χ j) x + (den χ) x - ∑ i, v i * (φ i) x ^ 2) - a x * (∑ i, v i * (φ i) x ^ 2 - (den p) x) - (b x + 2e-2) * (den χ) x - 3 / 4 * (den χ) x ^ (4 / 3))
    have e1 (w : Fin m → ℝ) (j) : Pr φ w (ψ j) x = ∑ i, w i * z i j * φ i x := by simp [Pr_eq, hz]
    have e2 (j) : ∑ i, (1 - v i) * z i j * φ i x = ψ j x - χ j x - p j x := by simp [χ, p, Qr_eq, e1, sub_mul]
    have e3 (i) : (1 - v i) * φ i x * q i x = (φ i x ^ 2 - v i * φ i x ^ 2) / 2 - ∑ j, (1 - v i) * z i j * φ i x * ((ψ j x + χ j x + p j x) / 2) := by
      simp only [q, ew, map_sub, qf, map_sum, map_smul, sub_apply, sf_sum, smul_apply, smul_eq_mul]
      --> ⊢ (1 - v i) * (φ i) x * ((1 - (1 - v i) / 2) * (φ i) x - ∑ x_1, z i x_1 * ((Qr φ fun k => (1 - v k) / 2) (ψ x_1)) x) = …
      rw [mul_sub, mul_sum]; congr 1
      --> ⊢ (1 - v i) * (φ i) x * ((1 - (1 - v i) / 2) * (φ i) x) = ((φ i) x ^ 2 - v i * (φ i) x ^ 2) / 2
      · rcases hv i with h | h <;> rw [h] <;> ring
      --> ⊢ ∑ i_1, (1 - v i) * (φ i) x * (z i i_1 * ((Qr φ fun k => (1 - v k) / 2) (ψ i_1)) x) = …
      · congr 1; ext j; simp only [Qr_eq, sub_apply, e1, div_mul_eq_mul_div, ← sum_div, e2]; /-> j : Fin n  ⊢ (1 - v i) * (φ i) x * (z i j * ((ψ j) x - ((ψ j) x - (χ j) x - (p j) x) / 2)) = … -/ ring
    have e4 := sum_congr (s₁ := univ) rfl fun i _ => e3 i
    --> e4 : ∑ i, (1 - v i) * (φ i) x * (q i) x = ∑ i, (((φ i) x ^ 2 - v i * (φ i) x ^ 2) / 2 - ∑ j, (1 - v i) * z i j * (φ i) x * (((ψ j) x + (χ j) x + (p j) x) / 2))
    rw [sum_sub_distrib, sum_comm] at e4; simp only [← sum_mul, e2, ← sum_div, sum_sub_distrib] at e4
    --> e4 : ∑ i, (1 - v i) * (φ i) x * (q i) x = (∑ x_1, (φ x_1) x ^ 2 - ∑ x_1, v x_1 * (φ x_1) x ^ 2) / 2 - ∑ x_1, ((ψ x_1) x - (χ x_1) x - (p x_1) x) * (((ψ x_1) x + (χ x_1) x + (p x_1) x) / 2)
    have e5 : ∑ j, (ψ j x - χ j x - p j x) * ((ψ j x + χ j x + p j x) / 2) = (den ψ x - den χ x - den p x) / 2 - ∑ j, p j x * χ j x := by
      simp only [den_apply, ← sum_sub_distrib, sum_div]; congr 1; ext; /-> x✝ : Fin n  ⊢ ((ψ x✝) x - (χ x✝) x - (p x✝) x) * (((ψ x✝) x + (χ x✝) x + (p x✝) x) / 2) = ((ψ x✝) x ^ 2 - (χ x✝) x ^ 2 - (p x✝) x ^ 2) / 2 - (p x✝) x * (χ x✝) x -/ ring
    have e6 : -2 * (w - u x) * ∑ i, (1 - v i) * φ i x * q i x ≤ (w - u x) ^ 2 * ∑ i, (1 - v i) * (g / A i) * φ i x ^ 2 + ∑ i, (1 - v i) * (A i / g) * (q i x * q i x) := by
      simp only [mul_sum, ← sum_add_distrib]; refine sum_le_sum fun i _ => ?_
      --> i : Fin m;  x✝ : i ∈ univ
      --> ⊢ -2 * (w - u x) * ((1 - v i) * (φ i) x * (q i) x) ≤ (w - u x) ^ 2 * ((1 - v i) * (g / A i) * (φ i) x ^ 2) + …
      have := mul_le_mul_of_nonneg_left (amgm (-(w - u x) * φ i x) (q i x) (div_pos (hA i) hg)) (v1 i)
      --> this : (1 - v i) * (2 * (-(w - u x) * (φ i) x) * (q i) x) ≤ (1 - v i) * ((-(w - u x) * (φ i) x) ^ 2 / (A i / g) + A i / g * (q i) x ^ 2)
      rw [div_div_eq_mul_div] at this; /-> this : … ≤ (1 - v i) * ((-(w - u x) * (φ i) x) ^ 2 * g / A i + A i / g * (q i) x ^ 2) -/ linear_combination this
    rw [e4, e5] at e6
    --> e6 : -2 * (w - u x) * ((∑ x_1, (φ x_1) x ^ 2 - ∑ x_1, v x_1 * (φ x_1) x ^ 2) / 2 - (((den ψ) x - (den χ) x - (den p) x) / 2 - ∑ j, (p j) x * (χ j) x)) ≤ …
    simp only [S, Pi.add_apply, Pi.sub_apply, sub_apply, smul_apply, ml_apply, sf_sum, smul_eq_mul, w4, ← sq] at e6 ⊢
    --> e6 : … ≤ … + ∑ x_1, (1 - v x_1) * (A x_1 / g) * (q x_1) x ^ 2
    --> ⊢ 1 / 4 * (u x ^ 2) ^ 2 - u x * (den ψ) x - ∑ x_1, (1 - v x_1) * (A x_1 / g) * (q x_1) x ^ 2 - a x * (∑ x_1, v x_1 * (φ x_1) x ^ 2 - (den p) x) - b x * (den χ) x - 2e-2 * (den χ) x + 3 / 4 * (w ^ 4 - (den χ) x ^ (4 / 3)) ≤ … + ((w - u x) * (… - ∑ x_1, v x_1 * (φ x_1) x ^ 2) - a x * (∑ x_1, v x_1 * (φ x_1) x ^ 2 - (den p) x) - (b x + 2e-2) * (den χ) x - 3 / 4 * (den χ) x ^ (4 / 3))
    rw [w3] at e6 ⊢; /-> e6 : -2 * (w - u x) * (… - ((w ^ 3 - (den χ) x - (den p) x) / 2 - ∑ j, (p j) x * (χ j) x)) ≤ …  ⊢ 1 / 4 * (u x ^ 2) ^ 2 - u x * w ^ 3 - … - … - b x * (den χ) x - 2e-2 * (den χ) x + … ≤ … -/ linear_combination e6
  --> t8 : ∫ (x : Space), (⇑S + fun x => 3 / 4 * ((fun x => (den ψ) x ^ (4 / 3)) - fun x => (den χ) x ^ (4 / 3)) x) x ≤ Et
  rw [integral_add' S.integrable ((I1.sub I2).const_mul _), integral_const_mul, integral_sub' I1 I2, ← IN_eq] at t8
  --> t8 : IN S + 3 / 4 * ((∫ (a : Space), (den ψ) a ^ (4 / 3)) - ∫ (a : Space), (den χ) a ^ (4 / 3)) ≤ Et
  have t9 : ip a (den p) = _ := Eq.trans (by simp only [den, map_sum, ip_ml' a]; rfl) t2
  --> t9 : (ip a) (den p) = ∑ x, v x * (ip (φ x)) ((ml a) (φ x)) - ∑ x, ∑ x_1, v x * v x_1 * (ip (φ x)) ((ml a) (φ x_1)) * M x x_1
  simp only [S, map_sub, map_smul, map_sum, IN_ml, smul_eq_mul, ip_ml' a, t9] at t8
  --> t8 : 1 / 4 * (ip ((ml u) u)) ((ml u) u) - (ip u) (den ψ) - ∑ x, (1 - v x) * (A x / g) * (ip (q x)) (q x) - (∑ x, v x * (ip (φ x)) ((ml a) (φ x)) - (∑ x, v x * (ip (φ x)) ((ml a) (φ x)) - ∑ x, ∑ x_1, v x * v x_1 * (ip (φ x)) ((ml a) (φ x_1)) * M x x_1)) - (ip b) (den χ) - 2e-2 * IN (den χ) + … ≤ Et
  simp only [sum_sub_distrib, Q4]
  --> ⊢ ∑ x, (ip (φ x)) (H (φ x)) - ∑ x, X x x - ∑ x, B x * t x ^ 2 - ∑ x, (ip (H (φ x) - e x • φ x)) (H (φ x) - e x • φ x) / B x - Ev + g * ((ip ((ml u) u)) ((ml u) u) / 4 - Et) ≤ …
  linarith [mul_le_mul_of_nonneg_left t8 hg.le, mul_le_mul_of_nonneg_left (daub bs) hg.le, VT χ bs o]

def NPo (ρ : SF) := (nuclei.map fun n => n.1 * PO n.2 ρ).sum
def OS {n} (α : Fin n → SF) := (∑ i, Tk (α i)) / 2 - 3 / 4 * (6 / π) ^ (1 / 3 : ℝ) * ∫ x, den α x ^ (4 / 3 : ℝ)
def KS {n m} (α : Fin n → SF) (β : Fin m → SF) := OS α + OS β + (nuclearRepulsion nuclei + CP (den α + den β) (den α + den β) / 2 - NPo (den α + den β))
lemma KS_eq {n m} (α : Fin n → SF) (β : Fin m → SF) : kohnSham nuclei (fun i => ⇑(α i)) (fun i => ⇑(β i)) = KS α β := by
  have a (f : SF) : gradientEnergy f = Tk f / 2 := by
    simp only [gradientEnergy, ← sum_div, integral_div, Tk, ip_eq, sq]; rw [← integral_finset_sum _ fun _ _ => i2 _ _]; /-> ⊢ (∫ (a : Space), ∑ i, (fderiv ℝ (⇑f) a) (EuclideanSpace.single i 1) * (fderiv ℝ (⇑f) a) (EuclideanSpace.single i 1)) / 2 = (∫ (a : Space), ∑ i, ((Dk i) f) a * ((Dk i) f) a) / 2 -/ rfl
  have b (ρ : SF) (l : List (ℝ × Space)) : Integrable (fun r => (l.map fun n => n.1 / ‖r - n.2‖).sum * ρ r) ∧ ∫ r, (l.map fun n => n.1 / ‖r - n.2‖).sum * ρ r = (l.map fun n => n.1 * PO n.2 ρ).sum := by
    induction l with
    --> ⊢ Integrable (fun r => (List.map (fun n => n.1 / ‖r - n.2‖) []).sum * ρ r) volume ∧ ∫ (r : Space), (List.map (fun n => n.1 / ‖r - n.2‖) []).sum * ρ r = (List.map (fun n => n.1 * (PO n.2) ρ) []).sum
    | nil => simp
    | cons n l h =>
      --> α : Fin n✝ → SF;  n : ℝ × Space
      --> h : Integrable (fun r => (List.map (fun n => n.1 / ‖r - n.2‖) l).sum * ρ r) volume ∧ ∫ (r : Space), (List.map (fun n => n.1 / ‖r - n.2‖) l).sum * ρ r = (List.map (fun n => n.1 * (PO n.2) ρ) l).sum
      --> ⊢ Integrable (fun r => (List.map (fun n => n.1 / ‖r - n.2‖) (n :: l)).sum * ρ r) volume ∧ ∫ (r : Space), (List.map (fun n => n.1 / ‖r - n.2‖) (n :: l)).sum * ρ r = (List.map (fun n => n.1 * (PO n.2) ρ) (n :: l)).sum
      simp only [List.map_cons, List.sum_cons, add_mul, div_mul_eq_mul_div, mul_div_assoc]
      --> ⊢ Integrable (fun r => n.1 * (ρ r / ‖r - n.2‖) + (List.map (fun n => n.1 / ‖r - n.2‖) l).sum * ρ r) volume ∧ ∫ (r : Space), n.1 * (ρ r / ‖r - n.2‖) + (List.map (fun n => n.1 / ‖r - n.2‖) l).sum * ρ r = n.1 * (PO n.2) ρ + (List.map (fun n => n.1 * (PO n.2) ρ) l).sum
      have i := (ci1 ρ n.2).const_mul n.1
      --> i : Integrable (fun x => n.1 * (ρ x / ‖x - n.2‖)) volume
      exact ⟨i.add h.1, by rw [integral_add i h.1, h.2, integral_const_mul]; /-> ⊢ (n.1 * ∫ (a : Space), ρ a / ‖a - n.2‖) + … = n.1 * (PO n.2) ρ + (List.map (fun n => n.1 * (PO n.2) ρ) l).sum -/ rfl⟩
  have c (ρ : SF) : electrostatic nuclei ρ = nuclearRepulsion nuclei + CP ρ ρ / 2 - NPo ρ := by
    rw [electrostatic, (b _ _).2, selfRepulsion, ← integral_prod _ (cip ρ ρ)]; /-> ⊢ nuclearRepulsion nuclei + (∫ (z : Space × Space), ρ z.1 * ρ z.2 / ‖z.1 - z.2‖ ∂volume.prod volume) / 2 - (List.map (fun n => n.1 * (PO n.2) ρ) nuclei).sum = … -/ rfl
  simp only [kohnSham, KS, oneSpin, OS, a, ← den_apply, sum_div, ← c]; rfl
def Cv (u : ℕ → SF) (f : SF) := (∃ W : SF, ∀ n x, u n x ^ 2 ≤ W x) ∧ ∀ x, Tendsto (u · x) atTop (𝓝 (f x))
def Cw (u : ℕ → SF) (f : SF) := (∃ W : SF, ∀ n x, ‖u n x‖ ≤ W x) ∧ ∀ x, Tendsto (u · x) atTop (𝓝 (f x))
lemma Cv.add {u v f g} : Cv u f → Cv v g → Cv (fun n => u n + v n) (f + g) := fun ⟨⟨W, a⟩, b⟩ ⟨⟨V, c⟩, d⟩ =>
  ⟨⟨(2:ℝ) • (W + V), fun n x => by simp; nlinarith [a n x, c n x, sq_nonneg (u n x - v n x)]⟩, fun x => (b x).add (d x)⟩
lemma Cv.mul {u v f g} : Cv u f → Cv v g → Cw (fun n => ml (u n) (v n)) (ml f g) := fun ⟨⟨W, a⟩, b⟩ ⟨⟨V, c⟩, d⟩ =>
  ⟨⟨W + V, fun n x => by rw [ml_apply, add_apply]; apply abs_le.2; constructor <;> nlinarith [a n x, c n x, sq_nonneg (u n x - v n x), sq_nonneg (u n x + v n x)]⟩, fun x => by simpa using (b x).mul (d x)⟩
lemma Cw.add {u v f g} : Cw u f → Cw v g → Cw (fun n => u n + v n) (f + g) := fun ⟨⟨W, a⟩, b⟩ ⟨⟨V, c⟩, d⟩ =>
  ⟨⟨W + V, fun n x => norm_add_le_of_le (a n x) (c n x)⟩, fun x => (b x).add (d x)⟩
lemma Cv.smul {u f} {c : ℕ → ℝ} {d} (h : Tendsto c atTop (𝓝 d)) : Cv u f → Cv (fun n => c n • u n) (d • f) := fun ⟨⟨W, a⟩, b⟩ => by
  --> ⊢ Cv (fun n => c n • u n) (d • f)
  obtain ⟨K, k⟩ := (h.pow 2).bddAbove_range
  --> K : ℝ;  k : K ∈ upperBounds (Set.range fun x => c x ^ 2)
  exact ⟨⟨K • W, fun n x => by simpa [mul_pow] using mul_le_mul (k ⟨n, rfl⟩) (a n x) (sq_nonneg _) ((sq_nonneg _).trans (k ⟨n, rfl⟩))⟩, fun x => h.mul (b x)⟩
lemma Cv.ip {u v f g} (a : Cv u f) (b : Cv v g) : Tendsto (fun n => ip (u n) (v n)) atTop (𝓝 (ip f g)) := by
  obtain ⟨⟨W, a⟩, b⟩ := a.mul b
  --> b : ∀ (x : Space), Tendsto (fun x_1 => ((fun n => (ml (u n)) (v n)) x_1) x) atTop (𝓝 (((ml f) g) x))
  --> W : SF;  a : ∀ (n : ℕ) (x : Space), ‖((fun n => (ml (u n)) (v n)) n) x‖ ≤ W x
  simp only [← IN_ml, IN_eq]
  --> ⊢ Tendsto (fun n => ∫ (x : Space), ((ml (u n)) (v n)) x) atTop (𝓝 (∫ (x : Space), ((ml f) g) x))
  exact tendsto_integral_of_dominated_convergence W (fun n => (SchwartzMap.integrable _).1) W.integrable (fun n => .of_forall (a n)) (.of_forall b)
def Cs (u : ℕ → SF) (f : SF) := (∀ n, HasCompactSupport (u n)) ∧ Cv u f ∧ ∀ k, Cv (fun n => Dk k (u n)) (Dk k f)
lemma Cs.add {u v f g} (a : Cs u f) (b : Cs v g) : Cs (fun n => u n + v n) (f + g) :=
  ⟨fun n => (a.1 n).add (b.1 n), a.2.1.add b.2.1, fun k => by simpa using (a.2.2 k).add (b.2.2 k)⟩
lemma Cs.smul {u f} {c : ℕ → ℝ} {d} (h : Tendsto c atTop (𝓝 d)) (a : Cs u f) : Cs (fun n => c n • u n) (d • f) :=
  ⟨fun n => (a.1 n).mul_left (f := fun _ => c n), a.2.1.smul h, fun k => by simpa using (a.2.2 k).smul h⟩
lemma cutoff (f : SF) : ∃ u, Cs u f := by
  let b : ContDiffBump (0 : Space) := ⟨1, 2, by simp, by simp⟩
  let θ : SF := b.hasCompactSupport.toSchwartzMap b.contDiff
  have t0 : θ 0 = 1 := b.one_of_mem_closedBall (by simp [b])
  let c (n : ℕ) : ℝ := 1 / (n + 1)
  have c0 (n) : c n ≠ 0 := by positivity
  have ct : Tendsto c atTop (𝓝 0) := tendsto_one_div_add_atTop_nhds_zero_nat
  have A (g f : SF) : ∃ u : ℕ → SF, (∀ n, ⇑(u n) = fun x => g (c n • x) * f x) ∧ Cv u (g 0 • f) := by
    have e (n) : ⇑(SchwartzMap.smulLeftCLM ℝ (fun x : Space => g (c n • x)) f) = fun x => g (c n • x) * f x :=
      SchwartzMap.smulLeftCLM_apply (g.hasTemperateGrowth.comp (by fun_prop)) f
    refine ⟨_, e, ⟨SchwartzMap.seminorm ℝ 0 0 g ^ 2 • ml f f, fun n x => ?_⟩, fun x => ?_⟩
    --> n : ℕ;  x : Space
    --> ⊢ ((fun n => (SchwartzMap.smulLeftCLM ℝ fun x => g (c n • x)) f) n) x ^ 2 ≤ ((SchwartzMap.seminorm ℝ 0 0) g ^ 2 • (ml f) f) x
    · simp only [e, smul_apply, ml_apply, ← sq, mul_pow, smul_eq_mul]; rw [← sq_abs]; gcongr; /-> ⊢ |g (c n • x)| ≤ (SchwartzMap.seminorm ℝ 0 0) g -/ exact sfb g _
    --> x : Space
    --> ⊢ Tendsto (fun x_1 => ((fun n => (SchwartzMap.smulLeftCLM ℝ fun x => g (c n • x)) f) x_1) x) atTop (𝓝 ((g 0 • f) x))
    · simp only [e]; /-> ⊢ Tendsto (fun x_1 => g (c x_1 • x) * f x) atTop (𝓝 ((g 0 • f) x)) -/ simpa using ((g.continuous.tendsto _).comp (ct.smul_const x)).mul_const (f x)
  choose U e h using A
  --> U : SF → SF → ℕ → SF;  e : ∀ (g f : SF) (n : ℕ), ⇑(U g f n) = fun x => g (c n • x) * f x
  --> h : ∀ (g f : SF), Cv (U g f) (g 0 • f)
  refine ⟨U θ f, fun n => by rw [e]; exact (b.hasCompactSupport.comp_smul (c0 n)).mul_right, by simpa [t0] using h θ f, fun k => ?_⟩
  --> k : Fin 3  ⊢ Cv (fun n => (Dk k) (U θ f n)) ((Dk k) f)
  convert ((h (Dk k θ) f).smul ct).add (h θ (Dk k f)) using 1
  --> ⊢ (fun n => (Dk k) (U θ f n)) = fun n => c n • U ((Dk k) θ) f n + U θ ((Dk k) f) n
  · ext n x; apply lineD (SchwartzMap.differentiableAt _)
    --> n : ℕ;  x : Space
    --> ⊢ HasDerivAt (fun t => (U θ f n) (x + t • ek k)) ((c n • U ((Dk k) θ) f n + U θ ((Dk k) f) n) x) 0
    have := (((sfD θ k (c n • x) _).comp 0 ((hasDerivAt_id' (0:ℝ)).const_mul (c n))).fun_mul (sfD f k x 0))
    --> this : HasDerivAt (fun i => ((fun t => θ (c n • x + t • ek k)) ∘ fun y => c n * y) i * f (x + i • ek k)) (((Dk k) θ) (c n • x + (c n * 0) • ek k) * (c n * 1) * f (x + 0 • ek k) + ((fun t => θ (c n • x + t • ek k)) ∘ fun y => c n * y) 0 * ((Dk k) f) (x + 0 • ek k)) 0
    simp only [add_apply, smul_apply, e]
    --> ⊢ HasDerivAt (fun t => θ (c n • (x + t • ek k)) * f (x + t • ek k)) (c n • (((Dk k) θ) (c n • x) * f x) + θ (c n • x) * ((Dk k) f) x) 0
    convert! this using 1 <;> simp [mul_smul]; /-> ⊢ c n * (((Dk k) θ) (c n • x) * f x) = ((Dk k) θ) (c n • x) * c n * f x -/ ring
  --> ⊢ (Dk k) f = 0 • ((Dk k) θ) 0 • f + θ 0 • (Dk k) f
  · simp [t0]
lemma approx {m} {φ : Fin m → SF} (h : ON φ) : ∃ u : Fin m → ℕ → SF, (∀ i, Cs (u i) (φ i)) ∧ ∀ᶠ n in atTop, ON (u · n) := by
  induction m with
  --> φ : Fin 0 → SF  ⊢ ∃ u, (∀ (i : Fin 0), Cs (u i) (φ i)) ∧ ∀ᶠ (n : ℕ) in atTop, ON fun x => u x n
  | zero => exact ⟨0, fun i => i.elim0, .of_forall fun _ i => i.elim0⟩
  | succ m ih =>
    --> ih : ∀ {φ : Fin m → SF}, ON φ → ∃ u, (∀ (i : Fin m), Cs (u i) (φ i)) ∧ ∀ᶠ (n : ℕ) in atTop, ON fun x => u x n
    --> φ : Fin (m + 1) → SF
    --> ⊢ ∃ u, (∀ (i : Fin (m + 1)), Cs (u i) (φ i)) ∧ ∀ᶠ (n : ℕ) in atTop, ON fun x => u x n
    obtain ⟨u, a, b⟩ := ih (φ := fun i => φ i.succ) fun i j => by simp [h _ _]
    --> u : Fin m → ℕ → SF;  a : ∀ (i : Fin m), Cs (u i) (φ i.succ)
    --> b : ∀ᶠ (n : ℕ) in atTop, ON fun x => u x n
    obtain ⟨v, c⟩ := cutoff (φ 0)
    --> v : ℕ → SF;  c : Cs v (φ 0)
    have d (s : Finset (Fin m)) : Cs (fun n => v n - ∑ i ∈ s, ip (u i n) (v n) • u i n) (φ 0) := by
      induction s using Finset.induction with
      --> ⊢ Cs (fun n => v n - ∑ i ∈ ∅, (ip (u i n)) (v n) • u i n) (φ 0)
      | empty => simpa using c
      | insert i s hi k =>
        --> i : Fin m;  hi : i ∉ s;  k : Cs (fun n => v n - ∑ i ∈ s, (ip (u i n)) (v n) • u i n) (φ 0)
        --> ⊢ Cs (fun n => v n - ∑ i ∈ insert i s, (ip (u i n)) (v n) • u i n) (φ 0)
        convert k.add ((a i).smul ((a i).2.1.ip c.2.1).neg) using 1
        --> ⊢ … = fun n => v n - ∑ i ∈ s, (ip (u i n)) (v n) • u i n + -(ip (u i n)) (v n) • u i n
        · ext1 n; rw [sum_insert hi]; /-> n : ℕ  ⊢ v n - ((ip (u i n)) (v n) • u i n + ∑ x ∈ s, (ip (u x n)) (v n) • u x n) = … -/ module
        --> ⊢ φ 0 = φ 0 + -(ip (φ i.succ)) (φ 0) • φ i.succ
        · simp [h _ _]
    obtain ⟨w, d, o⟩ : ∃ w, Cs w (φ 0) ∧ ∀ n, ON (u · n) → ∀ i, ip (u i n) (w n) = 0 := ⟨_, d univ, fun n k i => by simp [k _ _]⟩
    have t := d.2.1.ip d.2.1; rw [h, if_pos rfl] at t
    --> t : Tendsto (fun n => (ip (w n)) (w n)) atTop (𝓝 1)
    refine ⟨Fin.cons (fun n => (√(ip (w n) (w n)))⁻¹ • w n) u, Fin.cases (by simpa using d.smul (t.sqrt.inv₀ (by simp))) (by simpa using a), ?_⟩
    --> ⊢ ∀ᶠ (n : ℕ) in atTop, ON fun x => Fin.cons (fun n => (√((ip (w n)) (w n)))⁻¹ • w n) u x n
    filter_upwards [b, t.eventually_const_lt one_pos] with n b p i j
    --> n : ℕ;  b : ON fun x => u x n;  p : 0 < (ip (w n)) (w n);  i j : Fin (m + 1)
    --> ⊢ (ip ((fun x => …) i)) ((fun x => Fin.cons (fun n => (√((ip (w n)) (w n)))⁻¹ • w n) u x n) j) = if i = j then 1 else 0
    cases i using Fin.cases <;> cases j using Fin.cases <;> simp [b _ _, o n b, ip_comm (w n) (u _ _), (Fin.succ_ne_zero _).symm]
    --> ⊢ (√((ip (w n)) (w n)))⁻¹ * ((√((ip (w n)) (w n)))⁻¹ * (ip (w n)) (w n)) = 1
    field_simp; /-> ⊢ (ip (w n)) (w n) = √((ip (w n)) (w n)) ^ 2 -/ rw [sq_sqrt p.le]
lemma approx2 {m} {φ : Fin m → SF} (h : ON φ) : ∃ u : ℕ → Fin m → SF, (∀ᶠ n in atTop, AreOrbitals fun i => ⇑(u n i)) ∧ Cw (fun n => den (u n)) (den φ) ∧ Tendsto (fun n => OS (u n)) atTop (𝓝 (OS φ)) := by
  obtain ⟨u, a, b⟩ := approx h
  --> u : Fin m → ℕ → SF;  a : ∀ (i : Fin m), Cs (u i) (φ i);  b : ∀ᶠ (n : ℕ) in atTop, ON fun x => u x n
  have c : Cw (fun n => den (u · n)) (den φ) := by
    unfold den
    --> ⊢ Cw (fun n => ∑ j, (ml ((fun x => u x n) j)) ((fun x => u x n) j)) (∑ j, (ml (φ j)) (φ j))
    induction (univ : Finset (Fin m)) using Finset.induction with
    --> ⊢ Cw (fun n => ∑ j ∈ ∅, (ml ((fun x => u x n) j)) ((fun x => u x n) j)) (∑ j ∈ ∅, (ml (φ j)) (φ j))
    | empty => exact ⟨⟨0, by simp⟩, by simp⟩
    --> i : Fin m;  s : Finset (Fin m);  hi : i ∉ s
    --> k : Cw (fun n => ∑ j ∈ s, (ml ((fun x => u x n) j)) ((fun x => u x n) j)) (∑ j ∈ s, (ml (φ j)) (φ j))
    --> ⊢ Cw (fun n => ∑ j ∈ insert i s, …) (∑ j ∈ insert i s, (ml (φ j)) (φ j))
    | insert i s hi k => simpa only [sum_insert hi] using ((a i).2.1.mul (a i).2.1).add k
  refine ⟨fun n i => u i n, b.mono fun n b => ⟨fun i => ⟨(u i n).smooth ⊤, (a i).1 n⟩, b⟩, c, ?_⟩
  --> ⊢ Tendsto (fun n => OS ((fun n i => u i n) n)) atTop (𝓝 (OS φ))
  obtain ⟨⟨W, w⟩, c⟩ := c
  --> c : ∀ (x : Space), Tendsto (fun x_1 => ((fun n => den fun x => u x n) x_1) x) atTop (𝓝 ((den φ) x))
  --> W : SF;  w : ∀ (n : ℕ) (x : Space), ‖((fun n => den fun x => u x n) n) x‖ ≤ W x
  refine ((tendsto_finset_sum _ fun i _ => tendsto_finset_sum _ fun k _ => ((a i).2.2 k).ip ((a i).2.2 k)).div_const 2).sub (.const_mul _ ?_)
  --> ⊢ Tendsto (fun n => ∫ (x : Space), (den ((fun n i => u i n) n)) x ^ (4 / 3)) atTop (𝓝 (∫ (x : Space), (den φ) x ^ (4 / 3)))
  refine tendsto_integral_of_dominated_convergence _ (fun n => (i43 _ (den_nn _)).1) (i43 W fun x => (norm_nonneg _).trans (w 0 x)) (fun n => .of_forall fun x => ?_) (.of_forall fun x => (c x).rpow_const (by norm_num))
  --> n : ℕ;  x : Space  ⊢ ‖(den ((fun n i => u i n) n)) x ^ (4 / 3)‖ ≤ W x ^ (4 / 3)
  rw [norm_rpow_of_nonneg (den_nn _ _)]; gcongr; /-> ⊢ ‖(den ((fun n i => u i n) n)) x‖ ≤ W x -/ exact w n x
lemma final {L U : ℝ} (l : ∀ (α : Fin 25 → SF) (β : Fin 24 → SF), ON α → ON β → (∀ i, HasCompactSupport (α i)) → (∀ i, HasCompactSupport (β i)) → L ≤ KS α β)
    (h : ∃ (α : Fin 25 → SF) (β : Fin 24 → SF), ON α ∧ ON β ∧ KS α β < U) : Claim L ∧ ¬Claim U := by
  obtain ⟨α, β, a, b, h⟩ := h
  --> α : Fin 25 → SF;  β : Fin 24 → SF;  a : ON α;  b : ON β;  h : KS α β < U
  obtain ⟨u, u1, u2, u3⟩ := approx2 a
  --> u : ℕ → Fin 25 → SF;  u1 : ∀ᶠ (n : ℕ) in atTop, AreOrbitals fun i => ⇑(u n i)
  --> u2 : Cw (fun n => den (u n)) (den α);  u3 : Tendsto (fun n => OS (u n)) atTop (𝓝 (OS α))
  obtain ⟨v, v1, v2, v3⟩ := approx2 b
  --> v : ℕ → Fin 24 → SF;  v1 : ∀ᶠ (n : ℕ) in atTop, AreOrbitals fun i => ⇑(v n i)
  --> v2 : Cw (fun n => den (v n)) (den β);  v3 : Tendsto (fun n => OS (v n)) atTop (𝓝 (OS β))
  obtain ⟨⟨W, w⟩, c⟩ := u2.add v2
  --> c : ∀ (x : Space), Tendsto (fun x_1 => ((fun n => den (u n) + den (v n)) x_1) x) atTop (𝓝 ((den α + den β) x))
  --> W : SF;  w : ∀ (n : ℕ) (x : Space), ‖((fun n => den (u n) + den (v n)) n) x‖ ≤ W x
  have T : Tendsto (fun n => KS (u n) (v n)) atTop (𝓝 (KS α β)) := by
    refine (u3.add v3).add (((Tendsto.div_const ?_ 2).const_add _).sub (tendsto_list_sum _ fun R _ => .const_mul _ ?_))
    --> ⊢ Tendsto (fun n => (CP (den (u n) + den (v n))) (den (u n) + den (v n))) atTop (𝓝 ((CP (den α + den β)) (den α + den β)))
    · refine tendsto_integral_of_dominated_convergence _ (fun n => (cip _ _).1) (cip W W) (fun n => .of_forall fun x => ?_) (.of_forall fun x => ((c _).mul (c _)).div_const _)
      --> n : ℕ;  x : Space × Space
      --> ⊢ ‖(den (u n) + den (v n)) x.1 * (den (u n) + den (v n)) x.2 / ‖x.1 - x.2‖‖ ≤ W x.1 * W x.2 / ‖x.1 - x.2‖
      rw [norm_div, norm_norm]; /-> ⊢ ‖(den (u n) + den (v n)) x.1 * (den (u n) + den (v n)) x.2‖ / ‖x.1 - x.2‖ ≤ W x.1 * W x.2 / ‖x.1 - x.2‖ -/ exact div_le_div_of_nonneg_right (norm_mul_le_of_le (w _ _) (w _ _)) (norm_nonneg _)
    --> R : ℝ × Space;  x✝ : R ∈ nuclei
    --> ⊢ Tendsto (fun n => (PO R.2) (den (u n) + den (v n))) atTop (𝓝 ((PO R.2) (den α + den β)))
    · refine tendsto_integral_of_dominated_convergence _ (fun n => (ci1 _ _).1) (ci1 W R.2) (fun n => .of_forall fun x => ?_) (.of_forall fun x => (c _).div_const _)
      --> n : ℕ;  x : Space  ⊢ ‖(den (u n) + den (v n)) x / ‖x - R.2‖‖ ≤ W x / ‖x - R.2‖
      rw [norm_div, norm_norm]; /-> ⊢ ‖(den (u n) + den (v n)) x‖ / ‖x - R.2‖ ≤ W x / ‖x - R.2‖ -/ exact div_le_div_of_nonneg_right (w _ _) (norm_nonneg _)
  obtain ⟨n, p, q, r⟩ := (u1.and (v1.and (T.eventually_lt_const h))).exists
  --> n : ℕ;  p : AreOrbitals fun i => ⇑(u n i);  q : AreOrbitals fun i => ⇑(v n i);  r : KS (u n) (v n) < U
  have lb : L ∈ lowerBounds {E | ∃ (α : Fin 25 → Space → ℝ) (β : Fin 24 → Space → ℝ), AreOrbitals α ∧ AreOrbitals β ∧ E = kohnSham nuclei α β} := by
    rintro _ ⟨α, β, a, b, rfl⟩
    --> a✝ : ON α✝;  b✝ : ON β✝;  h : KS α✝ β✝ < U;  u2 : Cw (fun n => den (u n)) (den α✝)
    --> u3 : Tendsto (fun n => OS (u n)) atTop (𝓝 (OS α✝));  v2 : Cw (fun n => den (v n)) (den β✝)
    --> v3 : Tendsto (fun n => OS (v n)) atTop (𝓝 (OS β✝))
    --> c : ∀ (x : Space), Tendsto (fun x_1 => ((fun n => den (u n) + den (v n)) x_1) x) atTop (𝓝 ((den α✝ + den β✝) x))
    --> T : Tendsto (fun n => KS (u n) (v n)) atTop (𝓝 (KS α✝ β✝));  α : Fin 25 → Space → ℝ
    --> β : Fin 24 → Space → ℝ;  a : AreOrbitals α;  b : AreOrbitals β  ⊢ L ≤ kohnSham nuclei α β
    exact (l (fun i => (a.1 i).2.toSchwartzMap (a.1 i).1) (fun i => (b.1 i).2.toSchwartzMap (b.1 i).1) a.2 b.2 (fun i => (a.1 i).2) fun i => (b.1 i).2).trans_eq (KS_eq _ _).symm
  exact ⟨le_csInf ⟨_, _, _, p, q, rfl⟩ lb, not_le.2 (csInf_lt_of_lt ⟨_, lb⟩ ⟨_, _, p, q, (KS_eq _ _).symm⟩ r)⟩
open Numerics
def X3 (x : Space) (d : ℕ) : ℝ := if d = 0 then x 0 else if d = 1 then x 1 else x 2
def V3' (c : ℕ → ℝ) : Space := !₂[c 0, c 1, c 2]
@[fun_prop] lemma X3c (d) : Continuous (X3 · d) := by unfold X3; /-> ⊢ Continuous fun x => if d = 0 then x.ofLp 0 else if d = 1 then x.ofLp 1 else x.ofLp 2 -/ split_ifs <;> fun_prop
lemma all3 {p : ℕ → Prop} : (∀ d < 3, p d) ↔ p 0 ∧ p 1 ∧ p 2 := by simp [Nat.forall_lt_succ_right, and_assoc, -Order.lt_two_iff, -Nat.lt_one_iff, -Order.lt_one_iff]
lemma p3 (f : ℕ → ℝ) : ∏ d ∈ range 3, f d = f 0 * f 1 * f 2 := by simp [prod_range_succ]
lemma s3 (f : ℕ → ℝ) : ∑ d ∈ range 3, f d = f 0 + f 1 + f 2 := by simp [sum_range_succ]
lemma s2 (f : ℕ → ℝ) : ∑ d ∈ range 2, f d = f 0 + f 1 := by simp [sum_range_succ]
lemma p8 (f : ℕ → ℕ → ℝ) : ∑ g ∈ range 8, ∏ d ∈ range 3, f d (bit g d) = ∏ d ∈ range 3, (f d 0 + f d 1) := by
  simp [p3, sum_range_succ, bit]; /-> ⊢ f 0 0 * f 1 0 * f 2 0 + f 0 1 * f 1 0 * f 2 0 + f 0 0 * f 1 1 * f 2 0 + f 0 1 * f 1 1 * f 2 0 + f 0 0 * f 1 0 * f 2 1 + f 0 1 * f 1 0 * f 2 1 + f 0 0 * f 1 1 * f 2 1 + f 0 1 * f 1 1 * f 2 1 = (f 0 0 + f 0 1) * (f 1 0 + f 1 1) * (f 2 0 + f 2 1) -/ ring
def sp (f : ℕ → ℝ → ℝ) (x : Space) := ∏ d ∈ range 3, f d (X3 x d)
lemma sp_eq (f x) : sp f x = f 0 (x 0) * f 1 (x 1) * f 2 (x 2) := by simp [sp, p3, X3]
lemma sp_mul (f g x) : sp f x * sp g x = sp (fun d t => f d t * g d t) x := by simp [sp, prod_mul_distrib]
def e3 : ℝ × ℝ × ℝ ≃ᵐ Space := ((MeasurableEquiv.prodCongr (.refl ℝ) MeasurableEquiv.finTwoArrow.symm).trans (MeasurableEquiv.piFinSuccAbove (fun _ : Fin 3 => ℝ) 0).symm).trans (MeasurableEquiv.toLp 2 _)
lemma e3m : MeasurePreserving e3 := (PiLp.volume_preserving_toLp _).comp ((volume_preserving_piFinSuccAbove (fun _ : Fin 3 => ℝ) 0).symm.comp ((MeasurePreserving.id volume).prod (volume_preserving_finTwoArrow ℝ).symm))
lemma e3e (z) : e3 z = !₂[z.1, z.2.1, z.2.2] := by ext i; fin_cases i <;> rfl
lemma sp_e3 (f z) : sp f (e3 z) = f 0 z.1 * (f 1 z.2.1 * f 2 z.2.2) := by simp [sp_eq, e3e, mul_assoc]
lemma sp_int (f) : ∫ x, sp f x = ∏ d ∈ range 3, ∫ t, f d t := by
  rw [← e3m.integral_comp', p3, mul_assoc, ← integral_prod_mul, ← integral_prod_mul]; simp only [sp_e3]; /-> ⊢ ∫ (x : ℝ × ℝ × ℝ), f 0 x.1 * (f 1 x.2.1 * f 2 x.2.2) ∂volume = ∫ (z : ℝ × ℝ × ℝ), f 0 z.1 * (f 1 z.2.1 * f 2 z.2.2) ∂volume.prod (volume.prod volume) -/ rfl
lemma sp_i {f} (h : ∀ d, Integrable (f d)) : Integrable (sp f) := by
  rw [← e3m.integrable_comp_emb e3.measurableEmbedding]; simp only [Function.comp_def, sp_e3]
  --> ⊢ Integrable (fun x => f 0 x.1 * (f 1 x.2.1 * f 2 x.2.2)) volume
  exact (h 0).mul_prod ((h 1).mul_prod (h 2))
lemma sgc (p) : sg p = 1 ∨ sg p = -1 := by unfold sg; split_ifs <;> simp
@[simp] lemma sg0 : sg 0 = 1 := by simp [sg]
@[simp] lemma sg1 : sg 1 = -1 := by simp [sg]
@[simp] lemma sg2 (p) : sg p ^ 2 = 1 := by rcases sgc p with h | h <;> simp [h]
@[simp] lemma sga (p) : |sg p| = 1 := by rcases sgc p with h | h <;> simp [h]
lemma bitc (g d) : bit g d = 0 ∨ bit g d = 1 := by unfold bit; /-> ⊢ (if d = 0 then g % 2 else if d = 1 then g / 2 % 2 else g / 4 % 2) = 0 ∨ (if d = 0 then g % 2 else if d = 1 then g / 2 % 2 else g / 4 % 2) = 1 -/ split_ifs <;> omega
@[simp] lemma bit16 (d) : bit 16 d = 0 := by simp [bit]
def rf (g : ℕ) : Space ≃ₗᵢ[ℝ] Space := LinearIsometry.toLinearIsometryEquiv ⟨⟨⟨fun x => WithLp.toLp 2 fun k => sg (bit g k) * x k,
  fun x y => by ext; simp [mul_add]⟩, fun c x => by ext; simp; ring⟩, fun x => by simp [EuclideanSpace.norm_eq]⟩ rfl
@[simp] lemma rf_ap (g x k) : rf g x k = sg (bit g k) * x k := rfl
lemma rf_X (g x d) : X3 (rf g x) d = sg (bit g d) * X3 x d := by unfold X3; /-> ⊢ (if d = 0 then ((rf g) x).ofLp 0 else if d = 1 then ((rf g) x).ofLp 1 else ((rf g) x).ofLp 2) = sg (bit g d) * if d = 0 then x.ofLp 0 else if d = 1 then x.ofLp 1 else x.ofLp 2 -/ split_ifs <;> simp [*, bit]
@[simp] lemma rf_rf (g x) : rf g (rf g x) = x := by ext; /-> i✝ : Fin 3  ⊢ ((rf g) ((rf g) x)).ofLp i✝ = x.ofLp i✝ -/ simp [← mul_assoc, ← sq]
lemma rf_int (g) (f : Space → ℝ) : ∫ x, f (rf g x) = ∫ x, f x := integral_comp (rf g) f
lemma rf_i (g) {f : Space → ℝ} (h : Integrable f) : Integrable fun x => f (rf g x) := (integrable_comp (rf g) f).2 h
def ch (s g : ℕ) := ∏ d ∈ range 3, sg (bit s d * bit g d)
@[simp] lemma ch16 (g) : ch 16 g = 1 := by simp [ch]
@[simp] lemma ch2 (s g) : ch s g ^ 2 = 1 := by simp [ch, ← prod_pow]
lemma chne {s t} (h : s % 8 ≠ t % 8) : ∃ g, ch s g * ch t g = -1 := by
  by_contra! c
  --> c : ∀ (g : ℕ), ch s g * ch t g ≠ -1  ⊢ False
  have a := c 1; have b := c 2; have c := c 4
  --> a : ch s 1 * ch t 1 ≠ -1;  b : ch s 2 * ch t 2 ≠ -1;  c : ch s 4 * ch t 4 ≠ -1
  simp [ch, p3, bit, sg] at a b c
  --> a : ¬(if t % 2 = 0 then if s % 2 = 0 then 1 else -1 else -if s % 2 = 0 then 1 else -1) = -1
  --> b : ¬(if t / 2 % 2 = 0 then if s / 2 % 2 = 0 then 1 else -1 else -if s / 2 % 2 = 0 then 1 else -1) = -1
  --> c : ¬(if t / 4 % 2 = 0 then if s / 4 % 2 = 0 then 1 else -1 else -if s / 4 % 2 = 0 then 1 else -1) = -1
  grind
def Par (s) (f : Space → ℝ) := ∀ g x, f (rf g x) = ch s g * f x
lemma sp_par {s f} (h : ∀ d t, f d (-t) = sg (bit s d) * f d t) : Par s (sp f) := fun g x => by
  --> ⊢ sp f ((rf g) x) = ch s g * sp f x
  simp only [sp, ch, ← prod_mul_distrib, rf_X]; congr 1; ext d
  --> d : ℕ  ⊢ f d (sg (bit g d) * X3 x d) = sg (bit s d * bit g d) * f d (X3 x d)
  rcases bitc g d with e | e <;> simp [e, h]
lemma Par.ip {s t} {f g : SF} (a : Par s f) (b : Par t g) (h : s % 8 ≠ t % 8) : ip f g = 0 := by
  obtain ⟨k, e⟩ := chne h
  --> k : ℕ;  e : ch s k * ch t k = -1
  have := rf_int k fun x => f x * g x
  --> this : ∫ (x : Space), f ((rf k) x) * g ((rf k) x) = ∫ (x : Space), f x * g x
  simp only [a _ _, b _ _, mul_mul_mul_comm (ch s k), e, integral_const_mul] at this
  --> this : -1 * ∫ (a : Space), f a * g a = ∫ (x : Space), f x * g x
  rw [ip_eq]; /-> ⊢ ∫ (x : Space), f x * g x = 0 -/ linarith
lemma Par.kk {s t f g} (a : Par s f) (b : Par t g) (h : s % 8 ≠ t % 8) (c) : KK c f g = 0 := by
  obtain ⟨k, e⟩ := chne h
  --> k : ℕ;  e : ch s k * ch t k = -1
  have := ((rf k).measurePreserving.prod (rf k).measurePreserving).integral_comp ((rf k).toHomeomorph.prodCongr (rf k).toHomeomorph).measurableEmbedding fun z => f z.1 * g z.2 * exp (-(c * ‖z.1 - z.2‖ ^ 2))
  --> this : ∫ (x : Space × Space), f (Prod.map (⇑(rf k)) (⇑(rf k)) x).1 * g (Prod.map (⇑(rf k)) (⇑(rf k)) x).2 * rexp (-(c * ‖(Prod.map (⇑(rf k)) (⇑(rf k)) x).1 - (Prod.map (⇑(rf k)) (⇑(rf k)) x).2‖ ^ 2)) ∂volume.prod volume = ∫ (y : Space × Space), f y.1 * g y.2 * rexp (-(c * ‖y.1 - y.2‖ ^ 2)) ∂volume.prod volume
  simp only [Prod.map, a _ _, b _ _, show ∀ x y, ch s k * x * (ch t k * y) = -(x * y) from fun x y => by linear_combination x * y * e, ← map_sub, LinearIsometryEquiv.norm_map, neg_mul, one_mul, integral_neg] at this
  --> this : -∫ (a : Space × Space), f a.1 * g a.2 * rexp (-(c * ‖a.1 - a.2‖ ^ 2)) ∂volume.prod volume = …
  change -KK c f g = KK c f g at this; linarith
lemma Par.sum {s ι} (t : Finset ι) (c : ι → ℝ) {f : ι → SF} (h : ∀ i, Par s (f i)) : Par s (∑ i ∈ t, c i • f i : SF) := fun g x => by
  --> ⊢ (∑ i ∈ t, c i • f i) ((rf g) x) = ch s g * (∑ i ∈ t, c i • f i) x
  simp [h _ g x, mul_sum, mul_left_comm]
def Bx (l h : ℕ → ℝ) : Set Space := {x | ∀ d < 3, X3 x d ∈ Set.Ioc (l d) (h d)}
def ind (l h t : ℝ) : ℝ := if l < t ∧ t ≤ h then 1 else 0
lemma ind_mul (l h t) (f : ℝ → ℝ) : ind l h t * f t = (Set.Ioc l h).indicator f t := by simp [ind, Set.indicator]
lemma ind_int {l h} (e : l ≤ h) (f : ℝ → ℝ) : ∫ t, ind l h t * f t = ∫ t in l..h, f t := by
  simp only [ind_mul]; rw [integral_indicator measurableSet_Ioc, intervalIntegral.integral_of_le e]
lemma ind_i (l h) {f : ℝ → ℝ} (c : Continuous f) : Integrable fun t => ind l h t * f t := by
  simp only [ind_mul]; /-> ⊢ Integrable (fun t => (Set.Ioc l h).indicator f t) volume -/ exact c.integrableOn_Ioc.integrable_indicator measurableSet_Ioc
lemma Bx_e3 (l h) : e3 ⁻¹' Bx l h = Set.Ioc (l 0) (h 0) ×ˢ Set.Ioc (l 1) (h 1) ×ˢ Set.Ioc (l 2) (h 2) := by
  ext; simp only [Bx, all3]; /-> x✝ : ℝ × ℝ × ℝ  ⊢ x✝ ∈ ⇑e3 ⁻¹' {x | X3 x 0 ∈ Set.Ioc (l 0) (h 0) ∧ X3 x 1 ∈ Set.Ioc (l 1) (h 1) ∧ X3 x 2 ∈ Set.Ioc (l 2) (h 2)} ↔ x✝ ∈ … -/ simp [X3, e3e]
lemma Bx_m (l h) : MeasurableSet (Bx l h) := by rw [← e3.measurableSet_preimage, Bx_e3]; /-> ⊢ MeasurableSet (Set.Ioc (l 0) (h 0) ×ˢ Set.Ioc (l 1) (h 1) ×ˢ Set.Ioc (l 2) (h 2)) -/ measurability
lemma Bx_ind (l h x) (f : Space → ℝ) : sp (fun d => ind (l d) (h d)) x * f x = (Bx l h).indicator f x := by
  simp [sp, ind, prod_boole, Set.indicator, Bx]
lemma Bx_int (l h) (f : Space → ℝ) : ∫ x in Bx l h, f x = ∫ x, sp (fun d => ind (l d) (h d)) x * f x := by
  simp only [Bx_ind, integral_indicator (Bx_m l h)]
lemma Bx_ii (l h : ℕ → ℝ) {f : Space → ℝ} (i : Integrable f) : Integrable fun x => sp (fun d => ind (l d) (h d)) x * f x := by
  simp only [Bx_ind]; /-> ⊢ Integrable (fun x => (Bx l h).indicator f x) volume -/ exact i.indicator (Bx_m l h)
lemma Bx_i (l h) {f : Space → ℝ} (c : Continuous f) : IntegrableOn f (Bx l h) := by
  rw [← e3m.integrableOn_comp_preimage e3.measurableEmbedding, Bx_e3]
  --> ⊢ IntegrableOn (f ∘ ⇑e3) (Set.Ioc (l 0) (h 0) ×ˢ Set.Ioc (l 1) (h 1) ×ˢ Set.Ioc (l 2) (h 2)) volume
  refine (ContinuousOn.integrableOn_compact (isCompact_Icc.prod (isCompact_Icc.prod isCompact_Icc)) (Continuous.continuousOn ?_)).mono_set (Set.prod_mono Set.Ioc_subset_Icc_self (Set.prod_mono Set.Ioc_subset_Icc_self Set.Ioc_subset_Icc_self))
  --> ⊢ Continuous (f ∘ ⇑e3)
  simp only [Function.comp_def, e3e]; /-> ⊢ Continuous fun x => f !₂[x.1, x.2.1, x.2.2] -/ fun_prop
lemma Bx_sp {l h : ℕ → ℝ} (e : ∀ d < 3, l d < h d) (f) : ∫ x in Bx l h, sp f x = ∏ d ∈ range 3, ∫ t in l d..h d, f d t := by
  simp only [Bx_int, sp_mul, sp_int]; /-> ⊢ ∏ d ∈ range 3, ∫ (t : ℝ), ind (l d) (h d) t * f d t = ∏ d ∈ range 3, ∫ (t : ℝ) in l d..h d, f d t -/ exact prod_congr rfl fun d m => ind_int (e d (mem_range.1 m)).le _
lemma Bx_vol {l h : ℕ → ℝ} (e : ∀ d < 3, l d < h d) : volume.real (Bx l h) = ∏ d ∈ range 3, (h d - l d) := by
  simpa [sp] using Bx_sp e fun _ _ => 1
lemma Bx_fin (l h) : volume (Bx l h) ≠ ⊤ := by simpa [lt_top_iff_ne_top] using Bx_i l h (f := fun _ => 1) continuous_const
lemma rf_ind (l h g) (f : Space → ℝ) : ∫ x in Bx l h, f (rf g x) = ∫ x, sp (fun d => ind (l d) (h d)) (rf g x) * f x := by
  rw [Bx_int, ← rf_int g]; /-> ⊢ ∫ (x : Space), … * f ((rf g) ((rf g) x)) = ∫ (x : Space), sp (fun d => ind (l d) (h d)) ((rf g) x) * f x -/ simp only [rf_rf]
def bs (s : ℕ) (l h : ℕ → ℝ) := sp fun d t => ind (l d) (h d) t + sg (bit s d) * ind (l d) (h d) (-t)
lemma bs_int (s l h) {f : Space → ℝ} (i : Integrable f) : ∫ x, bs s l h x * f x = ∑ g ∈ range 8, ch s g * ∫ x in Bx l h, f (rf g x) := by
  simp only [rf_ind, ← integral_const_mul]
  --> ⊢ ∫ (x : Space), bs s l h x * f x = ∑ x ∈ range 8, ∫ (a : Space), ch s x * (sp (fun d => ind (l d) (h d)) ((rf x) a) * f a)
  rw [← integral_finset_sum _ fun g _ => .const_mul (by simpa using rf_i g (Bx_ii l h (rf_i g i))) _]
  --> ⊢ ∫ (x : Space), bs s l h x * f x = ∫ (a : Space), ∑ i ∈ range 8, ch s i * (sp (fun d => ind (l d) (h d)) ((rf i) a) * f a)
  congr 1; ext x; simp only [← mul_assoc, ← sum_mul, ch, sp, rf_X, ← prod_mul_distrib, bs]
  --> x : Space
  --> ⊢ (∏ x_1 ∈ range 3, (ind (l x_1) (h x_1) (X3 x x_1) + sg (bit s x_1) * ind (l x_1) (h x_1) (-X3 x x_1))) * f x = (∑ i ∈ range 8, ∏ x_1 ∈ range 3, sg (bit s x_1 * bit i x_1) * ind (l x_1) (h x_1) (sg (bit i x_1) * X3 x x_1)) * f x
  rw [p8 fun d b => sg (bit s d * b) * ind (l d) (h d) (sg b * X3 x d)]; /-> ⊢ … = (∏ d ∈ range 3, (sg (bit s d * 0) * ind (l d) (h d) (sg 0 * X3 x d) + sg (bit s d * 1) * ind (l d) (h d) (sg 1 * X3 x d))) * f x -/ simp
def Out (x : Space) := ∃ d < 3, 256 ≤ |X3 x d|
structure Part' (n : ℕ) (l h : ℕ → ℕ → ℝ) : Prop where
  v : ∑ j ∈ range n, ∏ d ∈ range 3, (h j d - l j d) = 16777216
  b : ∀ j < n, ∀ d < 3, 0 ≤ l j d ∧ l j d < h j d ∧ h j d ≤ 256
  s : ∀ j < n, ∀ i < j, ∃ d < 3, h i d ≤ l j d ∨ h j d ≤ l i d
lemma Part'.le {n l h} (P : Part' n l h) {f : Space → ℝ} (i : Integrable f) (o : ∀ x, Out x → f x ≤ 0) :
    ∫ x, f x ≤ ∑ j ∈ range n, ∑ g ∈ range 8, ∫ x in Bx (l j) (h j), f (rf g x) := by
  have dj : Set.PairwiseDisjoint ↑(range n) fun j => Bx (l j) (h j) := fun a ha b hb ne => Set.disjoint_left.2 fun x p q => by
    --> a : ℕ;  ha : a ∈ ↑(range n);  b : ℕ;  hb : b ∈ ↑(range n);  ne : a ≠ b;  x : Space
    --> p : x ∈ (fun j => Bx (l j) (h j)) a;  q : x ∈ (fun j => Bx (l j) (h j)) b  ⊢ False
    rcases ne.lt_or_gt with e | e
    --> e : a < b
    · obtain ⟨d, a, b⟩ := P.s _ (mem_range.1 hb) _ e
      --> ha : a✝ ∈ ↑(range n);  hb : b✝ ∈ ↑(range n);  ne : a✝ ≠ b✝;  p : x ∈ (fun j => Bx (l j) (h j)) a✝
      --> q : x ∈ (fun j => Bx (l j) (h j)) b✝;  e : a✝ < b✝;  d : ℕ;  a : d < 3
      --> b : h a✝ d ≤ l b✝ d ∨ h b✝ d ≤ l a✝ d
      have := p d a; have := q d a; /-> this✝ : X3 x d ∈ Set.Ioc (l a✝ d) (h a✝ d);  this : X3 x d ∈ Set.Ioc (l b✝ d) (h b✝ d) -/ grind
    --> e : b < a
    · obtain ⟨d, a, b⟩ := P.s _ (mem_range.1 ha) _ e
      --> ha : a✝ ∈ ↑(range n);  hb : b✝ ∈ ↑(range n);  ne : a✝ ≠ b✝;  p : x ∈ (fun j => Bx (l j) (h j)) a✝
      --> q : x ∈ (fun j => Bx (l j) (h j)) b✝;  e : b✝ < a✝;  d : ℕ;  a : d < 3
      --> b : h b✝ d ≤ l a✝ d ∨ h a✝ d ≤ l b✝ d
      have := p d a; have := q d a; grind
  have sb : (⋃ j ∈ range n, Bx (l j) (h j)) ⊆ Bx (fun _ => 0) fun _ => 256 := Set.iUnion₂_subset fun j m x p d k => by
    --> j : ℕ;  m : j ∈ range n;  x : Space;  p : x ∈ Bx (l j) (h j);  d : ℕ;  k : d < 3
    --> ⊢ X3 x d ∈ Set.Ioc ((fun x => 0) d) ((fun x => 256) d)
    have := P.b j (mem_range.1 m) d k; have := p d k; /-> this✝ : 0 ≤ l j d ∧ l j d < h j d ∧ h j d ≤ 256;  this : X3 x d ∈ Set.Ioc (l j d) (h j d) -/ grind
  --> sb : ⋃ j ∈ range n, Bx (l j) (h j) ⊆ Bx (fun x => 0) fun x => 256
  have ae := ae_eq_of_subset_of_measure_ge (μ := volume) sb (by
    --> ⊢ volume (Bx (fun x => 0) fun x => 256) ≤ volume (⋃ j ∈ range n, Bx (l j) (h j))
    rw [← ENNReal.toReal_le_toReal (Bx_fin _ _) (measure_ne_top_of_subset sb (Bx_fin _ _)), ← Measure.real, ← Measure.real,
      measureReal_biUnion_finset dj (fun _ _ => Bx_m _ _) (fun _ _ => Bx_fin _ _), Bx_vol (by simp),
      sum_congr rfl fun j m => Bx_vol fun d k => (P.b j (mem_range.1 m) d k).2.1, P.v]; norm_num) (Finset.measurableSet_biUnion _ fun _ _ => Bx_m _ _).nullMeasurableSet (Bx_fin _ _)
  --> ae : ⋃ j ∈ range n, Bx (l j) (h j) =ᵐ[volume] Bx (fun x => 0) fun x => 256
  rw [sum_comm]
  --> ⊢ ∫ (x : Space), f x ≤ ∑ y ∈ range 8, ∑ x ∈ range n, ∫ (x : Space) in Bx (l x) (h x), f ((rf y) x)
  simp only [← integral_biUnion_finset _ (fun _ _ => Bx_m _ _) dj fun _ _ => (rf_i _ i).integrableOn, setIntegral_congr_set ae]
  --> ⊢ ∫ (x : Space), f x ≤ ∑ x ∈ range 8, ∫ (x_1 : Space) in Bx (fun x => 0) fun x => 256, f ((rf x) x_1)
  have := bs_int 16 (fun _ => 0) (fun _ => 256) i
  --> this : ∫ (x : Space), bs 16 (fun x => 0) (fun x => 256) x * f x = ∑ g ∈ range 8, ch 16 g * ∫ (x : Space) in Bx (fun x => 0) fun x => 256, f ((rf g) x)
  simp only [ch16, one_mul] at this; rw [← this]
  --> this : … = ∑ x ∈ range 8, ∫ (x_1 : Space) in Bx (fun x => 0) fun x => 256, f ((rf x) x_1)
  --> ⊢ ∫ (x : Space), f x ≤ ∫ (x : Space), bs 16 (fun x => 0) (fun x => 256) x * f x
  have z (k : Fin 3) : ∀ᵐ x : Space, x k ≠ 0 := (PiLp.volume_preserving_ofLp (Fin 3)).quasiMeasurePreserving.ae (Measure.ae_eval_ne _ k (0:ℝ))
  have m : MeasurableSet {x : Space | ∀ d < 3, |X3 x d| ≤ 256} := by simp only [all3]; /-> ⊢ MeasurableSet {x | |X3 x 0| ≤ 256 ∧ |X3 x 1| ≤ 256 ∧ |X3 x 2| ≤ 256} -/ measurability
  refine (integral_mono i (i.indicator m) fun x => ?_).trans (integral_congr_ae ?_).le
  --> x : Space  ⊢ f x ≤ {x | ∀ d < 3, |X3 x d| ≤ 256}.indicator f x
  · unfold Set.indicator; split_ifs with c
    --> c : x ∈ {x | ∀ d < 3, |X3 x d| ≤ 256}  ⊢ f x ≤ f x
    · rfl
    --> c : x ∉ {x | ∀ d < 3, |X3 x d| ≤ 256}  ⊢ f x ≤ 0
    · apply o; simp at c; obtain ⟨d, a, b⟩ := c; /-> d : ℕ;  a : d < 3;  b : 256 < |X3 x d|  ⊢ Out x -/ exact ⟨d, a, b.le⟩
  --> ⊢ {x | ∀ d < 3, |X3 x d| ≤ 256}.indicator f =ᵐ[volume] fun x => bs 16 (fun x => 0) (fun x => 256) x * f x
  filter_upwards [z 0, z 1, z 2] with x a b c
  --> x : Space;  a : x.ofLp 0 ≠ 0;  b : x.ofLp 1 ≠ 0;  c : x.ofLp 2 ≠ 0
  --> ⊢ {x | ∀ d < 3, |X3 x d| ≤ 256}.indicator f x = bs 16 (fun x => 0) (fun x => 256) x * f x
  have t (d : ℕ) : ind 0 256 (X3 x d) + ind 0 256 (-X3 x d) = if |X3 x d| ≤ 256 then 1 else 0 := by
    have : X3 x d ≠ 0 := by unfold X3; /-> ⊢ (if d = 0 then x.ofLp 0 else if d = 1 then x.ofLp 1 else x.ofLp 2) ≠ 0 -/ split_ifs <;> assumption
    unfold ind; /-> ⊢ ((if 0 < X3 x d ∧ X3 x d ≤ 256 then 1 else 0) + if 0 < -X3 x d ∧ -X3 x d ≤ 256 then 1 else 0) = if |X3 x d| ≤ 256 then 1 else 0 -/ grind
  simp [bs, sp, t, prod_boole, Set.indicator]
def Vr {α} [MeasurableSpace α] (μ : Measure α) (f : α → ℝ) := ∫ x, (f x - ⨍ y, f y ∂μ) ^ 2 ∂μ
section
variable {α β : Type} [NormedAddCommGroup α] [MeasurableSpace α] [BorelSpace α] [ProperSpace α] [SecondCountableTopology α] [NormedAddCommGroup β] [MeasurableSpace β] [BorelSpace β] [ProperSpace β] [SecondCountableTopology β]
  {μ : Measure α} {ν : Measure β} [IsFiniteMeasure μ] [IsFiniteMeasure ν]
def Cp (μ : Measure α) := ∃ K, IsCompact K ∧ μ.restrict K = μ
lemma Cp.i (h : Cp μ) {f : α → ℝ} (c : Continuous f) : Integrable f μ := by
  obtain ⟨K, a, b⟩ := h; rw [← b]; /-> K : Set α;  a : IsCompact K;  b : μ.restrict K = μ  ⊢ Integrable f (μ.restrict K) -/ exact c.continuousOn.integrableOn_compact a
lemma Cp.c (h : Cp μ) {f : β → α → ℝ} (c : Continuous f.uncurry) : Continuous fun y => ∫ x, f y x ∂μ := by
  obtain ⟨K, a, b⟩ := h; rw [← b]; /-> K : Set α;  a : IsCompact K;  b : μ.restrict K = μ  ⊢ Continuous[PseudoMetricSpace.toUniformSpace.toTopologicalSpace, _] fun y => ∫ (x : α) in K, f y x ∂μ -/ exact continuous_parametric_integral_of_continuous c a
lemma Cp.prod : Cp μ → Cp ν → Cp (μ.prod ν) := fun ⟨K, a, b⟩ ⟨L, c, d⟩ => ⟨_, a.prod c, by rw [← Measure.prod_restrict, b, d]⟩
lemma Cp.v (h : Cp μ) {f : α → ℝ} (c : Continuous f) (a : ℝ) : ∫ x, (f x - a) ^ 2 ∂μ = Vr μ f + μ.real Set.univ * ((⨍ y, f y ∂μ) - a) ^ 2 := by
  have z := integral_sub_average μ f
  --> z : ∫ (x : α), f x - ⨍ (a : α), f a ∂μ ∂μ = 0
  unfold Vr; generalize (⨍ y, f y ∂μ) = m at *
  --> m : ℝ;  z : ∫ (x : α), f x - m ∂μ = 0
  --> ⊢ ∫ (x : α), (f x - a) ^ 2 ∂μ = ∫ (x : α), (f x - m) ^ 2 ∂μ + μ.real Set.univ * (m - a) ^ 2
  simp only [show ∀ x, (f x - a) ^ 2 = (f x - m) ^ 2 + (2 * (m - a) * (f x - m) + (m - a) ^ 2) from fun _ => by ring]
  --> ⊢ ∫ (x : α), (f x - m) ^ 2 + (2 * (m - a) * (f x - m) + (m - a) ^ 2) ∂μ = …
  rw [integral_add (h.i (by fun_prop)) (h.i (by fun_prop)), integral_add (h.i (by fun_prop)) (h.i (by fun_prop)), integral_const_mul, z]; /-> ⊢ ∫ (a : α), (f a - m) ^ 2 ∂μ + (2 * (m - a) * 0 + ∫ (a_1 : α), (m - a) ^ 2 ∂μ) = … -/ simp
lemma efron (a : Cp μ) (b : Cp ν) {f D E : α × β → ℝ} (cf : Continuous f) (cD : Continuous D) (cE : Continuous E)
    (hD : ∀ y, Vr μ (fun x => f (x, y)) ≤ ∫ x, D (x, y) ∂μ) (hE : ∀ x, Vr ν (fun y => f (x, y)) ≤ ∫ y, E (x, y) ∂ν) :
    Vr (μ.prod ν) f ≤ ∫ z, D z + E z ∂μ.prod ν := by
  have p := a.prod b
  --> p : Cp (μ.prod ν)
  let m y := ⨍ x, f (x, y) ∂μ
  have cm : Continuous m := by simp only [m, average_eq, smul_eq_mul]; /-> ⊢ … fun y => (μ.real Set.univ)⁻¹ * ∫ (x : α), f (x, y) ∂μ -/ exact continuous_const.mul (a.c (by fun_prop))
  calc _ ≤ ∫ z, (f z - ⨍ y, m y ∂ν) ^ 2 ∂μ.prod ν := by rw [p.v cf]; /-> ⊢ Vr (μ.prod ν) f ≤ Vr (μ.prod ν) f + (μ.prod ν).real Set.univ * (⨍ (y : α × β), f y ∂μ.prod ν - ⨍ (y : β), m y ∂ν) ^ 2 -/ exact le_add_of_nonneg_right (by positivity)
    _ ≤ ∫ z, (f z - m z.2) ^ 2 + E z ∂μ.prod ν := by
      rw [integral_prod _ (p.i (by fun_prop)), integral_prod _ (p.i (by fun_prop))]
      --> ⊢ ∫ (x : α), ∫ (y : β), (f (x, y) - ⨍ (y : β), m y ∂ν) ^ 2 ∂ν ∂μ ≤ ∫ (x : α), ∫ (y : β), (f (x, y) - m (x, y).2) ^ 2 + E (x, y) ∂ν ∂μ
      refine integral_mono (a.i (b.c (by fun_prop))) (a.i (b.c (by fun_prop))) fun x => ?_
      --> x : α
      --> ⊢ ∫ (y : β), (f (x, y) - ⨍ (y : β), m y ∂ν) ^ 2 ∂ν ≤ ∫ (y : β), (f (x, y) - m (x, y).2) ^ 2 + E (x, y) ∂ν
      dsimp only
      --> ⊢ ∫ (y : β), (f (x, y) - ⨍ (y : β), m y ∂ν) ^ 2 ∂ν ≤ ∫ (y : β), (f (x, y) - m y) ^ 2 + E (x, y) ∂ν
      have := b.v (f := fun y => f (x, y) - m y) (by fun_prop) 0
      --> this : ∫ (x_1 : β), (f (x, x_1) - m x_1 - 0) ^ 2 ∂ν = (Vr ν fun y => f (x, y) - m y) + ν.real Set.univ * (⨍ (y : β), f (x, y) - m y ∂ν - 0) ^ 2
      simp only [sub_zero] at this
      --> this : ∫ (x_1 : β), (f (x, x_1) - m x_1) ^ 2 ∂ν = (Vr ν fun y => f (x, y) - m y) + ν.real Set.univ * (⨍ (y : β), f (x, y) - m y ∂ν) ^ 2
      rw [b.v (by fun_prop), integral_add (b.i (by fun_prop)) (b.i (by fun_prop)), this]
      --> ⊢ (Vr ν fun y => f (x, y)) + ν.real Set.univ * (⨍ (y : β), f (x, y) ∂ν - ⨍ (y : β), m y ∂ν) ^ 2 ≤ (Vr ν fun y => f (x, y) - m y) + ν.real Set.univ * (⨍ (y : β), f (x, y) - m y ∂ν) ^ 2 + ∫ (a : β), E (x, a) ∂ν
      have : ⨍ y, f (x, y) - m y ∂ν = (⨍ y, f (x, y) ∂ν) - ⨍ y, m y ∂ν := by
        simp only [average_eq]; /-> ⊢ (ν.real Set.univ)⁻¹ • ∫ (y : β), f (x, y) - m y ∂ν = (ν.real Set.univ)⁻¹ • ∫ (y : β), f (x, y) ∂ν - (ν.real Set.univ)⁻¹ • ∫ (y : β), m y ∂ν -/ rw [integral_sub (b.i (by fun_prop)) (b.i cm), smul_sub]
      rw [this]; /-> ⊢ … ≤ (Vr ν fun y => f (x, y) - m y) + ν.real Set.univ * (⨍ (y : β), f (x, y) ∂ν - ⨍ (y : β), m y ∂ν) ^ 2 + ∫ (a : β), E (x, a) ∂ν -/ linarith [hE x, show 0 ≤ Vr ν fun y => f (x, y) - m y from integral_nonneg fun _ => sq_nonneg _]
    _ ≤ _ := by
      rw [integral_add (p.i (by fun_prop)) (p.i cE), integral_add (p.i cD) (p.i cE), add_le_add_iff_right, integral_prod_symm _ (p.i (by fun_prop)), integral_prod_symm _ (p.i cD)]
      --> ⊢ ∫ (y : β), ∫ (x : α), (f (x, y) - m (x, y).2) ^ 2 ∂μ ∂ν ≤ ∫ (y : β), ∫ (x : α), D (x, y) ∂μ ∂ν
      exact integral_mono (b.i (a.c (by fun_prop))) (b.i (a.c (by fun_prop))) hD
end
lemma cpI (l h : ℝ) : Cp (volume.restrict (Set.Ioc l h)) := ⟨Set.Icc l h, isCompact_Icc, by
  --> ⊢ (volume.restrict (Set.Ioc l h)).restrict (Set.Icc l h) = volume.restrict (Set.Ioc l h)
  rw [Measure.restrict_restrict measurableSet_Icc, Set.inter_eq_right.2 Set.Ioc_subset_Icc_self]⟩
lemma wirt {l h : ℝ} (e : l < h) {f g : ℝ → ℝ} (d : ∀ x, HasDerivAt f (g x) x) (cg : Continuous g) :
    Vr (volume.restrict (Set.Ioc l h)) f ≤ ∫ x in Set.Ioc l h, (h - l) ^ 2 / 9.86 * g x ^ 2 := by
  have cf : Continuous f := continuous_iff_continuousAt.2 fun x => (d x).continuousAt
  have z := integral_sub_average (volume.restrict (Set.Ioc l h)) f
  --> z : ∫ (x : ℝ) in Set.Ioc l h, f x - ⨍ (a : ℝ) in Set.Ioc l h, f a = 0
  unfold Vr; generalize (⨍ y in Set.Ioc l h, f y) = m at *
  --> m : ℝ;  z : ∫ (x : ℝ) in Set.Ioc l h, f x - m = 0
  --> ⊢ ∫ (x : ℝ) in Set.Ioc l h, (f x - m) ^ 2 ≤ ∫ (x : ℝ) in Set.Ioc l h, (h - l) ^ 2 / 9.86 * g x ^ 2
  simp only [← intervalIntegral.integral_of_le e.le] at z ⊢
  --> z : ∫ (x : ℝ) in l..h, f x - m = 0
  --> ⊢ ∫ (x : ℝ) in l..h, (f x - m) ^ 2 ≤ ∫ (x : ℝ) in l..h, (h - l) ^ 2 / 9.86 * g x ^ 2
  have p := sub_pos.2 e
  --> p : 0 < h - l
  obtain ⟨k, k0, hk⟩ : ∃ k, 0 < k ∧ k * (h - l) = 3.141 := ⟨3.141 / (h - l), by positivity, by field_simp⟩
  have F (x) := ((show Continuous fun x => f x - m by fun_prop).integral_hasStrictDerivAt l x).hasDerivAt
  --> F : ∀ (x : ℝ), HasDerivAt (fun u => ∫ (x : ℝ) in l..u, f x - m) (f x - m) x
  have cs (x) (hx : x ∈ Set.Icc l h) : cos (k * (x - (l + h) / 2)) ≠ 0 :=
    (cos_pos_of_mem_Ioo ⟨by nlinarith [hx.1, pi_gt_d4], by nlinarith [hx.2, pi_gt_d4]⟩).ne'
  have D (x hx) := ((((d x).sub_const m).fun_mul (F x)).const_mul 2).fun_add ((((hasDerivAt_tan (cs x hx)).comp x (((hasDerivAt_id' x).sub_const ((l + h) / 2)).const_mul k)).const_mul k).fun_mul ((F x).fun_mul (F x)))
  have := intervalIntegral.integral_le_sub_of_hasDeriv_right_of_le (φ := fun x => (f x - m) ^ 2 - (h - l) ^ 2 / 9.86 * g x ^ 2) e.le
    (fun x hx => (D x hx).continuousAt.continuousWithinAt) (fun x hx => (D x (Set.Ioo_subset_Icc_self hx)).hasDerivWithinAt) (Continuous.integrableOn_Icc (by fun_prop)) fun x hx => by
      --> x : ℝ;  hx : x ∈ Set.Ioo l h
      --> ⊢ (f x - m) ^ 2 - (h - l) ^ 2 / 9.86 * g x ^ 2 ≤ 2 * ((g x * ∫ (x : ℝ) in l..x, f x - m) + (f x - m) * (f x - m)) + (k * (1 / cos (k * (x - (l + h) / 2)) ^ 2 * (k * 1)) * ((∫ (x : ℝ) in l..x, f x - m) * ∫ (x : ℝ) in l..x, f x - m) + k * (tan ∘ fun y => k * (y - (l + h) / 2)) x * (((f x - m) * ∫ (x : ℝ) in l..x, f x - m) + (∫ (x : ℝ) in l..x, f x - m) * (f x - m)))
      simp only [Function.comp, ← inv_one_add_tan_sq (cs x (Set.Ioo_subset_Icc_self hx)), one_div, inv_inv]
      --> ⊢ … ≤ … + (k * ((1 + tan (k * (x - (l + h) / 2)) ^ 2) * (k * 1)) * … + k * tan (k * (x - (l + h) / 2)) * …)
      generalize tan _ = t; generalize (∫ x in l..x, f x - m) = G
      --> t G : ℝ
      --> ⊢ … ≤ 2 * (g x * G + (f x - m) * (f x - m)) + (k * ((1 + t ^ 2) * (k * 1)) * (G * G) + k * t * ((f x - m) * G + G * (f x - m)))
      have : g x ^ 2 / k ^ 2 ≤ (h - l) ^ 2 / 9.86 * g x ^ 2 := by
        rw [div_le_iff₀ (by positivity)]; /-> ⊢ g x ^ 2 ≤ (h - l) ^ 2 / 9.86 * g x ^ 2 * k ^ 2 -/ linear_combination (3.141 ^ 2 / 9.86 - 1) * sq_nonneg (g x) - g x ^ 2 / 9.86 * (k * (h - l) + 3.141) * hk
      linear_combination this + amgm (g x) (-G) (pow_pos k0 2) + sq_nonneg (f x - m + k * t * G)
  --> this : ∫ (y : ℝ) in l..h, (f y - m) ^ 2 - (h - l) ^ 2 / 9.86 * g y ^ 2 ≤ 2 * ((f h - m) * ∫ (x : ℝ) in l..h, f x - m) + k * (tan ∘ fun y => k * (y - (l + h) / 2)) h * ((∫ (x : ℝ) in l..h, f x - m) * ∫ (x : ℝ) in l..h, f x - m) - (2 * ((f l - m) * ∫ (x : ℝ) in l..l, f x - m) + k * (tan ∘ fun y => k * (y - (l + h) / 2)) l * ((∫ (x : ℝ) in l..l, f x - m) * ∫ (x : ℝ) in l..l, f x - m))
  rw [intervalIntegral.integral_sub (Continuous.intervalIntegrable (by fun_prop) _ _) (Continuous.intervalIntegrable (by fun_prop) _ _), z] at this
  --> this : (∫ (x : ℝ) in l..h, (f x - m) ^ 2) - ∫ (x : ℝ) in l..h, (h - l) ^ 2 / 9.86 * g x ^ 2 ≤ 2 * ((f h - m) * 0) + … * (0 * 0) - …
  simpa using this
lemma poin {l h : ℕ → ℝ} (e : ∀ d < 3, l d < h d) (f : SF) :
    Vr (volume.restrict (Bx l h)) f ≤ ∫ x in Bx l h, ∑ k : Fin 3, (h k - l k) ^ 2 / 9.86 * Dk k f x ^ 2 := by
  let D (k : Fin 3) (a b c : ℝ) := (h k - l k) ^ 2 / 9.86 * Dk k f !₂[a, b, c] ^ 2
  have w (k : Fin 3) (γ : ℝ → Space) (hγ : ∀ t, γ 0 + t • ek k = γ t) := wirt (e k k.2) (f := fun t => f (γ t)) (g := fun t => Dk k f (γ t))
    (fun t => by simpa only [hγ] using sfD f k (γ 0) t) (by rw [← funext hγ]; /-> k : Fin 3;  γ : ℝ → Space;  hγ : ∀ (t : ℝ), γ 0 + t • ek k = γ t  ⊢ Continuous fun t => ((Dk k) f) ((fun x => γ 0 + x • ek k) t) -/ fun_prop)
  --> w : ∀ (k : Fin 3) (γ : ℝ → Space), (∀ (t : ℝ), γ 0 + t • ek k = γ t) → (Vr (volume.restrict (Set.Ioc (l ↑k) (h ↑k))) fun t => f (γ t)) ≤ ∫ (x : ℝ) in Set.Ioc (l ↑k) (h ↑k), (h ↑k - l ↑k) ^ 2 / 9.86 * ((Dk k) f) (γ x) ^ 2
  have := efron (cpI (l 0) (h 0)) ((cpI (l 1) (h 1)).prod (cpI (l 2) (h 2))) (f := fun z => f !₂[z.1, z.2.1, z.2.2])
    (D := fun z => D 0 z.1 z.2.1 z.2.2) (E := fun z => D 1 z.1 z.2.1 z.2.2 + D 2 z.1 z.2.1 z.2.2) (by fun_prop) (by fun_prop) (by fun_prop)
    (fun y => w 0 (fun t => !₂[t, y.1, y.2]) fun t => by ext i; /-> y : ℝ × ℝ;  t : ℝ;  i : Fin 3  ⊢ (!₂[0, y.1, y.2] + t • ek 0).ofLp i = !₂[t, y.1, y.2].ofLp i -/ fin_cases i <;> simp [ek])
    fun x => efron (cpI _ _) (cpI _ _) (by fun_prop) (by fun_prop) (by fun_prop)
      (fun y => w 1 (fun t => !₂[x, t, y]) fun t => by ext i; /-> x y t : ℝ;  i : Fin 3  ⊢ (!₂[x, 0, y] + t • ek 1).ofLp i = !₂[x, t, y].ofLp i -/ fin_cases i <;> simp [ek])
      (fun y => w 2 (fun t => !₂[x, y, t]) fun t => by ext i; /-> x y t : ℝ;  i : Fin 3  ⊢ (!₂[x, y, 0] + t • ek 2).ofLp i = !₂[x, y, t].ofLp i -/ fin_cases i <;> simp [ek])
  --> this : (Vr ((volume.restrict (Set.Ioc (l 0) (h 0))).prod ((volume.restrict (Set.Ioc (l 1) (h 1))).prod (volume.restrict (Set.Ioc (l 2) (h 2))))) fun z => f !₂[z.1, z.2.1, z.2.2]) ≤ ∫ (z : ℝ × ℝ × ℝ), D 0 z.1 z.2.1 z.2.2 + (D 1 z.1 z.2.1 z.2.2 + D 2 z.1 z.2.1 z.2.2) ∂(volume.restrict (Set.Ioc (l 0) (h 0))).prod ((volume.restrict (Set.Ioc (l 1) (h 1))).prod (volume.restrict (Set.Ioc (l 2) (h 2))))
  have m := e3m.restrict_preimage (Bx_m l h)
  --> m : MeasurePreserving (⇑e3) (volume.restrict (⇑e3 ⁻¹' Bx l h)) (volume.restrict (Bx l h))
  simp only [Measure.prod_restrict, ← Measure.volume_eq_prod, ← Bx_e3] at this
  --> this : (Vr (volume.restrict (⇑e3 ⁻¹' Bx l h)) fun z => f !₂[z.1, z.2.1, z.2.2]) ≤ ∫ (z : ℝ × ℝ × ℝ) in ⇑e3 ⁻¹' Bx l h, … ∂volume
  have u := m.integral_comp' fun _ => (1:ℝ)
  --> u : ∫ (x : ℝ × ℝ × ℝ) in ⇑e3 ⁻¹' Bx l h, 1 ∂volume = ∫ (y : Space) in Bx l h, 1 ∂volume
  simp only [integral_const, smul_eq_mul, mul_one] at u
  --> u : (volume.restrict (⇑e3 ⁻¹' Bx l h)).real Set.univ = (volume.restrict (Bx l h)).real Set.univ
  simp only [Vr, average_eq, ← u, ← m.integral_comp', e3e, Fin.sum_univ_three, add_assoc] at this ⊢
  --> this : ∫ (x : ℝ × ℝ × ℝ) in ⇑e3 ⁻¹' Bx l h, (f !₂[x.1, x.2.1, x.2.2] - ((volume.restrict (⇑e3 ⁻¹' Bx l h)).real Set.univ)⁻¹ • ∫ (y : ℝ × ℝ × ℝ) in ⇑e3 ⁻¹' Bx l h, f !₂[y.1, y.2.1, y.2.2] ∂volume) ^ 2 ∂volume ≤ …
  --> ⊢ (long)
  exact this
lemma interp {f g k : ℝ → ℝ} (a : ∀ x, HasDerivAt f (g x) x) (b : ∀ x, HasDerivAt g (k x) x) {l h M t : ℝ} (e : l ≤ h) (M0 : 0 ≤ M)
    (m : ∀ x ∈ Set.Icc l h, -M ≤ k x) (t0 : 0 ≤ t) (t1 : t ≤ 1) : f ((1 - t) * l + t * h) ≤ (1 - t) * f l + t * f h + (h - l) ^ 2 / 8 * M := by
  have A (x) := (a x).fun_add ((hasDerivAt_pow 2 x).const_mul (M / 2))
  --> A : ∀ (x : ℝ), HasDerivAt (fun i => f i + M / 2 * i ^ 2) (g x + M / 2 * (↑2 * x ^ (2 - 1))) x
  have := (convexOn_of_hasDerivWithinAt2_nonneg (convex_Icc l h) (fun x _ => (A x).continuousAt.continuousWithinAt) (fun x _ => (A x).hasDerivWithinAt)
    (fun x _ => ((b x).fun_add (((hasDerivAt_pow _ x).const_mul _).const_mul _)).hasDerivWithinAt) fun x hx => by
      --> x : ℝ;  hx : x ∈ interior (Set.Icc l h)  ⊢ 0 ≤ k x + M / 2 * (↑2 * (↑(2 - 1) * x ^ (2 - 1 - 1)))
      have := m x (interior_subset hx); norm_num; linarith).2 ⟨le_rfl, e⟩ ⟨e, le_rfl⟩ (sub_nonneg.2 t1) t0 (by ring)
  --> this : (fun i => f i + M / 2 * i ^ 2) ((1 - t) • l + t • h) ≤ (1 - t) • (fun i => f i + M / 2 * i ^ 2) l + t • (fun i => f i + M / 2 * i ^ 2) h
  simp only [smul_eq_mul] at this
  --> this : f ((1 - t) * l + t * h) + M / 2 * ((1 - t) * l + t * h) ^ 2 ≤ (1 - t) * (f l + M / 2 * l ^ 2) + t * (f h + M / 2 * h ^ 2)
  linear_combination this + mul_nonneg M0 (sq_nonneg ((h - l) * (2 * t - 1))) / 8
open Numerics
def IsS {E} [NormedAddCommGroup E] [NormedSpace ℝ E] (f : E → ℝ) := ∃ F : SchwartzMap E ℝ, ⇑F = f
lemma expS {E} [NormedAddCommGroup E] [NormedSpace ℝ E] {q : E → ℝ} (t : q.HasTemperateGrowth) (A : ℝ) (h : ∀ x, q x + ‖x‖ ≤ A) : IsS fun x => exp (q x) := by
  refine ⟨⟨_, t.1.exp, fun k n => ?_⟩, rfl⟩
  --> k n : ℕ  ⊢ ∃ C, ∀ (x : E), ‖x‖ ^ k * ‖iteratedFDeriv ℝ n (fun x => rexp (q x)) x‖ ≤ C
  obtain ⟨m, C, C0, c⟩ := t.norm_iteratedFDeriv_le_uniform n
  --> m : ℕ;  C : ℝ;  C0 : 0 ≤ C;  c : ∀ N ≤ n, ∀ (x : E), ‖iteratedFDeriv ℝ N q x‖ ≤ C * (1 + ‖x‖) ^ m
  refine ⟨n.factorial * (C + 1) ^ n * ((k + m * n).factorial * exp (A + 1)), fun x => ?_⟩
  --> x : E  ⊢ … ≤ ↑n.factorial * (C + 1) ^ n * (↑(k + m * n).factorial * rexp (A + 1))
  have o : 1 ≤ (C + 1) * (1 + ‖x‖) ^ m := one_le_mul_of_one_le_of_one_le (by linarith) (one_le_pow₀ (by simp))
  have := norm_iteratedFDeriv_comp_le (g := exp) contDiff_exp t.1 (n := n) (mod_cast le_top) x (C := exp (q x)) (D := (C + 1) * (1 + ‖x‖) ^ m)
    (fun i _ => by simp [norm_iteratedFDeriv_eq_norm_iteratedDeriv, iteratedDeriv_eq_iterate])
    fun i a b => (c i b x).trans (le_trans (by gcongr; simp) (le_self_pow₀ o (by omega)))
  --> this : ‖iteratedFDeriv ℝ n (rexp ∘ q) x‖ ≤ ↑n.factorial * rexp (q x) * ((C + 1) * (1 + ‖x‖) ^ m) ^ n
  have e := pow_div_factorial_le_exp (1 + ‖x‖) (by positivity) (k + m * n)
  --> e : (1 + ‖x‖) ^ (k + m * n) / ↑(k + m * n).factorial ≤ rexp (1 + ‖x‖)
  rw [div_le_iff₀' (by positivity)] at e
  --> e : (1 + ‖x‖) ^ (k + m * n) ≤ ↑(k + m * n).factorial * rexp (1 + ‖x‖)
  calc _ ≤ (1 + ‖x‖) ^ k * (n.factorial * exp (q x) * ((C + 1) * (1 + ‖x‖) ^ m) ^ n) := mul_le_mul (by gcongr; simp) this (norm_nonneg _) (by positivity)
    _ = n.factorial * (C + 1) ^ n * ((1 + ‖x‖) ^ (k + m * n) * exp (q x)) := by rw [mul_pow, pow_add, pow_mul]; generalize 1 + ‖x‖ = z; generalize C + 1 = w; /-> z w : ℝ  ⊢ z ^ k * (↑n.factorial * rexp (q x) * (w ^ n * (z ^ m) ^ n)) = ↑n.factorial * w ^ n * (z ^ k * (z ^ m) ^ n * rexp (q x)) -/ ring
    _ ≤ _ := by grw [e, mul_assoc _ (exp _), ← exp_add]; gcongr 3; /-> ⊢ 1 + ‖x‖ + q x ≤ A + 1 -/ linarith [h x]
inductive Sp : (ℝ → ℝ) → Prop
  | g {a} (h : 0 < a) (c) : Sp fun x => gs a (x - c)
  | add {f g} : Sp f → Sp g → Sp fun x => f x + g x
  | mul (c) {f} : Sp f → Sp fun x => c * f x
lemma Sp.ind {f} (h : Sp f) (u w : Space → ℝ) (b : ∀ a > 0, ∀ c, IsS fun x => gs a (u x - c) * w x) : IsS fun x => f (u x) * w x := by
  induction h with
  --> a✝ : ℝ;  h : 0 < a✝;  c : ℝ  ⊢ IsS fun x => (fun x => gs a✝ (x - c)) (u x) * w x
  | g h c => exact b _ h c
  --> a✝¹ : Sp f✝;  a✝ : Sp g✝;  p : IsS fun x => f✝ (u x) * w x;  q : IsS fun x => g✝ (u x) * w x
  --> ⊢ IsS fun x => (fun x => f✝ x + g✝ x) (u x) * w x
  | add _ _ p q => obtain ⟨F, p⟩ := p; obtain ⟨G, q⟩ := q; /-> F : 𝓢(Space, ℝ);  p : ⇑F = fun x => f✝ (u x) * w x;  G : 𝓢(Space, ℝ);  q : ⇑G = fun x => g✝ (u x) * w x -/ exact ⟨F + G, by ext; /-> x✝ : Space  ⊢ (F + G) x✝ = (fun x => f✝ x + g✝ x) (u x✝) * w x✝ -/ simp [p, q, add_mul]⟩
  --> c : ℝ;  a✝ : Sp f✝;  p : IsS fun x => f✝ (u x) * w x  ⊢ IsS fun x => (fun x => c * f✝ x) (u x) * w x
  | mul c _ p => obtain ⟨F, p⟩ := p; /-> F : 𝓢(Space, ℝ);  p : ⇑F = fun x => f✝ (u x) * w x -/ exact ⟨c • F, by ext; /-> x✝ : Space  ⊢ (c • F) x✝ = (fun x => c * f✝ x) (u x✝) * w x✝ -/ simp [p, mul_assoc]⟩
lemma spS {f} (h : ∀ d, Sp (f d)) : IsS (sp f) := by
  rw [funext (sp_eq f)]; simp only [mul_assoc]
  --> ⊢ IsS fun x => f 0 (x.ofLp 0) * (f 1 (x.ofLp 1) * f 2 (x.ofLp 2))
  refine (h 0).ind _ _ fun a a0 c => ?_
  --> a : ℝ;  a0 : a > 0;  c : ℝ  ⊢ IsS fun x => gs a (x.ofLp 0 - c) * (f 1 (x.ofLp 1) * f 2 (x.ofLp 2))
  simp only [mul_left_comm (gs _ _)]
  --> ⊢ IsS fun x => f 1 (x.ofLp 1) * (gs a (x.ofLp 0 - c) * f 2 (x.ofLp 2))
  refine (h 1).ind _ _ fun b b0 d => ?_
  --> b : ℝ;  b0 : b > 0;  d : ℝ
  --> ⊢ IsS fun x => gs b (x.ofLp 1 - d) * (gs a (x.ofLp 0 - c) * f 2 (x.ofLp 2))
  simp only [← mul_assoc, mul_comm _ (f 2 _)]
  --> ⊢ IsS fun x => f 2 (x.ofLp 2) * gs b (x.ofLp 1 - d) * gs a (x.ofLp 0 - c)
  simp only [mul_assoc]
  --> ⊢ IsS fun x => f 2 (x.ofLp 2) * (gs b (x.ofLp 1 - d) * gs a (x.ofLp 0 - c))
  refine (h 2).ind _ _ fun e e0 g => ?_
  --> e : ℝ;  e0 : e > 0;  g : ℝ
  --> ⊢ IsS fun x => gs e (x.ofLp 2 - g) * (gs b (x.ofLp 1 - d) * gs a (x.ofLp 0 - c))
  simp only [gs, ← exp_add]
  --> ⊢ IsS fun x => rexp (-(e * (x.ofLp 2 - g) * (x.ofLp 2 - g)) + (-(b * (x.ofLp 1 - d) * (x.ofLp 1 - d)) + -(a * (x.ofLp 0 - c) * (x.ofLp 0 - c))))
  have t (k : Fin 3) : (fun x : Space => x k).HasTemperateGrowth := (EuclideanSpace.proj k : Space →L[ℝ] ℝ).hasTemperateGrowth
  have T (a c : ℝ) (k : Fin 3) := (((Function.HasTemperateGrowth.const a).mul ((t k).sub (.const c))).mul ((t k).sub (.const c))).neg
  --> T : ∀ (a c : ℝ) (k : Fin 3), Function.HasTemperateGrowth (-((fun x => a) * ((fun x => x.ofLp k) - fun x => c) * ((fun x => x.ofLp k) - fun x => c)))
  have B {a : ℝ} (h : 0 < a) (c x : ℝ) : |x| ≤ a * (x - c) * (x - c) + (|c| + 1 / a) := by
    have := amgm 1 |x - c| h; rw [sq_abs, one_pow] at this
    --> this : 2 * 1 * |x - c| ≤ 1 / a + a * (x - c) ^ 2
    linarith [abs_sub_abs_le_abs_sub x c, abs_nonneg (x - c)]
  refine expS ((T _ _ _).add ((T _ _ _).add (T _ _ _))) (|c| + 1 / a + (|d| + 1 / b) + (|g| + 1 / e)) fun x => ?_
  --> x : Space  ⊢ … + … + ‖x‖ ≤ |c| + 1 / a + (|d| + 1 / b) + (|g| + 1 / e)
  have : ‖x‖ ≤ |x 0| + |x 1| + |x 2| := le_of_sq_le_sq (by
    --> ⊢ ‖x‖ ^ 2 ≤ (|x.ofLp 0| + |x.ofLp 1| + |x.ofLp 2|) ^ 2
    rw [nsq]; nlinarith [sq_abs (x 0), sq_abs (x 1), sq_abs (x 2), show 0 ≤ |x 0| * |x 1| + |x 0| * |x 2| + |x 1| * |x 2| by positivity]) (by positivity)
  linarith [B a0 c (x 0), B b0 d (x 1), B e0 g (x 2)]
open Classical in
def toS (f : Space → ℝ) : SF := if h : IsS f then h.choose else 0
lemma toS_eq {f} (h : ∀ d, Sp (f d)) : ⇑(toS (sp f)) = sp f := by rw [toS, dif_pos (spS h)]; /-> ⊢ ⇑(Exists.choose ⋯) = sp f -/ exact (spS h).choose_spec
def HI (f : ℝ → ℝ) (v : ℝ) := Integrable f ∧ ∫ x, f x = v
lemma HI.add {f g v w} (a : HI f v) (b : HI g w) : HI (fun x => f x + g x) (v + w) := ⟨a.1.add b.1, by rw [integral_add a.1 b.1, a.2, b.2]⟩
lemma HI.mul {f v} (a : HI f v) (c) : HI (fun x => c * f x) (c * v) := ⟨a.1.const_mul c, by rw [integral_const_mul, a.2]⟩
lemma HI.sh {f v} (a : HI f v) (c) : HI (fun x => f (x - c)) v := ⟨a.1.comp_sub_right c, by rw [integral_sub_right_eq_self f, a.2]⟩
lemma HI.cg {f g v w} (a : HI f v) (h : ∀ x, g x = f x) (e : w = v) : HI g w := by rwa [funext h, e]
lemma HI.sum {f : ℕ → ℝ → ℝ} {v : ℕ → ℝ} (n) (a : ∀ i, HI (f i) (v i)) : HI (fun x => ∑ i ∈ range n, f i x) (∑ i ∈ range n, v i) := …  -- left out, as it's much like another proof
lemma gsD (a x) : HasDerivAt (gs a) (-2 * a * x * gs a x) x :=
  ((((hasDerivAt_id' x).const_mul a).fun_mul (hasDerivAt_id' x)).fun_neg.exp).congr_deriv (by unfold gs; /-> ⊢ rexp (-(a * x * x)) * -(a * 1 * x + a * x * 1) = -2 * a * x * rexp (-(a * x * x)) -/ ring)
@[fun_prop] lemma gsC (a) : Continuous (gs a) := by unfold gs; /-> ⊢ Continuous fun z => rexp (-(a * z * z)) -/ fun_prop
lemma gs_pos (a x) : 0 < gs a x := exp_pos _
@[simp] lemma gs_neg (a x) : gs a (-x) = gs a x := by simp [gs]
lemma gs_sub (a x y) : gs a (x - y) = gs a (y - x) := by rw [← gs_neg, neg_sub]
@[simp] lemma gd0 : gd 0 = gs := by ext; /-> x✝¹ x✝ : ℝ  ⊢ gd 0 x✝¹ x✝ = gs x✝¹ x✝ -/ simp [gd, hp]
@[simp] lemma gd_neg (r a x) : gd r a (-x) = gd r a x := by simp [gd, hp]
lemma g0I {a} (h : 0 < a) : HI (gs a) √(π / a) := iof (by simpa [gs, sq, mul_assoc] using integral_gaussian a) (by positivity)
lemma gpI {a} (h : 0 < a) (A B C D E F : ℝ) : HI (fun x => (A + B * x + C * x ^ 2) * (D + E * x + F * x ^ 2) * gs a x)
    (√(π / a) * (A * D + (A * F + B * E + C * D) / (2 * a) + 3 * C * F / (4 * a ^ 2))) := by
  have i (n : ℕ) : Integrable fun x => x ^ n * gs a x := by
    simpa [gs, sq, mul_assoc] using integrable_rpow_mul_exp_neg_mul_sq h (s := n) (by linarith [n.cast_nonneg (α := ℝ)])
  have z (n : ℕ) (c : ℝ) := by
    have j := ((i (n - 1)).const_mul n).add ((i (n + 1)).const_mul (-2 * a))
    --> j : Integrable ((fun x => ↑n * (x ^ (n - 1) * gs a x)) + fun x => -2 * a * (x ^ (n + 1) * gs a x)) volume
    exact HI.mul ⟨j, integral_eq_zero_of_hasDerivAt_of_integrable (fun x => ((hasDerivAt_pow n x).fun_mul (gsD a x)).congr_deriv (by simp; ring)) j (i n)⟩ (-c / (2 * a))
  --> z : ∀ (n : ℕ) (c : ℝ), HI (fun x => -c / (2 * a) * ((fun x => ↑n * (x ^ (n - 1) * gs a x)) + fun x => -2 * a * (x ^ (n + 1) * gs a x)) x) (-c / (2 * a) * 0)
  refine (((((g0I h).mul (A * D + (A * F + B * E + C * D) / (2 * a) + 3 * C * F / (4 * a ^ 2))).add (z 3 (C * F))).add (z 2 (B * F + C * E))).add
    ((z 1 (A * F + B * E + C * D + 3 * C * F / (2 * a))).add (z 0 (A * E + B * D + (B * F + C * E) / a)))).cg (fun x => ?_) (by ring)
  --> x : ℝ  ⊢ (long)
  simp; field_simp; ring
lemma gmul {a b} (ha : 0 < a) (hb : 0 < b) (c e x) : gs a (x - c) * gs b (x - e) = pk a c b e * gs (a + b) (x - pc a c b e) := by
  simp only [pk, pc, gs, ← exp_add]; congr 1; field_simp; /-> ⊢ (-(a * (x - c) ^ 2) + -(b * (x - e) ^ 2)) * (a + b) = -(a * b * (c - e) ^ 2) + -(x * (a + b) - (a * c + b * e)) ^ 2 -/ ring
lemma gdI {a b} (ha : 0 < a) (hb : 0 < b) {r s} (hr : r ≤ 1) (hs : s ≤ 1) (c e) :
    HI (fun x => gd r a (x - c) * gd s b (x - e)) (√(π / (a + b)) * gd (r + s) (a * b / (a + b)) (c - e)) := by
  let P := pc a c b e
  refine (((gpI (add_pos ha hb) (hp r a (P - c)) (r * 8 * a * a * (P - c)) (r * 4 * a * a) (hp s b (P - e)) (s * 8 * b * b * (P - e)) (s * 4 * b * b)).sh P).mul (pk a c b e)).cg (fun x => ?_) ?_
  --> x : ℝ
  --> ⊢ gd r a (x - c) * gd s b (x - e) = pk a c b e * ((hp r a (P - c) + ↑r * 8 * a * a * (P - c) * (x - P) + ↑r * 4 * a * a * (x - P) ^ 2) * (hp s b (P - e) + ↑s * 8 * b * b * (P - e) * (x - P) + ↑s * 4 * b * b * (x - P) ^ 2) * gs (a + b) (x - P))
  · rw [gd, gd, mul_mul_mul_comm, gmul ha hb]; /-> ⊢ hp r a (x - c) * hp s b (x - e) * (pk a c b e * gs (a + b) (x - pc a c b e)) = … -/ interval_cases r <;> interval_cases s <;> norm_num only [hp, if_true, if_false, P] <;> ring
  --> ⊢ √(π / (a + b)) * … = pk a c b e * (√(π / (a + b)) * (hp r a (P - c) * hp s b (P - e) + (hp r a (P - c) * (↑s * 4 * b * b) + ↑r * 8 * a * a * (P - c) * (↑s * 8 * b * b * (P - e)) + ↑r * 4 * a * a * hp s b (P - e)) / (2 * (a + b)) + 3 * (↑r * 4 * a * a) * (↑s * 4 * b * b) / (4 * (a + b) ^ 2)))
  · unfold gd pk; generalize gs _ _ = G; generalize √_ = S
    --> G S : ℝ  ⊢ S * (hp (r + s) (a * b / (a + b)) (c - e) * G) = G * (S * …)
    interval_cases r <;> interval_cases s <;> norm_num only [hp, if_true, if_false, P, pc] <;> field_simp <;> ring
lemma ggI {a b} (ha : 0 < a) (hb : 0 < b) (c e) : HI (fun x => gs a (x - c) * gs b (x - e)) (√(π / (a + b)) * gs (a * b / (a + b)) (c - e)) := by
  simpa using gdI ha hb zero_le_one zero_le_one c e
lemma nsub (x c : ℝ) : -x - c = -(x + c) ∧ -x + c = -(x - c) := by constructor <;> ring
lemma sy_neg (r p a c x) : sy r p a c (-x) = sg p * sy r p a c x := by
  simp only [sy, nsub, gd_neg]; /-> ⊢ gd r a (x + c) + sg p * gd r a (x - c) = sg p * (gd r a (x - c) + sg p * gd r a (x + c)) -/ rcases sgc p with h | h <;> rw [h] <;> ring
lemma sy_negc (r p a c x) : sy r p a (-c) x = sg p * sy r p a c x := by
  simp only [sy, sub_neg_eq_add, ← sub_eq_add_neg]; rcases sgc p with h | h <;> rw [h] <;> ring
lemma syI {a b} (ha : 0 < a) (hb : 0 < b) {r s} (hr : r ≤ 1) (hs : s ≤ 1) (p c e) : HI (fun x => sy r p a c x * sy s p b e x) (ov (r + s) p a c b e) := by
  have g := gdI ha hb hr hs
  --> g : ∀ (c e : ℝ), HI (fun x => gd r a (x - c) * gd s b (x - e)) (√(π / (a + b)) * gd (r + s) (a * b / (a + b)) (c - e))
  refine (((g c e).add (g (-c) (-e))).add (((g c (-e)).add (g (-c) e)).mul (sg p))).cg (fun x => ?_) ?_
  --> x : ℝ
  --> ⊢ sy r p a c x * sy s p b e x = gd r a (x - c) * gd s b (x - e) + gd r a (x - -c) * gd s b (x - -e) + sg p * (gd r a (x - c) * gd s b (x - -e) + gd r a (x - -c) * gd s b (x - e))
  · simp only [sy, sub_neg_eq_add]; /-> ⊢ (gd r a (x - c) + sg p * gd r a (x + c)) * (gd s b (x - e) + sg p * gd s b (x + e)) = gd r a (x - c) * gd s b (x - e) + gd r a (x + c) * gd s b (x + e) + sg p * (gd r a (x - c) * gd s b (x + e) + gd r a (x + c) * gd s b (x - e)) -/ rcases sgc p with h | h <;> rw [h] <;> ring
  --> ⊢ ov (r + s) p a c b e = √(π / (a + b)) * gd (r + s) (a * b / (a + b)) (c - e) + √(π / (a + b)) * gd (r + s) (a * b / (a + b)) (-c - -e) + sg p * (√(π / (a + b)) * gd (r + s) (a * b / (a + b)) (c - -e) + √(π / (a + b)) * gd (r + s) (a * b / (a + b)) (-c - e))
  · simp only [ov, sy, sub_neg_eq_add, nsub, gd_neg, ← sub_eq_add_neg]; /-> ⊢ 2 * √(π / (a + b)) * (… + sg p * gd (r + s) (a * b / (a + b)) (c + e)) = √(π / (a + b)) * gd (r + s) (a * b / (a + b)) (c - e) + √(π / (a + b)) * gd (r + s) (a * b / (a + b)) (c - e) + sg p * (√(π / (a + b)) * gd (r + s) (a * b / (a + b)) (c + e) + √(π / (a + b)) * gd (r + s) (a * b / (a + b)) (c + e)) -/ ring
lemma sy_mul {a b} (ha : 0 < a) (hb : 0 < b) {p q r} (h : sg r = sg p * sg q) (c e x) : sy 0 p a c x * sy 0 q b e x =
    pk a c b e * sy 0 r (a + b) (pc a c b e) x + sg q * (pk a c b (-e) * sy 0 r (a + b) (pc a c b (-e)) x) := by
  have A := gmul ha hb c e x; have B := gmul ha hb c (-e) x; have C := gmul ha hb c e (-x); have D := gmul ha hb c (-e) (-x)
  --> A : gs a (x - c) * gs b (x - e) = pk a c b e * gs (a + b) (x - pc a c b e)
  --> B : gs a (x - c) * gs b (x - -e) = pk a c b (-e) * gs (a + b) (x - pc a c b (-e))
  --> C : gs a (-x - c) * gs b (-x - e) = pk a c b e * gs (a + b) (-x - pc a c b e)
  --> D : gs a (-x - c) * gs b (-x - -e) = pk a c b (-e) * gs (a + b) (-x - pc a c b (-e))
  simp only [sub_neg_eq_add, nsub, gs_neg, ← sub_eq_add_neg] at B C D
  --> B : gs a (x - c) * gs b (x + e) = pk a c b (-e) * gs (a + b) (x - pc a c b (-e))
  --> C : gs a (x + c) * gs b (x + e) = pk a c b e * gs (a + b) (x + pc a c b e)
  --> D : gs a (x + c) * gs b (x - e) = pk a c b (-e) * gs (a + b) (x + pc a c b (-e))
  simp only [sy, gd0, h]
  --> ⊢ (gs a (x - c) + sg p * gs a (x + c)) * (gs b (x - e) + sg q * gs b (x + e)) = pk a c b e * (gs (a + b) (x - pc a c b e) + sg p * sg q * gs (a + b) (x + pc a c b e)) + sg q * (pk a c b (-e) * (gs (a + b) (x - pc a c b (-e)) + sg p * sg q * gs (a + b) (x + pc a c b (-e))))
  rcases sgc q with h | h <;> rw [h]
  --> h : sg q = 1
  --> ⊢ … * (gs b (x - e) + 1 * gs b (x + e)) = pk a c b e * (gs (a + b) (x - pc a c b e) + sg p * 1 * gs (a + b) (x + pc a c b e)) + 1 * (pk a c b (-e) * (gs (a + b) (x - pc a c b (-e)) + sg p * 1 * gs (a + b) (x + pc a c b (-e))))
  · linear_combination A + B + sg p * (C + D)
  --> h : sg q = -1
  --> ⊢ … * (gs b (x - e) + -1 * gs b (x + e)) = pk a c b e * (gs (a + b) (x - pc a c b e) + sg p * -1 * gs (a + b) (x + pc a c b e)) + -1 * (pk a c b (-e) * (gs (a + b) (x - pc a c b (-e)) + sg p * -1 * gs (a + b) (x + pc a c b (-e))))
  · linear_combination A - B + sg p * (D - C)
lemma sgsq (p) : sg 0 = sg p * sg p := by simp [← sq]
lemma pz {c e : ℝ} (h : c = 0 ∨ e = 0) (a b x) : pk a c b (-e) * sy 0 0 (a + b) (pc a c b (-e)) x = pk a c b e * sy 0 0 (a + b) (pc a c b e) x := by
  rcases h with h | h <;> simp [h, pk, pc, neg_div, sy_negc]
lemma LAp (d l) : 0 < LA d l := by unfold LA; /-> ⊢ 0 < if 0 < la d l then la d l else 1 -/ split_ifs <;> simp [*]
lemma fAp (d p m j) : 0 < fA d p m j := LAp _ _
lemma tap (k d) : 0 < ta k d := LAp _ _
def gd' (r : ℕ) (a z : ℝ) := (if r = 0 then -2 * a * z else 12 * a * a * z - 8 * a ^ 3 * z ^ 3) * gs a z
def f1' (r d p m : ℕ) (x : ℝ) := ∑ j ∈ range (fN d p m), fW d p m j * (gd' r (fA d p m j) (x - fC d p m j) + sg p * gd' r (fA d p m j) (x + fC d p m j))
lemma f1D {r} (hr : r ≤ 1) (d p m x) : HasDerivAt (f1 r d p m) (f1' r d p m x) x ∧ HasDerivAt (f1' r d p m) (f1 (r + 1) d p m x) x := by
  have h (a z) : HasDerivAt (gd r a) (gd' r a z) z ∧ HasDerivAt (gd' r a) (gd (r + 1) a z) z := by
    have i := hasDerivAt_id' z
    --> i : HasDerivAt (fun x => x) 1 z
    interval_cases r
    --> hr : 0 ≤ 1  ⊢ HasDerivAt (gd 0 a) (gd' 0 a z) z ∧ HasDerivAt (gd' 0 a) (gd (0 + 1) a z) z
    · exact ⟨gd0 ▸ gsD a z, ((i.const_mul (-2 * a)).fun_mul (gsD a z)).congr_deriv (by simp [gd, hp]; /-> ⊢ -(2 * a * gs a z) + 2 * a * z * (2 * a * z * gs a z) = a * (4 * a * z * z - 2) * gs a z -/ ring)⟩
    --> hr : 1 ≤ 1  ⊢ HasDerivAt (gd 1 a) (gd' 1 a z) z ∧ HasDerivAt (gd' 1 a) (gd (1 + 1) a z) z
    · exact ⟨(((((i.const_mul (4 * a)).fun_mul i).sub_const 2).const_mul a).fun_mul (gsD a z)).congr_deriv (by simp [gd']; /-> ⊢ a * (4 * a * z + 4 * a * z) * gs a z + -(a * (4 * a * z * z - 2) * (2 * a * z * gs a z)) = (12 * a * a * z - 8 * a ^ 3 * z ^ 3) * gs a z -/ ring),
        (((i.const_mul (12 * a * a)).fun_sub ((hasDerivAt_pow 3 z).const_mul (8 * a ^ 3))).fun_mul (gsD a z)).congr_deriv (by simp [gd, hp]; /-> ⊢ (12 * a * a - 8 * a ^ 3 * (3 * z ^ 2)) * gs a z + -((12 * a * a * z - 8 * a ^ 3 * z ^ 3) * (2 * a * z * gs a z)) = a * a * (16 * (a * z * z) ^ 2 - 48 * (a * z * z) + 12) * gs a z -/ ring)⟩
  exact ⟨.fun_sum fun j _ => (((h _ _).1.comp_sub_const _ _).fun_add (((h _ _).1.comp_add_const _ _).const_mul _)).const_mul _,
    .fun_sum fun j _ => (((h _ _).2.comp_sub_const _ _).fun_add (((h _ _).2.comp_add_const _ _).const_mul _)).const_mul _⟩
lemma sySp {a} (h : 0 < a) (p c) : Sp (sy 0 p a c) := by unfold sy; /-> ⊢ Sp fun x => gd 0 a (x - c) + sg p * gd 0 a (x + c) -/ simpa using (Sp.g h c).add ((Sp.g h (-c)).mul (sg p))
lemma Sp.sum {f : ℕ → ℝ → ℝ} (h : ∀ i, Sp (f i)) (n) : Sp fun x => ∑ i ∈ range n, f i x := by
  induction n with
  --> ⊢ Sp fun x => ∑ i ∈ range 0, f i x
  | zero => simpa using (h 0).mul 0
  --> k : Sp fun x => ∑ i ∈ range n, f i x  ⊢ Sp fun x => ∑ i ∈ range (n + 1), f i x
  | succ n k => simpa only [sum_range_succ] using k.add (h n)
def ba (s a : ℕ) : SF := toS (sp fun d => f1 0 d (bit s d) (ix s a d))
lemma ba_eq (s a) : ⇑(ba s a) = sp fun d => f1 0 d (bit s d) (ix s a d) := toS_eq fun d => Sp.sum (fun _ => (sySp (fAp ..) _ _).mul _) _
lemma Dsp {F : SF} {f} (h : ⇑F = sp f) (k : Fin 3) {g} (d : ∀ x, HasDerivAt (f k) (g x) x) : ⇑(Dk k F) = sp fun d => if d = k then g else f d := by
  ext x; apply lineD F.differentiableAt
  --> x : Space  ⊢ HasDerivAt (fun t => F (x + t • ek k)) (sp (fun d => if d = ↑k then g else f d) x) 0
  have := ((d (x k + 0)).comp_const_add (x k) 0).mul_const (sp (fun d => if d = k then 1 else f d) x)
  --> this : HasDerivAt (fun y => f (↑k) (x.ofLp k + y) * sp (fun d => if d = ↑k then 1 else f d) x) (g (x.ofLp k + 0) * sp (fun d => if d = ↑k then 1 else f d) x) 0
  convert! this using 1
  --> ⊢ (fun t => F (x + t • ek k)) = fun y => f (↑k) (x.ofLp k + y) * sp (fun d => if d = ↑k then 1 else f d) x
  · ext t; /-> t : ℝ  ⊢ F (x + t • ek k) = f (↑k) (x.ofLp k + t) * sp (fun d => if d = ↑k then 1 else f d) x -/ fin_cases k <;> simp [h, sp_eq, ek] <;> ring
  --> ⊢ sp (fun d => if d = ↑k then g else f d) x = g (x.ofLp k + 0) * sp (fun d => if d = ↑k then 1 else f d) x
  · fin_cases k <;> simp [sp_eq] <;> ring
def Le (e : ℕ) : SF →L[ℝ] SF := if h : e < 3 then (Dk ⟨e, h⟩).comp (Dk ⟨e, h⟩) else .id ℝ SF
@[simp] lemma Le3 (f) : Le 3 f = f := rfl
lemma Le_sym (e f g) : ip f (Le e g) = ip (Le e f) g := by unfold Le; /-> ⊢ (ip f) ((if h : e < 3 then Dk ⟨e, h⟩ ∘SL Dk ⟨e, h⟩ else ContinuousLinearMap.id ℝ SF) g) = (ip ((if h : e < 3 then Dk ⟨e, h⟩ ∘SL Dk ⟨e, h⟩ else ContinuousLinearMap.id ℝ SF) f)) g -/ split_ifs <;> simp [ibp]
lemma Tk_Le (f) : Tk f = -∑ e ∈ range 3, ip (Le e f) f := by
  simp only [← Le_sym]; /-> ⊢ Tk f = -∑ x ∈ range 3, (ip f) ((Le x) f) -/ simp [Tk, sum_range, Le, ibp _ f]
lemma Le_ba (e s a) : ⇑(Le e (ba s a)) = sp fun d => f1 (dl d e) d (bit s d) (ix s a d) := by
  unfold Le; split_ifs with h
  --> h : e < 3  ⊢ ⇑((Dk ⟨e, h⟩ ∘SL Dk ⟨e, h⟩) (ba s a)) = sp fun d => f1 (dl d e) d (bit s d) (ix s a d)
  · refine (Dsp (Dsp (ba_eq s a) ⟨e, h⟩ fun x => (f1D zero_le_one _ _ _ x).1) ⟨e, h⟩ fun x => by rw [if_pos rfl]; exact (f1D zero_le_one _ _ _ x).2).trans ?_
    --> ⊢ (sp fun d => if d = ↑⟨e, h⟩ then f1 (0 + 1) (↑⟨e, h⟩) (bit s ↑⟨e, h⟩) (ix s a ↑⟨e, h⟩) else if d = ↑⟨e, h⟩ then f1' 0 (↑⟨e, h⟩) (bit s ↑⟨e, h⟩) (ix s a ↑⟨e, h⟩) else f1 0 d (bit s d) (ix s a d)) = …
    congr 1; ext1 d; /-> d : ℕ  ⊢ (if d = ↑⟨e, h⟩ then … else …) = f1 (dl d e) d (bit s d) (ix s a d) -/ by_cases k : d = e <;> simp [dl, k]
  --> h : ¬e < 3
  --> ⊢ ⇑((ContinuousLinearMap.id ℝ SF) (ba s a)) = sp fun d => f1 (dl d e) d (bit s d) (ix s a d)
  · ext x; /-> x : Space  ⊢ ((ContinuousLinearMap.id ℝ SF) (ba s a)) x = sp (fun d => f1 (dl d e) d (bit s d) (ix s a d)) x -/ simp [ba_eq, sp_eq, dl, show 0 ≠ e ∧ 1 ≠ e ∧ 2 ≠ e by omega]
lemma dl1 (d e) : dl d e ≤ 1 := by unfold dl; split_ifs <;> simp
lemma f1I {r t d p m n} {w : ℝ → ℝ} {v : ℕ → ℕ → ℝ} (h : ∀ i j, HI (fun x => sy r p (fA d p m i) (fC d p m i) x * sy t p (fA d p n j) (fC d p n j) x * w x) (v i j)) :
    ∫ x, f1 r d p m x * f1 t d p n x * w x = ∑ i ∈ range (fN d p m), ∑ j ∈ range (fN d p n), fW d p m i * fW d p n j * v i j := by
  refine ((HI.sum _ fun i => HI.sum _ fun j => (h i j).mul _).cg (fun x => ?_) rfl).2
  --> x : ℝ
  --> ⊢ f1 r d p m x * f1 t d p n x * w x = ∑ i ∈ range (fN d p m), ∑ i_1 ∈ range (fN d p n), fW d p m i * fW d p n i_1 * (sy r p (fA d p m i) (fC d p m i) x * sy t p (fA d p n i_1) (fC d p n i_1) x * w x)
  rw [f1, f1, sum_mul_sum]; simp only [sum_mul]; congr! 2; /-> a✝¹ : x✝¹ ∈ range (fN d p m);  a✝ : x✝ ∈ range (fN d p n)  ⊢ fW d p m x✝¹ * sy r p (fA d p m x✝¹) (fC d p m x✝¹) x * (fW d p n x✝ * sy t p (fA d p n x✝) (fC d p n x✝) x) * w x = fW d p m x✝¹ * fW d p n x✝ * (sy r p (fA d p m x✝¹) (fC d p m x✝¹) x * sy t p (fA d p n x✝) (fC d p n x✝) x * w x) -/ ring
lemma S3_eq (e f s a b) : ip (Le e (ba s a)) (Le f (ba s b)) = S3 e f s a b := by
  simp only [ip_eq, Le_ba, sp_mul, sp_int, S3]; refine prod_congr rfl fun d _ => ?_
  --> d : ℕ;  x✝ : d ∈ range 3
  --> ⊢ ∫ (t : ℝ), f1 (dl d e) d (bit s d) (ix s a d) t * f1 (dl d f) d (bit s d) (ix s b d) t = S1 (dl d e + dl d f) d (bit s d) (ix s a d) (ix s b d)
  refine Eq.trans (by simp only [mul_one]) (f1I (w := fun _ => 1) fun i j => (syI (fAp ..) (fAp ..) (dl1 d e) (dl1 d f) _ _ _).cg (fun _ => mul_one _) rfl)
lemma S3_0 (s a b) : ip (ba s a) (ba s b) = S3 3 3 s a b := S3_eq 3 3 s a b
def fu (s n : ℕ) (c : ℕ → ℝ) : SF := ∑ a ∈ range n, c a • ba s a
lemma fu_ap (s n c x) : fu s n c x = ∑ a ∈ range n, c a * ba s a x := by simp [fu]
lemma Le_fu (e s n c) : Le e (fu s n c) = ∑ a ∈ range n, c a • Le e (ba s a) := by simp [fu]
lemma fu_par (e s n c) : Par s (Le e (fu s n c)) := by
  rw [Le_fu]; refine Par.sum _ _ fun a => ?_
  --> a : ℕ  ⊢ Par s ⇑((Le e) (ba s a))
  rw [Le_ba]; refine sp_par fun d t => ?_
  --> d : ℕ;  t : ℝ
  --> ⊢ f1 (dl d e) d (bit s d) (ix s a d) (-t) = sg (bit s d) * f1 (dl d e) d (bit s d) (ix s a d) t
  simp [f1, sy_neg, mul_sum, mul_left_comm]
lemma fu_ev (n c g x) : fu 16 n c (rf g x) = fu 16 n c x := by simpa using fu_par 3 16 n c g x
lemma f1t (d p k x) : f1 0 d p (Numerics.NF + k) x = sy 0 p (ta k d) (tc k d) x := by simp [f1, fN, fW, fA, fC, fI, ta, tc]
def tm (k d : ℕ) := sy 0 0 (ta k d) (tc k d)
lemma ba16 (k) : ⇑(ba 16 k) = sp (tm k) := by ext; /-> x✝ : Space  ⊢ (ba 16 k) x✝ = sp (tm k) x✝ -/ simp [ba_eq, ix, f1t, sp, tm]
def ob (i : ℕ) := fu (os i) (nb (os i)) (CO i)
lemma SO_eq {i j} (h : os i = os j) (e f) : ip (Le e (ob i)) (Le f (ob j)) = SO e f i j := by
  simp only [ob, ← h, Le_fu, bil, S3_eq, SO]
lemma ob_on (F : Facts) {i j} (hi : i < 50) (hj : j < 50) (h : i < 25 ↔ j < 25) : ip (ob i) (ob j) = if i = j then 1 else 0 := by
  let o i := fu (os i) (nb (os i)) (GO i)
  let f i := fu (os i) (nb (os i)) (c0 i)
  have A (i k) (h : os k = os i) : ∑ b ∈ range (nb (os k)), SC i b * GO k b = ip (o k) (f i) := by
    rw [ip_comm]; simp only [o, f, fu, bil, h, S3_0]; rw [sum_comm]; refine sum_congr rfl fun b m => ?_
    --> b : ℕ;  m : b ∈ range (nb (os i))
    --> ⊢ SC i b * GO k b = ∑ x ∈ range (nb (os i)), c0 i x * GO k b * S3 3 3 (os i) x b
    rw [SC, if_pos (mem_range.1 m), sum_mul]; congr 1; ext; /-> ⊢ c0 i x✝ * S3 3 3 (os i) x✝ b * GO k b = c0 i x✝ * GO k b * S3 3 3 (os i) x✝ b -/ ring
  have N (k) : GN k = ip (o k) (f k) := A k k rfl
  have B (i) : o i = f i - ∑ k ∈ range i, if os k = os i then (ip (o k) (f i) / GN k) • o k else 0 := by
    ext x; simp only [sub_apply, sf_sum]; rw [fu_ap, fu_ap]
    --> x : Space
    --> ⊢ ∑ a ∈ range (nb (os i)), GO i a * (ba (os i) a) x = ∑ a ∈ range (nb (os i)), c0 i a * (ba (os i) a) x - ∑ i_1 ∈ range i, (if os i_1 = os i then ((ip (o i_1)) (f i) / GN i_1) • o i_1 else 0) x
    conv_lhs => enter [2, a]; rw [GO]
    --> ⊢ ∑ a ∈ range (nb (os i)), (c0 i a - ∑ k ∈ range i, (if os k = os i then (∑ b ∈ range (nb (os k)), SC i b * GO k b) / ∑ b ∈ range (nb (os k)), SC k b * GO k b else 0) * GO k a) * (ba (os i) a) x = …
    simp only [sub_mul, sum_sub_distrib, sum_mul (range i)]; rw [sum_comm]; congr 2; ext k; split_ifs with h
    --> k : ℕ;  h : os k = os i
    --> ⊢ ∑ x_1 ∈ range (nb (os i)), (… / …) * GO k x_1 * (ba (os i) x_1) x = (((ip (o k)) (f i) / GN k) • o k) x
    · rw [A i k h, ← GN, smul_apply, fu_ap, h]; /-> ⊢ ∑ x_1 ∈ range (nb (os i)), (ip (o k)) (f i) / GN k * GO k x_1 * (ba (os i) x_1) x = ((ip (o k)) (f i) / GN k) • ∑ a ∈ range (nb (os i)), GO k a * (ba (os i) a) x -/ simp [mul_sum, mul_assoc]
    --> k : ℕ;  h : ¬os k = os i  ⊢ ∑ x_1 ∈ range (nb (os i)), 0 * GO k x_1 * (ba (os i) x_1) x = 0 x
    · simp
  have C (n) (hn : n ≤ 50) : ∀ i < n, ∀ k < n, os k = os i → ip (o i) (o k) = if k = i then GN i else 0 := by
    induction n with
    --> hn : 0 ≤ 50  ⊢ ∀ i < 0, ∀ k < 0, os k = os i → (ip (o i)) (o k) = if k = i then GN i else 0
    | zero => simp
    | succ n ih =>
      --> ih : n ≤ 50 → ∀ i < n, ∀ k < n, os k = os i → (ip (o i)) (o k) = if k = i then GN i else 0
      --> hn : n + 1 ≤ 50
      --> ⊢ ∀ i < n + 1, ∀ k < n + 1, os k = os i → (ip (o i)) (o k) = if k = i then GN i else 0
      have ih := ih (by omega)
      --> ih : ∀ i < n, ∀ k < n, os k = os i → (ip (o i)) (o k) = if k = i then GN i else 0
      have a (k) (hk : k < n) (h : os k = os n) : ip (o k) (o n) = 0 := by
        rw [B n, map_sub, map_sum, sum_eq_single_of_mem k (mem_range.2 hk)]
        --> ⊢ (ip (o k)) (f n) - (ip (o k)) (if os k = os n then ((ip (o k)) (f n) / GN k) • o k else 0) = 0
        · simp [h, ih k hk k hk, (F.1 k (by omega)).1.ne']
        --> ⊢ ∀ b ∈ range n, b ≠ k → (ip (o k)) (if os b = os n then ((ip (o b)) (f n) / GN b) • o b else 0) = 0
        · intro l m ne; split_ifs with e
          --> l : ℕ;  m : l ∈ range n;  ne : l ≠ k;  e : os l = os n
          --> ⊢ (ip (o k)) (((ip (o l)) (f n) / GN l) • o l) = 0
          · simp [ih k hk l (mem_range.1 m) (by omega), ne]
          --> l : ℕ;  m : l ∈ range n;  ne : l ≠ k;  e : ¬os l = os n  ⊢ (ip (o k)) 0 = 0
          · simp
      have b : ip (o n) (o n) = GN n := by
        rw [congrArg (ip (o n)) (B n), map_sub, map_sum, sum_eq_zero, N, sub_zero]
        --> ⊢ ∀ x ∈ range n, (ip (o n)) (if os x = os n then ((ip (o x)) (f n) / GN x) • o x else 0) = 0
        intro k m; split_ifs with e
        --> k : ℕ;  m : k ∈ range n;  e : os k = os n  ⊢ (ip (o n)) (((ip (o k)) (f n) / GN k) • o k) = 0
        · simp [ip_comm (o n), a k (mem_range.1 m) e]
        --> k : ℕ;  m : k ∈ range n;  e : ¬os k = os n  ⊢ (ip (o n)) 0 = 0
        · simp
      intro i hi k hk e
      --> hi✝ : i✝ < 50;  h : i✝ < 25 ↔ j < 25;  hi : i < n + 1;  k : ℕ;  hk : k < n + 1;  e : os k = os i
      rcases Nat.lt_succ_iff_lt_or_eq.1 hi with p | rfl <;> rcases Nat.lt_succ_iff_lt_or_eq.1 hk with q | rfl
      --> p : i < n;  q : k < n
      · exact ih i p k q e
      --> ih✝ : k ≤ 50 → ∀ i < k, ∀ k_1 < k, os k_1 = os i → (ip (o i)) (o k_1) = if k_1 = i then GN i else 0
      --> hn : k + 1 ≤ 50
      --> ih : ∀ i < k, ∀ k_1 < k, os k_1 = os i → (ip (o i)) (o k_1) = if k_1 = i then GN i else 0
      --> a : ∀ k_1 < k, os k_1 = os k → (ip (o k_1)) (o k) = 0;  b : (ip (o k)) (o k) = GN k;  hi : i < k + 1
      --> hk : k < k + 1;  p : i < k
      · rw [a i p e.symm, if_neg p.ne']
      --> ih✝ : i ≤ 50 → ∀ i_1 < i, ∀ k < i, os k = os i_1 → (ip (o i_1)) (o k) = if k = i_1 then GN i_1 else 0
      --> hn : i + 1 ≤ 50
      --> ih : ∀ i_1 < i, ∀ k < i, os k = os i_1 → (ip (o i_1)) (o k) = if k = i_1 then GN i_1 else 0
      --> a : ∀ k < i, os k = os i → (ip (o k)) (o i) = 0;  b : (ip (o i)) (o i) = GN i;  hi : i < i + 1
      --> hk : k < i + 1;  q : k < i
      · rw [ip_comm, a k q e, if_neg q.ne]
      --> h : i < 25 ↔ j < 25;  e : os k = os k
      --> ih✝ : k ≤ 50 → ∀ i < k, ∀ k_1 < k, os k_1 = os i → (ip (o i)) (o k_1) = if k_1 = i then GN i else 0
      --> hn : k + 1 ≤ 50
      --> ih : ∀ i < k, ∀ k_1 < k, os k_1 = os i → (ip (o i)) (o k_1) = if k_1 = i then GN i else 0
      --> a : ∀ k_1 < k, os k_1 = os k → (ip (o k_1)) (o k) = 0;  b : (ip (o k)) (o k) = GN k
      --> hi hk : k < k + 1  ⊢ (ip (o k)) (o k) = if k = k then GN k else 0
      · rw [b, if_pos rfl]
  have D (i) (h : i < 50) : ob i = (√(GN i))⁻¹ • o i := by simp [ob, o, fu, CO, h, smul_sum, div_eq_inv_mul, mul_smul]
  have p := F.1 i hi; have q := F.1 j hj
  --> p : 0 < GN i ∧ os i < 16 ∧ if i < 25 then os i < 8 else 8 ≤ os i
  --> q : 0 < GN j ∧ os j < 16 ∧ if j < 25 then os j < 8 else 8 ≤ os j
  by_cases e : os j = os i
  --> e : os j = os i
  · simp only [D, hi, hj, map_smul, LinearMap.smul_apply, C 50 le_rfl i hi j hj e, eq_comm (a := j)]
    --> ⊢ ((√(GN j))⁻¹ • (√(GN i))⁻¹ • if i = j then GN i else 0) = if i = j then 1 else 0
    split_ifs with k
    --> k : i = j  ⊢ (√(GN j))⁻¹ • (√(GN i))⁻¹ • GN i = 1
    · subst k; have := p.1; simp; field_simp; /-> hj : i < 50;  h : i < 25 ↔ i < 25;  q : 0 < GN i ∧ os i < 16 ∧ if i < 25 then os i < 8 else 8 ≤ os i;  e : os i = os i;  this : 0 < GN i  ⊢ GN i = √(GN i) ^ 2 -/ rw [sq_sqrt this.le]
    --> k : ¬i = j  ⊢ (√(GN j))⁻¹ • (√(GN i))⁻¹ • 0 = 0
    · simp
  --> e : ¬os j = os i
  · rw [if_neg (by rintro rfl; /-> hj : i < 50;  h : i < 25 ↔ i < 25;  q : 0 < GN i ∧ os i < 16 ∧ if i < 25 then os i < 8 else 8 ≤ os i;  e : ¬os i = os i  ⊢ False -/ exact e rfl)]
    --> ⊢ (ip (ob i)) (ob j) = 0
    exact (fu_par 3 _ _ _).ip (fu_par 3 _ _ _) (by split_ifs at p q <;> omega)
lemma tmm (k l d x) : tm k d x * tm l d x = ∑ u ∈ range 2, tK k l d u * sy 0 0 (ta k d + ta l d) (tC k l d u) x := by
  rw [tm, tm, sy_mul (tap ..) (tap ..) (sgsq 0)]; /-> ⊢ pk (ta k d) (tc k d) (ta l d) (tc l d) * sy 0 0 (ta k d + ta l d) (pc (ta k d) (tc k d) (ta l d) (tc l d)) x + sg 0 * (pk (ta k d) (tc k d) (ta l d) (-tc l d) * sy 0 0 (ta k d + ta l d) (pc (ta k d) (tc k d) (ta l d) (-tc l d)) x) = … -/ simp [s2, tK, tC]
lemma twoI (k l d) {b} (h : 0 < b) (e) : HI (fun x => sy 0 0 b e x * (tm k d x * tm l d x)) (two k l d b e) := by
  have g (u) := (syI (add_pos (tap k d) (tap l d)) h zero_le_one zero_le_one 0 (tC k l d u) e).mul (tK k l d u)
  --> g : ∀ (u : ℕ), HI (fun x => tK k l d u * (sy 0 0 (ta k d + ta l d) (tC k l d u) x * sy 0 0 b e x)) (tK k l d u * ov (0 + 0) 0 (ta k d + ta l d) (tC k l d u) b e)
  unfold two; dsimp only; split_ifs with z
  --> z : tc k d = 0 ∨ tc l d = 0
  --> ⊢ HI … (2 * √(π / (ta k d + ta l d + b)) * (tK k l d 0 * (gs ((ta k d + ta l d) * b / (ta k d + ta l d + b)) (tC k l d 0 - e) + gs ((ta k d + ta l d) * b / (ta k d + ta l d + b)) (tC k l d 0 + e)) * 2))
  · refine ((g 0).mul 2).cg (fun x => ?_) (by simp only [ov, sy, add_zero, gd0, sg0]; /-> ⊢ 2 * √(π / (ta k d + ta l d + b)) * … = 2 * (tK k l d 0 * (2 * √(π / (ta k d + ta l d + b)) * (gs ((ta k d + ta l d) * b / (ta k d + ta l d + b)) (tC k l d 0 - e) + 1 * gs ((ta k d + ta l d) * b / (ta k d + ta l d + b)) (tC k l d 0 + e)))) -/ ring)
    --> x : ℝ  ⊢ … = 2 * (tK k l d 0 * (sy 0 0 (ta k d + ta l d) (tC k l d 0) x * sy 0 0 b e x))
    simp [tmm, s2, tK, tC, pz z]; /-> ⊢ sy 0 0 b e x * (pk (ta k d) (tc k d) (ta l d) (tc l d) * sy 0 0 (ta k d + ta l d) (pc (ta k d) (tc k d) (ta l d) (tc l d)) x + pk (ta k d) (tc k d) (ta l d) (tc l d) * sy 0 0 (ta k d + ta l d) (pc (ta k d) (tc k d) (ta l d) (tc l d)) x) = 2 * (pk (ta k d) (tc k d) (ta l d) (tc l d) * (sy 0 0 (ta k d + ta l d) (pc (ta k d) (tc k d) (ta l d) (tc l d)) x * sy 0 0 b e x)) -/ ring
  --> z : ¬(tc k d = 0 ∨ tc l d = 0)
  --> ⊢ HI … (2 * √(π / (ta k d + ta l d + b)) * (tK k l d 0 * (gs ((ta k d + ta l d) * b / (ta k d + ta l d + b)) (tC k l d 0 - e) + gs ((ta k d + ta l d) * b / (ta k d + ta l d + b)) (tC k l d 0 + e)) + tK k l d 1 * (gs ((ta k d + ta l d) * b / (ta k d + ta l d + b)) (tC k l d 1 - e) + gs ((ta k d + ta l d) * b / (ta k d + ta l d + b)) (tC k l d 1 + e))))
  · exact ((g 0).add (g 1)).cg (fun x => by rw [tmm, s2]; ring) (by simp only [ov, sy, add_zero, gd0, sg0]; ring)
lemma tris (n) {f : ℕ → ℕ → ℝ} (h : ∀ i j, f i j = f j i) : ∑ i ∈ range n, ∑ j ∈ range n, f i j = ∑ i ∈ range n, ∑ j ∈ range (i + 1), tw i j * f i j := by
  induction n with
  | zero => simp
  | succ n k =>
    rw [sum_range_succ (fun i => ∑ j ∈ range (i + 1), _), ← k]
    have : ∑ j ∈ range n, tw n j * f n j = 2 * ∑ j ∈ range n, f n j := by
      rw [mul_sum]; exact sum_congr rfl fun j m => by simp [tw, (mem_range.1 m).ne']
    simp only [sum_range_succ, sum_add_distrib, this]; simp [tw, h _ n]; ring
lemma trii (n) {f : ℕ → ℕ → ℝ} (h : ∀ i j, f i j = f j i) : ∑ i ∈ range n, ∑ j ∈ range n, f i j = ∑ i ∈ range n, ∑ j ∈ range n, if j ≤ i then tw i j * f i j else 0 := by
  rw [tris n h]; refine sum_congr rfl fun i m => ?_
  --> i : ℕ;  m : i ∈ range n
  --> ⊢ ∑ j ∈ range (i + 1), tw i j * f i j = ∑ j ∈ range n, if j ≤ i then tw i j * f i j else 0
  rw [← sum_filter]; congr 1; ext; simp at m ⊢; /-> m : i < n  ⊢ a✝ ≤ i → a✝ < n -/ omega
lemma fu_sq (s n c) : ml (fu s n c) (fu s n c) = ∑ k ∈ range n, ∑ l ∈ range (k + 1), (tw k l * (c k * c l)) • ml (ba s k) (ba s l) := by
  ext x; simp only [ml_apply, fu_ap, sum_mul_sum, sf_sum, smul_apply, smul_eq_mul]
  --> x : Space
  --> ⊢ ∑ i ∈ range n, ∑ j ∈ range n, c i * (ba s i) x * (c j * (ba s j) x) = ∑ x_1 ∈ range n, ∑ x_2 ∈ range (x_1 + 1), tw x_1 x_2 * (c x_1 * c x_2) * ((ba s x_1) x * (ba s x_2) x)
  rw [tris _ fun _ _ => mul_comm _ _]; congr! 2; /-> a✝¹ : x✝¹ ∈ range n;  a✝ : x✝ ∈ range (x✝¹ + 1)  ⊢ tw x✝¹ x✝ * (c x✝¹ * (ba s x✝¹) x * (c x✝ * (ba s x✝) x)) = tw x✝¹ x✝ * (c x✝¹ * c x✝) * ((ba s x✝¹) x * (ba s x✝) x) -/ ring
lemma U4_eq (f) : Q4 (fu 16 NU fun k => if f = 0 then cf 0 k else cup k) = U4 f := by
  have tt (k l m n) : ip (ml (ba 16 m) (ba 16 n)) (ml (ba 16 k) (ba 16 l)) = quad k l m n := by
    simp only [ip_eq, ml_apply, ba16, sp_mul, sp_int]; refine prod_congr rfl fun d _ => ?_
    --> d : ℕ;  x✝ : d ∈ range 3
    --> ⊢ ∫ (t : ℝ), tm m d t * tm n d t * (tm k d t * tm l d t) = ∑ u ∈ range 2, tK m n d u * two k l d (ta m d + ta n d) (tC m n d u)
    refine ((HI.sum 2 fun u => (twoI k l d (add_pos (tap ..) (tap ..)) _).mul _).cg (fun x => ?_) rfl).2
    --> x : ℝ
    --> ⊢ tm m d x * tm n d x * (tm k d x * tm l d x) = ∑ i ∈ range 2, tK m n d i * (sy 0 0 (ta m d + ta n d) (tC m n d i) x * (tm k d x * tm l d x))
    rw [tmm m n, sum_mul]; /-> ⊢ ∑ i ∈ range 2, tK m n d i * … * (tm k d x * tm l d x) = ∑ i ∈ range 2, tK m n d i * (sy 0 0 (ta m d + ta n d) (tC m n d i) x * (tm k d x * tm l d x)) -/ simp only [mul_assoc]
  simp only [Q4, fu_sq, map_sum, map_smul, LinearMap.sum_apply, LinearMap.smul_apply, tt, smul_eq_mul, U4, uu]
lemma erfD (x) : HasDerivAt erf (2 / √π * exp (-x ^ 2)) x :=
  ((show Continuous fun t => exp (-t ^ 2) by fun_prop).integral_hasStrictDerivAt 0 x).hasDerivAt.const_mul _
lemma eiD {a} (h : 0 < a) (x) : HasDerivAt (ei a) (gs a x) x := by
  refine (((erfD _).comp x ((hasDerivAt_id' x).const_mul √a)).const_mul _).congr_deriv ?_
  --> ⊢ spi / (2 * √a) * (2 / √π * rexp (-(√a * x) ^ 2) * (√a * 1)) = gs a x
  simp only [spi, gs, mul_pow, sq_sqrt h.le]; /-> ⊢ √π / (2 * √a) * (2 / √π * rexp (-(a * x ^ 2)) * (√a * 1)) = rexp (-(a * x * x)) -/ field_simp
lemma g0_eq : (6 / π) ^ (1 / 3 : ℝ) = g0 := by rw [rpow_def_of_pos (by positivity), g0]; /-> ⊢ rexp (log (6 / π) * (1 / 3)) = rexp (log (6 / π) / 3) -/ ring_nf
lemma g0p : 0 < g0 := exp_pos _
def Rv (A u : ℕ) : Space := V3' fun d => sg (bit u d) * nR A d
lemma NPo_eq (f) : NPo f = ∑ A ∈ range 3, nZ A * ∑ u ∈ range 8, PO (Rv A u) f := by
  norm_num [NPo, nuclei, sum_range_succ, Rv, V3', nZ, nR, nR0, bit]; ring
lemma NN_eq : nuclearRepulsion nuclei = NN := by
  have tt (a b : Space) : ‖a - b‖ = √((a 0 - b 0) ^ 2 + (a 1 - b 1) ^ 2 + (a 2 - b 2) ^ 2) := by rw [← sqrt_sq (norm_nonneg _), nsq]; /-> ⊢ √((a - b).ofLp 0 ^ 2 + (a - b).ofLp 1 ^ 2 + (a - b).ofLp 2 ^ 2) = … -/ rfl
  simp only [nuclearRepulsion, nuclei, List.map, List.sum_cons, List.sum_nil, tt, Matrix.cons_val, NN]
  norm_num; ring
lemma gs3 (a) (x y : Space) : exp (-(a * ‖x - y‖ ^ 2)) = sp (fun d t => gs a (X3 x d - t)) y := by
  simp [sp_eq, nsq, gs, X3, ← exp_add]; /-> ⊢ -(a * ((x.ofLp 0 - y.ofLp 0) ^ 2 + (x.ofLp 1 - y.ofLp 1) ^ 2 + (x.ofLp 2 - y.ofLp 2) ^ 2)) = -(a * (x.ofLp 0 - y.ofLp 0) * (x.ofLp 0 - y.ofLp 0)) + -(a * (x.ofLp 1 - y.ofLp 1) * (x.ofLp 1 - y.ofLp 1)) + -(a * (x.ofLp 2 - y.ofLp 2) * (x.ofLp 2 - y.ofLp 2)) -/ ring
lemma KK_sp {b f g} (hb : 0 ≤ b) (hf : Integrable (sp f)) (hg : Integrable (sp g)) :
    KK b (sp f) (sp g) = ∏ d ∈ range 3, ∫ x, f d x * ∫ y, g d y * gs b (x - y) := by
  rw [KK, Measure.volume_eq_prod, integral_prod _ (KKi hb hf hg), ← sp_int]; congr 1; ext x
  --> x : Space
  --> ⊢ ∫ (y : Space), sp f (x, y).1 * sp g (x, y).2 * rexp (-(b * ‖(x, y).1 - (x, y).2‖ ^ 2)) = sp (fun d x => …) x
  simp only [mul_assoc, integral_const_mul, gs3]; simp only [sp_mul, sp_int]; /-> ⊢ sp f x * ∏ d ∈ range 3, ∫ (t : ℝ), g d t * gs b (X3 x d - t) = … -/ simp [sp, prod_mul_distrib]
lemma KK_comm (b f g) : KK b f g = KK b g f := by
  rw [KK, KK, Measure.volume_eq_prod, ← integral_prod_swap]; congr 1; ext z; /-> z : Space × Space  ⊢ f z.swap.1 * g z.swap.2 * rexp (-(b * ‖z.swap.1 - z.swap.2‖ ^ 2)) = g z.1 * f z.2 * rexp (-(b * ‖z.1 - z.2‖ ^ 2)) -/ simp [norm_sub_rev z.1, mul_comm (f _)]
lemma cvI {a b} (ha : 0 < a) (hb : 0 < b) (c x) : HI (fun y => gs a (y - c) * gs b (x - y)) (√(π / (b + a)) * gs (b * a / (b + a)) (x - c)) :=
  (ggI hb ha x c).cg (fun y => by rw [gs_sub b, mul_comm]) rfl
lemma find (p : ℕ → ℝ) {x : ℝ} {n} (n0 : 0 < n) (a : p 0 ≤ x) (b : x ≤ p n) : ∃ i < n, p i ≤ x ∧ x ≤ p (i + 1) := by
  induction n, n0 using Nat.le_induction with
  | base => exact ⟨0, by simp, a, b⟩
  | succ n _ k =>
    rcases le_total x (p n) with h | h
    · obtain ⟨i, a, b⟩ := k h; exact ⟨i, by omega, b⟩
    · exact ⟨n, by simp, h, b⟩
lemma seg {l h x : ℝ} (a : l ≤ x) (b : x ≤ h) : ∃ t, 0 ≤ t ∧ t ≤ 1 ∧ x = (1 - t) * l + t * h := by
  obtain ⟨s, t, a, b, c, d⟩ := Icc_subset_segment ⟨a, b⟩
  exact ⟨t, b, by linarith, by rw [← d, ← c]; simp⟩
@[simp] lemma pt0 (l h n) : pt l h n 0 = l := by simp [pt]
lemma ptn (l h) {n} (k : 0 < n) : pt l h n n = h := by unfold pt; field_simp; /-> ⊢ l + (h - l) = h -/ ring
lemma ptd (l h n v) : pt l h n (v + 1) - pt l h n v = (h - l) / n := by simp [pt]; /-> ⊢ (↑v + 1) * ((h - l) / ↑n) - ↑v * ((h - l) / ↑n) = (h - l) / ↑n -/ ring
lemma ptm {l h} (e : l ≤ h) (n) : Monotone (pt l h n) := fun a b k => by have := sub_nonneg.2 e; unfold pt; /-> this : 0 ≤ h - l  ⊢ l + ↑a * ((h - l) / ↑n) ≤ l + ↑b * ((h - l) / ↑n) -/ gcongr
lemma pti {l h} (e : l ≤ h) {n v} (n0 : 0 < n) (k : v ≤ n) : pt l h n v ∈ Set.Icc l h :=
  ⟨by simpa using ptm e n v.zero_le, (ptm e n k).trans (ptn _ _ n0).le⟩
lemma findp {l h x : ℝ} {n} (n0 : 0 < n) (m : x ∈ Set.Icc l h) : ∃ i < n, pt l h n i ≤ x ∧ x ≤ pt l h n (i + 1) :=
  find _ n0 (by simpa using m.1) (by rw [ptn _ _ n0]; /-> ⊢ x ≤ h -/ exact m.2)
lemma gs_le {a x y : ℝ} (h : 0 < a) (k : |x| ≤ |y|) : gs a y ≤ gs a x := exp_le_exp.2 (by nlinarith [sq_le_sq.2 k])
lemma gu_le {a l h x} (p : 0 < a) (b : l ≤ x) (c : x ≤ h) : gs a x ≤ gu a l h := gs_le p (by unfold near; /-> ⊢ |max 0 (max l (-h))| ≤ |x| -/ grind)
lemma far_le {l h x} (b : l ≤ x) (c : x ≤ h) : |x| ≤ |far l h| := by unfold far; /-> ⊢ |x| ≤ |max (-l) h| -/ grind
lemma abs_lin {n} {c f b : ℕ → ℝ} (h : ∀ i, |f i| ≤ b i) : |∑ i ∈ range n, c i * f i| ≤ ∑ i ∈ range n, |c i| * b i :=
  (abs_sum_le_sum_abs _ _).trans (sum_le_sum fun i _ => by rw [abs_mul]; gcongr; exact h i)
lemma sy_abs (r p a c x) : |sy r p a c x| ≤ |gd r a (x - c)| + |gd r a (x + c)| := (abs_add_le _ _).trans (by simp)
lemma tail {x e} (h : 256 ≤ |X3 x e|) (s n c) : |fu s n c x| ≤ ∑ a ∈ range n, |c a| * tb s a e := by
  rw [fu_ap]; refine abs_lin fun a => ?_
  --> a : ℕ  ⊢ |(ba s a) x| ≤ tb s a e
  rw [ba_eq, sp, abs_prod]; refine prod_le_prod (fun _ _ => abs_nonneg _) fun d _ => abs_lin fun j => (sy_abs ..).trans ?_
  --> d : ℕ;  x✝ : d ∈ range 3;  j : ℕ
  --> ⊢ |gd 0 (fA d (bit s d) (ix s a d) j) (X3 x d - fC d (bit s d) (ix s a d) j)| + |gd 0 (fA d (bit s d) (ix s a d) j) (X3 x d + fC d (bit s d) (ix s a d) j)| ≤ 2 * gs (fA d (bit s d) (ix s a d) j) (max 0 (↑(if d = e then 256 else 0) - |fC d (bit s d) (ix s a d) j|))
  simp only [gd0, abs_of_pos (gs_pos _ _), two_mul]
  --> ⊢ gs (fA d (bit s d) (ix s a d) j) … + gs (fA d (bit s d) (ix s a d) j) … ≤ … + gs (fA d (bit s d) (ix s a d) j) (max 0 (↑(if d = e then 256 else 0) - |fC d (bit s d) (ix s a d) j|))
  apply add_le_add <;> apply gs_le (fAp ..) <;> generalize fC _ _ _ _ = c <;> split_ifs <;> push_cast <;> grind
lemma parts (F : Facts) {p} (h : p < 2) : Part' (nbox p) (bl p) (bh p) := by
  obtain ⟨a, b⟩ := F.2.2.2.2.2.2.2.2.1 p h
  --> a : ∑ j ∈ range (nbox p), vol p j = 16777216
  --> b : ∀ j < nbox p, (∀ d < 3, 0 ≤ bl p j d ∧ bl p j d < bh p j d ∧ bh p j d ≤ 256) ∧ ∀ i < j, apart p i j 0 = 1 ∨ apart p i j 1 = 1 ∨ apart p i j 2 = 1
  refine ⟨a, fun j k => (b j k).1, fun j k i l => ?_⟩
  --> j : ℕ;  k : j < nbox p;  i : ℕ;  l : i < j  ⊢ ∃ d < 3, bh p i d ≤ bl p j d ∨ bh p j d ≤ bl p i d
  have tt (d) (e : apart p i j d = 1) : bh p i d ≤ bl p j d ∨ bh p j d ≤ bl p i d := by by_contra c; simp only [apart, if_neg c] at e; /-> c : ¬(bh p i d ≤ bl p j d ∨ bh p j d ≤ bl p i d);  e : ↑0 = 1  ⊢ False -/ simp at e
  rcases (b j k).2 i l with e | e | e <;> exact ⟨_, by simp, tt _ e⟩
lemma vac (i) : va i = 0 ∨ va i = 1 := by unfold va; /-> ⊢ ↑(if co i = 0 then 1 else 0) = 0 ∨ ↑(if co i = 0 then 1 else 0) = 1 -/ split_ifs <;> simp
lemma kw_eq (i) : (1 - va i) * (g0 / ac i) = kw i := by unfold va kw; /-> ⊢ (1 - ↑(if co i = 0 then 1 else 0)) * (g0 / ac i) = if co i = 0 then 0 else g0 / ac i -/ split_ifs <;> simp
def fd (f : ℕ) := fu 16 NU (cf f)
open Numerics
lemma F0_eq (x) : F0 x = ∫ t in (0:ℝ)..1, gs x t := by
  unfold F0; dsimp only; split_ifs with h
  --> h : x < 1234567e-13  ⊢ boys 0 x = ∫ (t : ℝ) in 0..1, gs x t
  · simp [boys, gs, sq, mul_assoc]
  --> h : ¬x < 1234567e-13  ⊢ spi / 2 * erf √x / √x = ∫ (t : ℝ) in 0..1, gs x t
  · rw [intervalIntegral.integral_eq_sub_of_hasDerivAt (fun t _ => eiD (by norm_num at h; linarith) t) ((gsC _).intervalIntegrable _ _)]
    --> ⊢ spi / 2 * erf √x / √x = ei x 1 - ei x 0
    simp [ei, show erf 0 = 0 by simp [erf]]; /-> ⊢ spi / 2 * erf √x / √x = spi / (2 * √x) * erf √x -/ ring
lemma boysI {p} (h : 0 < p) (z : ℝ) : 2 / √π * ∫ t in Set.Ioi (0:ℝ), √(π / (p + t ^ 2)) ^ 3 * exp (-(p * t ^ 2 / (p + t ^ 2) * z)) = 2 * π / p * F0 (p * z) := by
  have G (x) := ((gsC (p * z)).integral_hasStrictDerivAt 0 x).hasDerivAt
  --> G : ∀ (x : ℝ), HasDerivAt (fun u => ∫ (x : ℝ) in 0..u, gs (p * z) x) (gs (p * z) x) x
  have u (t : ℝ) := (hasDerivAt_id' t).fun_div (((hasDerivAt_pow 2 t).const_add p).sqrt (by positivity)) (by positivity)
  --> u : ∀ (t : ℝ), HasDerivAt (fun y => y / √(p + y ^ 2)) ((1 * √(p + t ^ 2) - t * (↑2 * t ^ (2 - 1) / (2 * √(p + t ^ 2)))) / √(p + t ^ 2) ^ 2) t
  have l : Tendsto (fun t : ℝ => t / √(p + t ^ 2)) atTop (𝓝 1) := by
    have := ((((tendsto_inv_atTop_zero.pow 2).const_mul p).add_const 1).sqrt.inv₀ (by simp))
    --> this : Tendsto (fun x => (√(p * x⁻¹ ^ 2 + 1))⁻¹) atTop (𝓝 (√(p * 0 ^ 2 + 1))⁻¹)
    convert this.congr' ((eventually_gt_atTop 0).mono fun t k => ?_)
    --> ⊢ 1 = (√(p * 0 ^ 2 + 1))⁻¹
    · simp
    --> t : ℝ;  k : 0 < t  ⊢ (√(p * t⁻¹ ^ 2 + 1))⁻¹ = t / √(p + t ^ 2)
    rw [show p * t⁻¹ ^ 2 + 1 = (p + t ^ 2) / t ^ 2 by field_simp, sqrt_div (by positivity), sqrt_sq k.le, inv_div]
  rw [integral_Ioi_of_hasDerivAt_of_nonneg' (fun t _ => (((G _).comp t (u t)).const_mul (√π ^ 3 / p)).congr_deriv ?_) (fun _ _ => by positivity) (((G 1).continuousAt.tendsto.comp l).const_mul _)]
  --> ⊢ 2 / √π * ((√π ^ 3 / p * ∫ (x : ℝ) in 0..1, gs (p * z) x) - √π ^ 3 / p * ((fun u => ∫ (x : ℝ) in 0..u, gs (p * z) x) ∘ fun y => y / √(p + y ^ 2)) 0) = 2 * π / p * F0 (p * z)
  · simp [F0_eq]; field_simp; rw [sq_sqrt pi_pos.le]; /-> ⊢ π * ∫ (x : ℝ) in 0..1, gs (p * z) x = (∫ (x : ℝ) in 0..1, gs (p * z) x) * π -/ ring
  --> t : ℝ;  x✝ : t ∈ Set.Ici 0
  --> ⊢ √π ^ 3 / p * (gs (p * z) (t / √(p + t ^ 2)) * ((1 * √(p + t ^ 2) - t * (↑2 * t ^ (2 - 1) / (2 * √(p + t ^ 2)))) / √(p + t ^ 2) ^ 2)) = …
  · have a := sq_sqrt (show 0 ≤ p + t ^ 2 by positivity)
    --> a : √(p + t ^ 2) ^ 2 = p + t ^ 2
    have : gs (p * z) (t / √(p + t ^ 2)) = exp (-(p * t ^ 2 / (p + t ^ 2) * z)) := by unfold gs; congr 2; field_simp; /-> ⊢ z * t ^ 2 * (p + t ^ 2) = z * t ^ 2 * √(p + t ^ 2) ^ 2 -/ rw [a]
    rw [this, sqrt_div pi_pos.le]; generalize exp _ = e; norm_num; field_simp; rw [a]; /-> e : ℝ  ⊢ e * (p + t ^ 2 - t ^ 2) = p * e -/ ring
def G3 (p : ℝ) (c : ℕ → ℝ) := toS (sp fun d t => gs p (t - c d))
lemma G3_eq {p} (h : 0 < p) (c) : ⇑(G3 p c) = sp fun d t => gs p (t - c d) := toS_eq fun _ => .g h _
lemma gs_prod (k q) (z : ℕ → ℝ) : ∏ d ∈ range 3, k * gs q (z d) = k ^ 3 * exp (-(q * ∑ d ∈ range 3, z d ^ 2)) := by
  rw [prod_mul_distrib]; /-> ⊢ (∏ x ∈ range 3, k) * ∏ x ∈ range 3, gs q (z x) = k ^ 3 * rexp (-(q * ∑ d ∈ range 3, z d ^ 2)) -/ simp [gs, ← exp_sum, mul_sum, sq, mul_assoc]
lemma PO_G {p} (h : 0 < p) (c R) : PO (V3' R) (G3 p c) = 2 * π / p * F0 (p * ∑ d ∈ range 3, (c d - R d) ^ 2) := by
  rw [PO_eq, sub_r (by fun_prop) (by fun_prop) (ane _) (ci1 _ _), ← boysI h]; congr 1
  --> ⊢ ∫ (t : ℝ) in Set.Ioi 0, ∫ (a : Space), (G3 p c) a * rexp (-(t ^ 2 * ‖a - V3' R‖ ^ 2)) = ∫ (t : ℝ) in Set.Ioi 0, √(π / (p + t ^ 2)) ^ 3 * rexp (-(p * t ^ 2 / (p + t ^ 2) * ∑ d ∈ range 3, (c d - R d) ^ 2))
  refine setIntegral_congr_fun measurableSet_Ioi fun t (k : 0 < t) => ?_
  --> t : ℝ;  k : 0 < t
  --> ⊢ ∫ (a : Space), (G3 p c) a * rexp (-(t ^ 2 * ‖a - V3' R‖ ^ 2)) = √(π / (p + t ^ 2)) ^ 3 * rexp (-(p * t ^ 2 / (p + t ^ 2) * ∑ d ∈ range 3, (c d - R d) ^ 2))
  simp only [norm_sub_rev _ (V3' R), gs3, G3_eq h, sp_mul, sp_int, gs_sub (t ^ 2) (X3 _ _), (ggI h (pow_pos k 2) _ _).2, gs_prod]
  --> ⊢ √(π / (p + t ^ 2)) ^ 3 * rexp (-(p * t ^ 2 / (p + t ^ 2) * ∑ d ∈ range 3, (c d - X3 (V3' R) d) ^ 2)) = …
  simp [s3, X3, V3']
lemma CP_G {p q} (h : 0 < p) (k : 0 < q) (c e) : CP (G3 p c) (G3 q e) = 2 * π * π * spi / (p * q * √(p + q)) * F0 (p * q / (p + q) * ∑ d ∈ range 3, (c d - e d) ^ 2) := by
  have B := congrArg (√(π / (p + q)) ^ 3 * ·) (boysI (p := p * q / (p + q)) (by positivity) (∑ d ∈ range 3, (c d - e d) ^ 2))
  --> B : √(π / (p + q)) ^ 3 * (2 / √π * ∫ (t : ℝ) in Set.Ioi 0, √(π / (p * q / (p + q) + t ^ 2)) ^ 3 * rexp (-(p * q / (p + q) * t ^ 2 / (p * q / (p + q) + t ^ 2) * ∑ d ∈ range 3, (c d - e d) ^ 2))) = √(π / (p + q)) ^ 3 * (2 * π / (p * q / (p + q)) * F0 (p * q / (p + q) * ∑ d ∈ range 3, (c d - e d) ^ 2))
  refine Eq.trans ?_ (B.trans ?_)
  --> ⊢ (CP (G3 p c)) (G3 q e) = √(π / (p + q)) ^ 3 * (2 / √π * ∫ (t : ℝ) in Set.Ioi 0, √(π / (p * q / (p + q) + t ^ 2)) ^ 3 * rexp (-(p * q / (p + q) * t ^ 2 / (p * q / (p + q) + t ^ 2) * ∑ d ∈ range 3, (c d - e d) ^ 2)))
  · rw [CP_K, mul_left_comm, ← integral_const_mul (_ ^ 3)]; congr 1
    --> ⊢ ∫ (t : ℝ) in Set.Ioi 0, KK (t ^ 2) ⇑(G3 p c) ⇑(G3 q e) = ∫ (a : ℝ) in Set.Ioi 0, √(π / (p + q)) ^ 3 * (√(π / (p * q / (p + q) + a ^ 2)) ^ 3 * rexp (-(p * q / (p + q) * a ^ 2 / (p * q / (p + q) + a ^ 2) * ∑ d ∈ range 3, (c d - e d) ^ 2)))
    refine setIntegral_congr_fun measurableSet_Ioi fun t (l : 0 < t) => ?_
    --> t : ℝ;  l : 0 < t
    --> ⊢ KK (t ^ 2) ⇑(G3 p c) ⇑(G3 q e) = √(π / (p + q)) ^ 3 * (√(π / (p * q / (p + q) + t ^ 2)) ^ 3 * rexp (-(p * q / (p + q) * t ^ 2 / (p * q / (p + q) + t ^ 2) * ∑ d ∈ range 3, (c d - e d) ^ 2)))
    rw [G3_eq h, G3_eq k, KK_sp (sq_nonneg _) (sp_i fun _ => ((g0I h).sh _).1) (sp_i fun _ => ((g0I k).sh _).1)]
    --> ⊢ ∏ d ∈ range 3, ∫ (x : ℝ), gs p (x - c d) * ∫ (y : ℝ), gs q (y - e d) * gs (t ^ 2) (x - y) = …
    simp only [(cvI k (pow_pos l 2) _ _).2, mul_left_comm (gs p _), integral_const_mul, (ggI h (show 0 < t ^ 2 * q / (t ^ 2 + q) by positivity) _ _).2]
    --> ⊢ ∏ x ∈ range 3, √(π / (t ^ 2 + q)) * (√(π / (p + t ^ 2 * q / (t ^ 2 + q))) * gs (p * (t ^ 2 * q / (t ^ 2 + q)) / (p + t ^ 2 * q / (t ^ 2 + q))) (c x - e x)) = …
    simp only [← mul_assoc (√_), gs_prod, ← mul_assoc (_ ^ 3), ← mul_pow]
    --> ⊢ (√(π / (t ^ 2 + q)) * …) ^ 3 * rexp (-(p * (t ^ 2 * q / (t ^ 2 + q)) / (p + t ^ 2 * q / (t ^ 2 + q)) * ∑ d ∈ range 3, (c d - e d) ^ 2)) = (√(π / (p + q)) * √(π / (p * q / (p + q) + t ^ 2))) ^ 3 * …
    rw [← sqrt_mul (by positivity), ← sqrt_mul (by positivity)]; congr 3
    --> ⊢ π / (t ^ 2 + q) * (π / (p + t ^ 2 * q / (t ^ 2 + q))) = π / (p + q) * (π / (p * q / (p + q) + t ^ 2))
    · field_simp; /-> ⊢ q * p + t ^ 2 * (p + q) = (t ^ 2 + q) * p + t ^ 2 * q -/ ring
    --> ⊢ … * ∑ d ∈ range 3, (c d - e d) ^ 2 = … * ∑ d ∈ range 3, (c d - e d) ^ 2
    · congr 1; field_simp; /-> ⊢ p * q + t ^ 2 * (p + q) = p * (t ^ 2 + q) + t ^ 2 * q -/ ring
  --> ⊢ √(π / (p + q)) ^ 3 * (2 * π / (p * q / (p + q)) * …) = 2 * π * π * spi / (p * q * √(p + q)) * F0 (p * q / (p + q) * ∑ d ∈ range 3, (c d - e d) ^ 2)
  · generalize F0 _ = f; rw [pow_succ, sq_sqrt (by positivity), sqrt_div pi_pos.le, spi]; /-> f : ℝ  ⊢ π / (p + q) * (√π / √(p + q)) * (2 * π / (p * q / (p + q)) * f) = 2 * π * π * √π / (p * q * √(p + q)) * f -/ field_simp
def SG (p : ℝ) (c : ℕ → ℝ) := ∑ g ∈ range 8, G3 p fun d => sg (bit g d) * c d
lemma SG_eq {p} (h : 0 < p) (c) : ⇑(SG p c) = sp fun d => sy 0 0 p (c d) := by
  ext x; simp only [SG, sf_sum, G3_eq h, sp]; rw [p8 fun d b => gs p (X3 x d - sg b * c d)]; /-> x : Space  ⊢ ∏ d ∈ range 3, (gs p (X3 x d - sg 0 * c d) + gs p (X3 x d - sg 1 * c d)) = ∏ x_1 ∈ range 3, sy 0 0 p (c x_1) (X3 x x_1) -/ simp [sy]
lemma s88 (f : ℝ → ℝ) (c e : ℕ → ℝ) : ∑ u ∈ range 8, ∑ g ∈ range 8, f (∑ d ∈ range 3, (sg (bit g d) * c d - sg (bit u d) * e d) ^ 2) = 8 * ∑ u ∈ range 8, f (∑ d ∈ range 3, (c d - sg (bit u d) * e d) ^ 2) := by
  simp only [s3]; simp [sum_range_succ, bit, nsub, -neg_sub, -neg_add_rev]; ring
lemma mAp (m) : 0 < mA m := add_pos (tap ..) (tap ..)
def mG (m) := SG (mA m) (mC m)
lemma CP_m (m n) : CP (mG m) (mG n) = 16 * π * π * spi * rep m n := by
  simp only [mG, SG, map_sum, LinearMap.sum_apply, CP_G (mAp _) (mAp _), ← mul_sum]
  --> ⊢ 2 * π * π * spi / (mA m * mA n * √(mA m + mA n)) * ∑ i ∈ range 8, ∑ i_1 ∈ range 8, F0 (mA m * mA n / (mA m + mA n) * ∑ d ∈ range 3, (sg (bit i_1 d) * mC m d - sg (bit i d) * mC n d) ^ 2) = 16 * π * π * spi * rep m n
  rw [s88 fun z => F0 (mA m * mA n / (mA m + mA n) * z)]
  --> ⊢ … * (8 * ∑ u ∈ range 8, F0 (mA m * mA n / (mA m + mA n) * ∑ d ∈ range 3, (mC m d - sg (bit u d) * mC n d) ^ 2)) = 16 * π * π * spi * rep m n
  have z (m d) (h : mZ m d = 0) : mC m d = 0 := by
    unfold mZ at h; split_ifs at h with k; /-> k : tc (NT + m / 8 / NA) d = 0 ∧ tc (NT + m / 8 % NA) d = 0;  h : 0 = 0 -/ simp [mC, rC, pc, k]
  have k (d) : mZ m d = 0 ∨ mZ n d = 0 → (mC m d + mC n d) ^ 2 = (mC m d - mC n d) ^ 2 := by rintro (h | h) <;> simp [z _ _ h]
  unfold rep; simp only [s3]
  split_ifs with a b c <;> simp [sum_range_succ, bit, k, *] <;> ring
lemma sflat (n k) (f : ℕ → ℕ → ℝ) : ∑ m ∈ range (n * k), f (m / k) (m % k) = ∑ a ∈ range n, ∑ b ∈ range k, f a b := by
  simp only [sum_range]; rw [← Fintype.sum_prod_type', ← finProdFinEquiv.symm.sum_comp]; rfl
lemma rho_up (F : Facts) (x) : ∑ i ∈ range 25, (if i = 24 then 1 else 2) * ob (25 + i) x ^ 2 = ∑ m ∈ range NM, mQ m * mG m x := by
  simp only [mQ, mG, SG_eq (mAp _)]
  --> ⊢ … = ∑ m ∈ range NM, rQ (m / 8 / NA) (m / 8 % NA) (m % 8) * sp (fun d => sy 0 0 (mA m) (mC m d)) x
  simp only [mA, mC, NM]
  --> ⊢ … = ∑ m ∈ range (NA * NA * 8), … * sp (fun d => sy 0 0 (ta (NT + m / 8 / NA) 0 + ta (NT + m / 8 % NA) 0) (rC (m / 8 / NA) (m / 8 % NA) (m % 8) d)) x
  let T a b u := sp (fun d => sy 0 0 (ta (NT + a) 0 + ta (NT + b) 0) (rC a b u d)) x
  rw [sflat _ _ fun m u => rQ (m / NA) (m % NA) u * T (m / NA) (m % NA) u, sflat _ _ fun a b => ∑ u ∈ range 8, rQ a b u * T a b u]
  --> ⊢ … = ∑ a ∈ range NA, ∑ b ∈ range NA, ∑ u ∈ range 8, rQ a b u * T a b u
  have A (s) (h : 8 ≤ s) (k : s < 16) (a) (ha : a < NA) (b) (hb : b < NA) : ba s a x * ba s b x = ∑ u ∈ range 8,
      (∏ d ∈ range 3, om a b d (bit s d) (bit u d) * pk (ta (NT + a) 0) (tc (NT + a) d) (ta (NT + b) 0) (sg (bit u d) * tc (NT + b) d)) * T a b u := by
    simp only [T, rC, ba_eq, sp, ← prod_mul_distrib]
    --> ⊢ ∏ x_1 ∈ range 3, f1 0 x_1 (bit s x_1) (ix s a x_1) (X3 x x_1) * f1 0 x_1 (bit s x_1) (ix s b x_1) (X3 x x_1) = ∑ u ∈ range 8, ∏ x_1 ∈ range 3, om a b x_1 (bit s x_1) (bit u x_1) * pk (ta (NT + a) 0) (tc (NT + a) x_1) (ta (NT + b) 0) (sg (bit u x_1) * tc (NT + b) x_1) * sy 0 0 (ta (NT + a) 0 + ta (NT + b) 0) (pc (ta (NT + a) 0) (tc (NT + a) x_1) (ta (NT + b) 0) (sg (bit u x_1) * tc (NT + b) x_1)) (X3 x x_1)
    rw [p8 fun d u => om a b d (bit s d) u * pk (ta (NT + a) 0) (tc (NT + a) d) (ta (NT + b) 0) (sg u * tc (NT + b) d) * sy 0 0 (ta (NT + a) 0 + ta (NT + b) 0) (pc (ta (NT + a) 0) (tc (NT + a) d) (ta (NT + b) 0) (sg u * tc (NT + b) d)) (X3 x d)]
    refine prod_congr rfl fun d m => ?_
    --> d : ℕ;  m : d ∈ range 3  ⊢ (long)
    simp only [ix, if_neg h.not_gt, if_pos k, f1t]
    rw [F.2.1 a ha d (mem_range.1 m), F.2.1 b hb d (mem_range.1 m), sy_mul (tap ..) (tap ..) (sgsq _)]
    by_cases z : tc (NT + a) d = 0 ∨ tc (NT + b) d = 0
    --> z : tc (NT + a) d = 0 ∨ tc (NT + b) d = 0  ⊢ (long)
    · simp [om, z, pz z]; ring
    --> z : ¬(tc (NT + a) d = 0 ∨ tc (NT + b) d = 0)  ⊢ (long)
    · simp [om, z]; /-> ⊢ sg (bit s d) * (pk (ta (NT + a) 0) (tc (NT + a) d) (ta (NT + b) 0) (-tc (NT + b) d) * sy 0 0 (ta (NT + a) 0 + ta (NT + b) 0) (pc (ta (NT + a) 0) (tc (NT + a) d) (ta (NT + b) 0) (-tc (NT + b) d)) (X3 x d)) = sg (bit s d) * pk (ta (NT + a) 0) (tc (NT + a) d) (ta (NT + b) 0) (-tc (NT + b) d) * sy 0 0 (ta (NT + a) 0 + ta (NT + b) 0) (pc (ta (NT + a) 0) (tc (NT + a) d) (ta (NT + b) 0) (-tc (NT + b) d)) (X3 x d) -/ ring
  have S (i) (h : i ∈ range 25) : 8 ≤ os (25 + i) ∧ os (25 + i) < 16 := by
    have := (F.1 (25 + i) (by simp at h; omega)).2; /-> this : os (25 + i) < 16 ∧ if 25 + i < 25 then os (25 + i) < 8 else 8 ≤ os (25 + i) -/ simpa [and_comm] using this
  trans ∑ i ∈ range 25, ∑ a ∈ range NA, ∑ b ∈ range NA, (if i = 24 then 1 else 2) * (CO (25 + i) a * CO (25 + i) b) * (ba (os (25 + i)) a x * ba (os (25 + i)) b x)
  --> ⊢ … = ∑ i ∈ range 25, ∑ a ∈ range NA, ∑ b ∈ range NA, (if i = 24 then 1 else 2) * (CO (25 + i) a * CO (25 + i) b) * ((ba (os (25 + i)) a) x * (ba (os (25 + i)) b) x)
  · refine sum_congr rfl fun i h => ?_
    --> i : ℕ;  h : i ∈ range 25
    --> ⊢ (if i = 24 then 1 else 2) * (ob (25 + i)) x ^ 2 = ∑ a ∈ range NA, ∑ b ∈ range NA, (if i = 24 then 1 else 2) * (CO (25 + i) a * CO (25 + i) b) * ((ba (os (25 + i)) a) x * (ba (os (25 + i)) b) x)
    rw [ob, nb, if_neg (S i h).1.not_gt, if_pos (S i h).2, fu_ap, sq, sum_mul_sum]; simp only [mul_sum]; congr! 2; /-> a✝¹ : x✝¹ ∈ range NA;  a✝ : x✝ ∈ range NA  ⊢ (if i = 24 then 1 else 2) * (CO (25 + i) x✝¹ * (ba (os (25 + i)) x✝¹) x * (CO (25 + i) x✝ * (ba (os (25 + i)) x✝) x)) = (if i = 24 then 1 else 2) * (CO (25 + i) x✝¹ * CO (25 + i) x✝) * ((ba (os (25 + i)) x✝¹) x * (ba (os (25 + i)) x✝) x) -/ ring
  --> ⊢ ∑ i ∈ range 25, ∑ a ∈ range NA, ∑ b ∈ range NA, (if i = 24 then 1 else 2) * (CO (25 + i) a * CO (25 + i) b) * ((ba (os (25 + i)) a) x * (ba (os (25 + i)) b) x) = …
  rw [sum3, trii _ fun a b => by congr 1; ext; /-> a b x✝ : ℕ  ⊢ (if x✝ = 24 then 1 else 2) * (CO (25 + x✝) a * CO (25 + x✝) b) * ((ba (os (25 + x✝)) a) x * (ba (os (25 + x✝)) b) x) = (if x✝ = 24 then 1 else 2) * (CO (25 + x✝) b * CO (25 + x✝) a) * ((ba (os (25 + x✝)) b) x * (ba (os (25 + x✝)) a) x) -/ ring]
  --> ⊢ (∑ i ∈ range NA, ∑ j ∈ range NA, if j ≤ i then tw i j * ∑ a ∈ range 25, (if a = 24 then 1 else 2) * (CO (25 + a) i * CO (25 + a) j) * ((ba (os (25 + a)) i) x * (ba (os (25 + a)) j) x) else 0) = …
  refine sum_congr rfl fun a ha => sum_congr rfl fun b hb => ?_
  --> a : ℕ;  ha : a ∈ range NA;  b : ℕ;  hb : b ∈ range NA
  --> ⊢ (if b ≤ a then tw a b * ∑ a_1 ∈ range 25, (if a_1 = 24 then 1 else 2) * (CO (25 + a_1) a * CO (25 + a_1) b) * ((ba (os (25 + a_1)) a) x * (ba (os (25 + a_1)) b) x) else 0) = ∑ u ∈ range 8, rQ a b u * T a b u
  by_cases l : b ≤ a
  swap; /-> l : ¬b ≤ a -/ simp [rQ, l]
  --> l : b ≤ a
  simp only [rQ, if_pos l, mul_assoc (tw _ _), ← mul_sum, sum_mul]; rw [sum_comm]; congr 1
  --> ⊢ … = ∑ y ∈ range 25, ∑ x ∈ range 8, ↑(if y = 24 then 1 else 2) * (CO (25 + y) a * CO (25 + y) b * ∏ d ∈ range 3, om a b d (bit (os (25 + y)) d) (bit x d) * pk (ta (NT + a) 0) (tc (NT + a) d) (ta (NT + b) 0) (sg (bit x d) * tc (NT + b) d)) * T a b x
  refine sum_congr rfl fun i h => ?_
  --> i : ℕ;  h : i ∈ range 25
  --> ⊢ (if i = 24 then 1 else 2) * (CO (25 + i) a * CO (25 + i) b) * ((ba (os (25 + i)) a) x * (ba (os (25 + i)) b) x) = ∑ x ∈ range 8, ↑(if i = 24 then 1 else 2) * (CO (25 + i) a * CO (25 + i) b * ∏ d ∈ range 3, om a b d (bit (os (25 + i)) d) (bit x d) * …) * T a b x
  rw [A _ (S i h).1 (S i h).2 a (mem_range.1 ha) b (mem_range.1 hb), mul_sum]; congr 1; ext; push_cast; /-> ⊢ … * ((∏ d ∈ range 3, om a b d (bit (os (25 + i)) d) (bit x✝ d) * pk (ta (NT + a) 0) (tc (NT + a) d) (ta (NT + b) 0) (sg (bit x✝ d) * tc (NT + b) d)) * T a b x✝) = (if i = 24 then 1 else 2) * (CO (25 + i) a * CO (25 + i) b * ∏ d ∈ range 3, om a b d (bit (os (25 + i)) d) (bit x✝ d) * pk (ta (NT + a) 0) (tc (NT + a) d) (ta (NT + b) 0) (sg (bit x✝ d) * tc (NT + b) d)) * T a b x✝ -/ ring
lemma upper (F : Facts) : ∃ (α : Fin 25 → SF) (β : Fin 24 → SF), ON α ∧ ON β ∧ KS α β ≤ ET - g0 * (EX - U4 1 / 2) + NN + EH - EN := by
  have on (n) (h : n ≤ 25) : ON fun i : Fin n => ob (25 + i) := fun i j => by
    --> n : ℕ;  h : n ≤ 25;  i j : Fin n
    --> ⊢ (ip ((fun i => ob (25 + ↑i)) i)) ((fun i => ob (25 + ↑i)) j) = if i = j then 1 else 0
    rw [ob_on F (by omega) (by omega) (by omega)]; /-> ⊢ (if 25 + ↑i = 25 + ↑j then 1 else 0) = if i = j then 1 else 0 -/ simp [Fin.ext_iff]
  refine ⟨_, _, on 25 le_rfl, on 24 (by simp), ?_⟩
  --> ⊢ (KS (fun i => ob (25 + ↑i)) fun i => ob (25 + ↑i)) ≤ ET - g0 * (EX - U4 1 / 2) + NN + EH - EN
  have W (f : SF → ℝ) : ∑ i : Fin 25, f (ob (25 + i)) + ∑ i : Fin 24, f (ob (25 + i)) = ∑ i ∈ range 25, (if i = 24 then 1 else 2) * f (ob (25 + i)) := by
    simp only [← sum_range fun i => f (ob (25 + i))]; simp [sum_range_succ]; ring
  have R : den (fun i : Fin 25 => ob (25 + i)) + den (fun i : Fin 24 => ob (25 + i)) = ∑ m ∈ range NM, mQ m • mG m := by
    ext x; simp only [add_apply, den_apply, sf_sum]; /-> x : Space  ⊢ ∑ j, (ob (25 + ↑j)) x ^ 2 + ∑ j, (ob (25 + ↑j)) x ^ 2 = ∑ i ∈ range NM, (mQ i • mG i) x -/ exact (W fun f => f x ^ 2).trans (rho_up F x)
  let u := fu 16 NU cup
  have Y {n} (α : Fin n → SF) : ip u (den α) - U4 1 / 4 ≤ 3 / 4 * ∫ x, den α x ^ (4 / 3 : ℝ) := by
    rw [← U4_eq, Q4, ip_eq, ip_eq, ← integral_div, ← integral_sub (i2 _ _) ((i2 _ _).div_const _), ← integral_const_mul]
    --> ⊢ ∫ (a : Space), u a * (den α) a - ((ml (fu 16 NU fun k => if 1 = 0 then cf 0 k else cup k)) (fu 16 NU fun k => if 1 = 0 then cf 0 k else cup k)) a * ((ml (fu 16 NU fun k => if 1 = 0 then cf 0 k else cup k)) (fu 16 NU fun k => if 1 = 0 then cf 0 k else cup k)) a / 4 ≤ ∫ (a : Space), 3 / 4 * (den α) a ^ (4 / 3)
    refine integral_mono ((i2 _ _).sub ((i2 _ _).div_const _)) ((i43 _ (den_nn _)).const_mul _) fun x => ?_
    --> x : Space  ⊢ u x * (den α) x - … x * … x / 4 ≤ 3 / 4 * (den α) x ^ (4 / 3)
    have := young (den_nn α x) (u x); simp [u] at this ⊢; /-> this : (fu 16 NU cup) x * (den α) x ≤ (fu 16 NU cup) x ^ 4 / 4 + 3 / 4 * (den α) x ^ (4 / 3)  ⊢ (fu 16 NU cup) x * (den α) x ≤ 3 / 4 * (den α) x ^ (4 / 3) + (fu 16 NU fun k => cup k) x * (fu 16 NU fun k => cup k) x * ((fu 16 NU fun k => cup k) x * (fu 16 NU fun k => cup k) x) / 4 -/ linarith
  have a : ip u (∑ m ∈ range NM, mQ m • mG m) = EX := by
    simp only [u, fu, bil, EX]; /-> ⊢ ∑ i ∈ range NU, ∑ j ∈ range NM, cup i * mQ j * (ip (ba 16 i)) (mG j) = ∑ k ∈ range NU, ∑ m ∈ range NM, cup k * mQ m * ∏ d ∈ range 3, ov 0 0 (ta k d) (tc k d) (mA m) (mC m d) -/ simp only [ip_eq, ba16, mG, SG_eq (mAp _), sp_mul, sp_int, tm, (syI (tap _ _) (mAp _) zero_le_one zero_le_one _ _ _).2, Nat.add_zero]
  have b : CP (∑ m ∈ range NM, mQ m • mG m) (∑ m ∈ range NM, mQ m • mG m) = 2 * EH := by
    rw [bil, tris _ fun a b => by simp only [CP_K, KK_comm _ (mG a)]; ring, EH, mul_sum, mul_sum]; refine sum_congr rfl fun m _ => ?_
    --> m : ℕ;  x✝ : m ∈ range NM
    --> ⊢ ∑ j ∈ range (m + 1), tw m j * (mQ m * mQ j * (CP (mG m)) (mG j)) = 2 * (8 * π * π * spi * if mQ m = 0 then 0 else mQ m * ∑ n ∈ range (m + 1), if mQ n = 0 then 0 else tw m n * mQ n * rep m n)
    split_ifs with h
    --> h : mQ m = 0
    --> ⊢ ∑ j ∈ range (m + 1), tw m j * (mQ m * mQ j * (CP (mG m)) (mG j)) = 2 * (8 * π * π * spi * 0)
    · simp [h]
    --> h : ¬mQ m = 0  ⊢ … = 2 * (8 * π * π * spi * (mQ m * …))
    simp only [mul_sum]; refine sum_congr rfl fun n _ => ?_
    --> n : ℕ;  x✝ : n ∈ range (m + 1)
    --> ⊢ tw m n * (mQ m * mQ n * (CP (mG m)) (mG n)) = 2 * (8 * π * π * spi * (mQ m * …))
    split_ifs with h
    --> h : mQ n = 0  ⊢ tw m n * (mQ m * mQ n * (CP (mG m)) (mG n)) = 2 * (8 * π * π * spi * (mQ m * 0))
    · simp [h]
    --> h : ¬mQ n = 0
    --> ⊢ tw m n * (mQ m * mQ n * (CP (mG m)) (mG n)) = 2 * (8 * π * π * spi * (mQ m * (tw m n * mQ n * rep m n)))
    rw [CP_m]; /-> ⊢ tw m n * (mQ m * mQ n * (16 * π * π * spi * rep m n)) = … -/ ring
  have c : NPo (∑ m ∈ range NM, mQ m • mG m) = EN := by
    have tt (m A) : ∑ u ∈ range 8, PO (Rv A u) (mG m) = _ := Eq.trans (by simp only [mG, SG, map_sum, Rv, PO_G (mAp _)]) (s88 (fun z => 2 * π / mA m * F0 (mA m * z)) (mC m) (nR A))
    --> tt : ∀ (m A : ℕ), ∑ u ∈ range 8, (PO (Rv A u)) (mG m) = 8 * ∑ u ∈ range 8, 2 * π / mA m * F0 (mA m * ∑ d ∈ range 3, (mC m d - sg (bit u d) * nR A d) ^ 2)
    simp only [EN, ← tt, NPo_eq]; simp only [map_sum, map_smul, smul_eq_mul, mul_sum]; rw [← sum3]; congr! 3; /-> x✝² : ℕ;  a✝² : x✝² ∈ range NM;  x✝¹ : ℕ;  a✝¹ : x✝¹ ∈ range 3;  x✝ : ℕ;  a✝ : x✝ ∈ range 8  ⊢ nZ x✝¹ * (mQ x✝² * (PO (Rv x✝¹ x✝)) (mG x✝²)) = mQ x✝² * (nZ x✝¹ * (PO (Rv x✝¹ x✝)) (mG x✝²)) -/ ring
  have d : _ = ET := (W fun f => Tk f / 2).trans (by simp only [ET, Tk_Le, ← SO_eq rfl, Le3]; push_cast; /-> ⊢ ∑ x ∈ range 25, (if x = 24 then 1 else 2) * ((-∑ e ∈ range 3, (ip ((Le e) (ob (25 + x)))) (ob (25 + x))) / 2) = ∑ x ∈ range 25, (if x = 24 then 1 else 2) * ((-∑ e ∈ range 3, (ip ((Le e) (ob (25 + x)))) (ob (25 + x))) / 2) -/ rfl)
  --> d : ∑ i, Tk (ob (25 + ↑i)) / 2 + ∑ i, Tk (ob (25 + ↑i)) / 2 = ET
  simp only [← sum_div] at d
  --> d : (∑ i, Tk (ob (25 + ↑i))) / 2 + (∑ i, Tk (ob (25 + ↑i))) / 2 = ET
  rw [← R, map_add] at a
  --> a : (ip u) (den fun i => ob (25 + ↑i)) + (ip u) (den fun i => ob (25 + ↑i)) = EX
  rw [KS, R, b, c, NN_eq, OS, OS, g0_eq, ← a]
  --> ⊢ ((∑ i, Tk (ob (25 + ↑i))) / 2 - 3 / 4 * g0 * ∫ (x : Space), (den fun i => ob (25 + ↑i)) x ^ (4 / 3)) + ((∑ i, Tk (ob (25 + ↑i))) / 2 - 3 / 4 * g0 * ∫ (x : Space), (den fun i => ob (25 + ↑i)) x ^ (4 / 3)) + (NN + 2 * EH / 2 - EN) ≤ ET - g0 * ((ip u) (den fun i => ob (25 + ↑i)) + (ip u) (den fun i => ob (25 + ↑i)) - U4 1 / 2) + NN + EH - EN
  linarith [mul_le_mul_of_nonneg_left (add_le_add (Y fun i : Fin 25 => ob (25 + i)) (Y fun i : Fin 24 => ob (25 + i))) g0p.le]
open Numerics
lemma crude_le (r d p m) {l h x} (k : x ∈ Set.Icc l h) : |f1 r d p m x| ≤ crude r d p m l h := by
  have A {a l h x} (p : 0 < a) (b : l ≤ x) (c : x ≤ h) : |gd r a x| ≤ gb r a l h := by
    have f := abs_le_iff_mul_self_le.1 (far_le b c)
    --> f : x * x ≤ far l h * far l h
    have x0 := mul_self_nonneg x
    --> x0 : 0 ≤ x * x
    have : |hp r a x| ≤ ha r a (far l h) := by
      unfold hp ha; simp only [mul_assoc _ x x, mul_assoc _ (far l h) (far l h)]
      --> ⊢ |if r = 0 then 1 else if r = 1 then a * (4 * a * (x * x) - 2) else a * a * (16 * (a * (x * x)) ^ 2 - 48 * (a * (x * x)) + 12)| ≤ if r = 0 then 1 else if r = 1 then a * (4 * a * (far l h * far l h) + 2) else a * a * (16 * (a * (far l h * far l h)) ^ 2 + 48 * (a * (far l h * far l h)) + 12)
      generalize x * x = y at *
      --> y : ℝ;  f : y ≤ far l h * far l h;  x0 : 0 ≤ y
      --> ⊢ |if r = 0 then 1 else if r = 1 then a * (4 * a * y - 2) else a * a * (16 * (a * y) ^ 2 - 48 * (a * y) + 12)| ≤ …
      have := mul_nonneg p.le x0
      --> this : 0 ≤ a * y
      split_ifs
      --> k : x✝ ∈ Set.Icc l✝ h✝¹;  h✝ : r = 0  ⊢ |1| ≤ 1
      · simp
      --> k : x✝ ∈ Set.Icc l✝ h✝²;  h✝¹ : ¬r = 0;  h✝ : r = 1
      --> ⊢ |a * (4 * a * y - 2)| ≤ a * (4 * a * (far l h * far l h) + 2)
      all_goals grw [← f]; rw [abs_mul, abs_of_nonneg (by positivity)]; gcongr; apply abs_le.2; constructor <;> nlinarith
    rw [gd, abs_mul, abs_of_pos (gs_pos _ _)]; /-> ⊢ |hp r a x| * gs a x ≤ gb r a l h -/ exact mul_le_mul this (gu_le p b c) (gs_pos _ _).le ((abs_nonneg _).trans this)
  refine abs_lin fun j => (sy_abs ..).trans (add_le_add ?_ ?_) <;> apply A (fAp ..) <;> linarith [k.1, k.2]
lemma int1 {r} (hr : r ≤ 1) {d p m l h M t n v} (e : l ≤ h) (hv : v < n) (b : ∀ x ∈ Set.Icc l h, |f1 (r + 1) d p m x| ≤ M) (t0 : 0 ≤ t) (t1 : t ≤ 1) :
    |f1 r d p m ((1 - t) * pt l h n v + t * pt l h n (v + 1)) - ((1 - t) * f1 r d p m (pt l h n v) + t * f1 r d p m (pt l h n (v + 1)))| ≤ ((h - l) / n) ^ 2 / 8 * M := by
  have M0 := (abs_nonneg _).trans (b l ⟨le_rfl, e⟩)
  --> M0 : 0 ≤ M
  have B (x hx) := abs_le.1 (b x (Set.Icc_subset_Icc (pti e (by omega) hv.le).1 (pti e (by omega) (show v + 1 ≤ n from hv)).2 hx))
  --> B : ∀ x ∈ Set.Icc (pt l h n v) (pt l h n (v + 1)), -M ≤ f1 (r + 1) d p m x ∧ f1 (r + 1) d p m x ≤ M
  have D := f1D hr d p m
  --> D : ∀ (x : ℝ), HasDerivAt (f1 r d p m) (f1' r d p m x) x ∧ HasDerivAt (f1' r d p m) (f1 (r + 1) d p m x) x
  have a := interp (fun x => (D x).1) (fun x => (D x).2) (ptm e n (v.le_add_right 1)) M0 (fun x h => (B x h).1) t0 t1
  --> a : f1 r d p m ((1 - t) * pt l h n v + t * pt l h n (v + 1)) ≤ (1 - t) * f1 r d p m (pt l h n v) + t * f1 r d p m (pt l h n (v + 1)) + (pt l h n (v + 1) - pt l h n v) ^ 2 / 8 * M
  have b := interp (fun x => (D x).1.fun_neg) (fun x => (D x).2.fun_neg) (ptm e n (v.le_add_right 1)) M0 (fun x h => neg_le_neg (B x h).2) t0 t1
  --> b : -f1 r d p m ((1 - t) * pt l h n v + t * pt l h n (v + 1)) ≤ (1 - t) * -f1 r d p m (pt l h n v) + t * -f1 r d p m (pt l h n (v + 1)) + (pt l h n (v + 1) - pt l h n v) ^ 2 / 8 * M
  rw [ptd] at a b; apply abs_le.2; /-> a : … ≤ … + ((h - l) / ↑n) ^ 2 / 8 * M;  b : … ≤ … + ((h - l) / ↑n) ^ 2 / 8 * M  ⊢ -(((h - l) / ↑n) ^ 2 / 8 * M) ≤ … ∧ f1 r d p m ((1 - t) * pt l h n v + t * pt l h n (v + 1)) - ((1 - t) * f1 r d p m (pt l h n v) + t * f1 r d p m (pt l h n (v + 1))) ≤ ((h - l) / ↑n) ^ 2 / 8 * M -/ constructor <;> linarith
lemma cvx {a b l h t : ℝ} (t0 : 0 ≤ t) (t1 : t ≤ 1) (p : a ∈ Set.Icc l h) (q : b ∈ Set.Icc l h) : (1 - t) * a + t * b ∈ Set.Icc l h :=
  convex_Icc l h p q (sub_nonneg.2 t1) t0 (by ring)
lemma cva {a b M t : ℝ} (t0 : 0 ≤ t) (t1 : t ≤ 1) (p : |a| ≤ M) (q : |b| ≤ M) : |(1 - t) * a + t * b| ≤ M := abs_le.2 (cvx t0 t1 (abs_le.1 p) (abs_le.1 q))
lemma FM_le {r} (hr : r ≤ 1) (d p I m x) (k : x ∈ Set.Icc (lo d I) (hi d I)) : |f1 r d p m x| ≤ FM r d p I m := by
  refine le_min (crude_le _ _ _ _ k) ?_
  --> ⊢ |f1 r d p m x| ≤ samp r d p m (lo d I) (hi d I) (ns d p m + 1) + ((hi d I - lo d I) / ↑(ns d p m)) ^ 2 / 8 * crude (r + 1) d p m (lo d I) (hi d I)
  have S (l h n) : ∀ v < n, |f1 r d p m (pt l h (ns d p m) v)| ≤ samp r d p m l h n := by
    induction n with
    --> ⊢ ∀ v < 0, |f1 r d p m (pt l h (ns d p m) v)| ≤ samp r d p m l h 0
    | zero => simp
    --> ih : ∀ v < n, |f1 r d p m (pt l h (ns d p m) v)| ≤ samp r d p m l h n
    --> ⊢ ∀ v < n + 1, |f1 r d p m (pt l h (ns d p m) v)| ≤ samp r d p m l h (n + 1)
    | succ n ih => rw [samp, Nat.forall_lt_succ_right]; /-> ⊢ (∀ m_1 < n, |f1 r d p m (pt l h (ns d p m) m_1)| ≤ if n + 1 = 0 then 0 else max (samp r d p m l h (n + 1 - 1)) |f1 r d p m (pt l h (ns d p m) (n + 1 - 1))|) ∧ |f1 r d p m (pt l h (ns d p m) n)| ≤ if n + 1 = 0 then 0 else max (samp r d p m l h (n + 1 - 1)) |f1 r d p m (pt l h (ns d p m) (n + 1 - 1))| -/ simp +contextual [ih]
  obtain ⟨v, hv, a, b⟩ := findp (n := ns d p m) (Nat.succ_pos _) k
  --> v : ℕ;  hv : v < ns d p m;  a : pt (lo d I) (hi d I) (ns d p m) v ≤ x
  --> b : x ≤ pt (lo d I) (hi d I) (ns d p m) (v + 1)
  obtain ⟨t, t0, t1, rfl⟩ := seg a b
  --> t : ℝ;  t0 : 0 ≤ t;  t1 : t ≤ 1
  --> k : (1 - t) * pt (lo d I) (hi d I) (ns d p m) v + t * pt (lo d I) (hi d I) (ns d p m) (v + 1) ∈ Set.Icc (lo d I) (hi d I)
  --> a : pt (lo d I) (hi d I) (ns d p m) v ≤ (1 - t) * pt (lo d I) (hi d I) (ns d p m) v + t * pt (lo d I) (hi d I) (ns d p m) (v + 1)
  --> b : (1 - t) * pt (lo d I) (hi d I) (ns d p m) v + t * … ≤ pt (lo d I) (hi d I) (ns d p m) (v + 1)
  --> ⊢ |f1 r d p m ((1 - t) * pt (lo d I) (hi d I) (ns d p m) v + t * pt (lo d I) (hi d I) (ns d p m) (v + 1))| ≤ …
  have := add_le_add (cva t0 t1 (S (lo d I) (hi d I) (ns d p m + 1) v (by omega)) (S (lo d I) (hi d I) (ns d p m + 1) (v + 1) (by omega))) (int1 hr (k.1.trans k.2) hv (fun _ => crude_le _ d p m) t0 t1)
  exact le_trans (by refine le_trans ?_ (abs_add_le _ _); rw [add_sub_cancel]) this
structure Wt where
  w : ℕ → ℝ
  p : ∀ v, 0 ≤ w v
  s : ∑ v ∈ range 8, w v = 1
def av (w : Wt) (f : ℕ → ℝ) := ∑ v ∈ range 8, w.w v * f v
section
variable (w : Wt) (f g : ℕ → ℝ) (c : ℝ)
lemma av_c : av w (fun _ => c) = c := by simp [av, ← sum_mul, w.s]
lemma av_add : av w (fun v => f v + g v) = av w f + av w g := by simp [av, mul_add, sum_add_distrib]
lemma av_sub : av w (fun v => f v - g v) = av w f - av w g := by simp [av, mul_sub]
lemma av_neg : av w (fun v => -f v) = -av w f := by simp [av]
lemma av_mul : av w (fun v => c * f v) = c * av w f := by simp [av, mul_sum, mul_left_comm]
lemma av_sum (n) (f : ℕ → ℕ → ℝ) : av w (fun v => ∑ i ∈ range n, f v i) = ∑ i ∈ range n, av w (f · i) := by simp only [av, mul_sum]; /-> ⊢ ∑ x ∈ range 8, ∑ i ∈ range n, w.w x * f x i = ∑ i ∈ range n, ∑ x ∈ range 8, w.w x * f x i -/ exact sum_comm
variable {f g}
lemma av_le (h : ∀ v < 8, f v ≤ g v) : av w f ≤ av w g := sum_le_sum fun v m => mul_le_mul_of_nonneg_left (h v (mem_range.1 m)) (w.p v)
end
macro "avs" l:(Lean.Parser.Tactic.location)? : tactic => `(tactic| simp only [av_c, av_add, av_sub, av_neg, av_mul, av_sum] $(l)?)
lemma mx8 (f : ℕ → ℝ) : ∀ v < 8, f v ≤ max (m4 (f 0) (f 1) (f 2) (f 3)) (m4 (f 4) (f 5) (f 6) (f 7)) := by
  intro v h; /-> v : ℕ;  h : v < 8 -/ interval_cases v <;> simp only [m4, le_max_iff, le_refl, true_or, or_true]
lemma av8 (w) {g : ℕ → ℝ} (f : ℕ → ℝ) (h : ∀ v, g v ≤ f v) : av w g ≤ max (m4 (f 0) (f 1) (f 2) (f 3)) (m4 (f 4) (f 5) (f 6) (f 7)) :=
  (av_le w fun v k => (h v).trans (mx8 f v k)).trans (av_c ..).le
lemma cs2 {s y c : ℝ} (a : 0 ≤ s) (b : 0 ≤ y) (h : c ^ 2 ≤ s * y) (D : ℝ) {x : ℝ} (p : 0 < x) : 2 * D * c ≤ D ^ 2 / x * s + x * y := by
  refine le_of_sq_le_sq ?_ (by positivity)
  --> ⊢ (2 * D * c) ^ 2 ≤ (D ^ 2 / x * s + x * y) ^ 2
  have : D ^ 2 / x * x = D ^ 2 := by field_simp
  linear_combination sq_nonneg (D ^ 2 / x * s - x * y) + 4 * mul_le_mul_of_nonneg_left h (sq_nonneg D) - 4 * s * y * this
lemma young' {y : ℝ} (h : 0 ≤ y) (u : ℝ) : u * y - 3 / 4 * y ^ (4 / 3 : ℝ) ≤ max u 0 ^ 4 / 4 := le_trans (by gcongr; simp) (young h _)
lemma cub_le (a b : ℝ) {c x : ℝ} (h : 0 < c) (p : 0 ≤ x) : x * (a + x * (b - x * c)) ≤ cub a b c := by
  unfold cub Numerics.arg; dsimp only
  --> ⊢ x * (a + x * (b - x * c)) ≤ max 0 (max 0 ((b + √(max 0 (b * b + 3 * a * c))) / (3 * c)) * (a + max 0 ((b + √(max 0 (b * b + 3 * a * c))) / (3 * c)) * (b - max 0 ((b + √(max 0 (b * b + 3 * a * c))) / (3 * c)) * c)))
  rcases le_or_gt (a + x * (b - x * c)) 0 with k | k
  --> k : a + x * (b - x * c) ≤ 0
  · exact le_max_of_le_left (mul_nonpos_of_nonneg_of_nonpos p k)
  --> k : 0 < a + x * (b - x * c)
  have q : 0 ≤ b * b + 3 * a * c := by nlinarith [mul_pos h k, sq_nonneg (b - 2 * x * c), sq_nonneg b]
  rw [max_eq_right q]
  --> ⊢ x * (a + x * (b - x * c)) ≤ max 0 (max 0 ((b + √(b * b + 3 * a * c)) / (3 * c)) * (a + max 0 ((b + √(b * b + 3 * a * c)) / (3 * c)) * (b - max 0 ((b + √(b * b + 3 * a * c)) / (3 * c)) * c)))
  have r0 := sqrt_nonneg (b * b + 3 * a * c); have r2 := sq_sqrt q
  --> r0 : 0 ≤ √(b * b + 3 * a * c);  r2 : √(b * b + 3 * a * c) ^ 2 = b * b + 3 * a * c
  generalize √_ = r at *
  --> r : ℝ;  r0 : 0 ≤ r;  r2 : r ^ 2 = b * b + 3 * a * c
  --> ⊢ x * (a + x * (b - x * c)) ≤ max 0 (max 0 ((b + r) / (3 * c)) * (a + max 0 ((b + r) / (3 * c)) * (b - max 0 ((b + r) / (3 * c)) * c)))
  have u : -r ≤ b := by
    by_contra! u
    --> u : b < -r  ⊢ False
    have : b * (x * c) ≤ 0 := mul_nonpos_of_nonpos_of_nonneg (by linarith) (by positivity)
    nlinarith [mul_pos h k, sq_nonneg (x * c)]
  have v : b ≤ 2 * r := le_of_sq_le_sq (by nlinarith [mul_pos h k, sq_nonneg (b - 2 * x * c)]) (by positivity)
  rw [max_eq_right (show 0 ≤ (b + r) / (3 * c) from div_nonneg (by linarith) (by positivity))]
  --> ⊢ x * (a + x * (b - x * c)) ≤ max 0 ((b + r) / (3 * c) * (a + (b + r) / (3 * c) * (b - (b + r) / (3 * c) * c)))
  refine le_max_of_le_right (sub_nonneg.1 ((mul_nonneg (sq_nonneg (x - (b + r) / (3 * c))) (show 0 ≤ c * x + (2 * r - b) / 3 by nlinarith)).trans_eq ?_))
  --> ⊢ (x - (b + r) / (3 * c)) ^ 2 * (c * x + (2 * r - b) / 3) = (b + r) / (3 * c) * … - x * (a + x * (b - x * c))
  rw [show a = (r ^ 2 - b * b) / (3 * c) by rw [r2]; field_simp; ring]; field_simp; /-> ⊢ (x * 3 * c - (b + r)) ^ 2 * (x * 3 * c + (r * 2 - b)) = (b + r) * (3 * (r ^ 2 - b ^ 2) + (b + r) * (b * 3 - (b + r))) - x * 3 ^ 2 * c * (r ^ 2 - b ^ 2 + x * 3 * c * (b - x * c)) -/ ring
lemma core {w : Wt} {j x y z u a b r P k h} (D : Dom u a b r P k h) (k0 : 0 ≤ k) (U : 0 < ub j x y z)
    (ul : av w (Fl j x y z · 0) ≤ u) (uh : u ≤ av w (Fh j x y z · 0)) (al : av w (Fl j x y z · 1) ≤ a) (ah : a ≤ av w (Fh j x y z · 1))
    (bl : av w (Bl j x y z) ≤ b) (pl : av w (Pl j x y z) ≤ P) (ph : P ≤ av w (Ph j x y z)) (kh : k ≤ av w (Kh j x y z))
    (rl : av w (fun v => ∑ i ∈ range 25, ql j x y z v i) ≤ r) (ru : r ≤ av w fun v => rh j (x + bit v 0) (y + bit v 1) (z + bit v 2) 0) : h ≤ av w (vx j x y z) := by
  have u1 : u ≤ uM j x y z := le_max_of_le_right (uh.trans (av8 w (Fh j x y z · 0) fun _ => le_rfl))
  have u2 : -u ≤ um j x y z := le_trans (by avs; linarith) (av8 w (-Fl j x y z · 0) fun _ => le_rfl)
  have u3 : |um j x y z| ≤ uc j x y z := le_max_left _ _
  have u4 := (abs_nonneg _).trans u3
  --> u4 : 0 ≤ uc j x y z
  have dh : r - u ^ 3 ≤ av w (Dh j x y z) := by
    unfold Dh; avs
    --> ⊢ r - u ^ 3 ≤ (av w fun v => rh j (x + bit v 0) (y + bit v 1) (z + bit v 2) 0) - uc j x y z ^ 2 * ((3 * av w fun v => Fl j x y z v 0) - 2 * uc j x y z)
    linear_combination ru + 3 * mul_le_mul_of_nonneg_left ul (sq_nonneg (uc j x y z)) + mul_nonneg (sq_nonneg (u - uc j x y z)) (show 0 ≤ u + 2 * uc j x y z by linarith [le_abs_self (um j x y z)])
  have dl : av w (Dl j x y z) ≤ r - u ^ 3 := by
    unfold Dl; rw [av_sub]; refine sub_le_sub rl ?_
    --> ⊢ u ^ 3 ≤ av w fun v => max (Fh j x y z v 0) 0 ^ 3
    have := av_le w (g := fun v => max (Fh j x y z v 0) 0 ^ 3) (f := fun v => max u 0 ^ 2 * (3 * Fh j x y z v 0 - 2 * max u 0)) fun v _ => by
      --> v : ℕ;  x✝ : v < 8  ⊢ max u 0 ^ 2 * (3 * Fh j x y z v 0 - 2 * max u 0) ≤ max (Fh j x y z v 0) 0 ^ 3
      generalize Fh j x y z v 0 = t
      --> t : ℝ  ⊢ max u 0 ^ 2 * (3 * t - 2 * max u 0) ≤ max t 0 ^ 3
      have q : 0 ≤ (max t 0 - max u 0) ^ 2 * (max t 0 + 2 * max u 0) := by positivity
      linear_combination 3 * mul_le_mul_of_nonneg_left (le_max_left t 0) (sq_nonneg (max u 0)) + q
    --> this : (av w fun v => max u 0 ^ 2 * (3 * Fh j x y z v 0 - 2 * max u 0)) ≤ av w fun v => max (Fh j x y z v 0) 0 ^ 3
    refine le_trans ?_ this; avs; grw [← uh]; /-> ⊢ u ^ 3 ≤ max u 0 ^ 2 * (3 * u - 2 * max u 0) -/ rcases le_total u 0 with h | h <;> simp [h] <;> nlinarith only [h, sq_nonneg u]
  have kq' : k - 3 / 2 * u ^ 2 ≤ av w (Kq j x y z) := by
    unfold Kq; avs; /-> ⊢ k - 3 / 2 * u ^ 2 ≤ av w (Kh j x y z) - 1.5 * uc j x y z * ((2 * av w fun v => Fl j x y z v 0) - uc j x y z) -/ linear_combination kh + 3 * mul_le_mul_of_nonneg_left ul u4 + 3 / 2 * sq_nonneg (u - uc j x y z)
  have ap : av w (Al j x y z) ≤ a * P := by
    have B {l h : ℕ → ℝ} {x} (c : ℝ) (p : av w l ≤ x) (q : x ≤ av w h) := (abs_sub_le_iff (a := x) (b := c)).2
      ⟨le_trans (by avs; linarith only [q]) (av8 w (fun v => max (h v - c) (c - l v)) fun _ => le_max_left _ _),
       le_trans (by avs; linarith only [p]) (av8 w (fun v => max (h v - c) (c - l v)) fun _ => le_max_right _ _)⟩
    --> B : ∀ {l h : ℕ → ℝ} {x : ℝ} (c : ℝ), av w l ≤ x → x ≤ av w h → |x - c| ≤ max (m4 (max (h 0 - c) (c - l 0)) (max (h 1 - c) (c - l 1)) (max (h 2 - c) (c - l 2)) (max (h 3 - c) (c - l 3))) (m4 (max (h 4 - c) (c - l 4)) (max (h 5 - c) (c - l 5)) (max (h 6 - c) (c - l 6)) (max (h 7 - c) (c - l 7)))
    have c : |(a - am j x y z) * (P - Pm j x y z)| ≤ rr j x y z := norm_mul_le_of_le (α := ℝ) (B _ al ah) (B _ pl ph)
    have d (c : ℝ) : av w (fun v => min (c * Pl j x y z v) (c * Ph j x y z v)) ≤ c * P := by
      rcases le_total 0 c with h | h
      --> D : Dom u a b r P k h✝;  h : 0 ≤ c
      · refine (av_le w fun _ _ => min_le_left _ _).trans ?_; avs; /-> ⊢ c * av w (Pl j x y z) ≤ c * P -/ gcongr
      --> D : Dom u a b r P k h✝;  h : c ≤ 0
      · refine (av_le w fun _ _ => min_le_right _ _).trans ?_; avs; /-> ⊢ c * av w (Ph j x y z) ≤ c * P -/ exact mul_le_mul_of_nonpos_left ph h
    unfold Al; avs
    --> ⊢ (av w fun v => min (am j x y z * Pl j x y z v) (am j x y z * Ph j x y z v)) + Pm j x y z * ((av w fun v => Fl j x y z v 1) - am j x y z) - rr j x y z ≤ a * P
    linear_combination (abs_le.1 c).1 + d (am j x y z) + mul_le_mul_of_nonneg_left al (show 0 ≤ Pm j x y z by unfold Pm; /-> ⊢ 0 ≤ (∑ v ∈ range 8, |Ph j x y z v|) / 8 -/ positivity)
  obtain ⟨D, s, c, Y, d0, s0, s1, y0, cs, H⟩ := D
  --> D s c Y : ℝ;  d0 : -u ≤ D;  s0 : 0 ≤ s;  s1 : s ≤ P;  y0 : 0 ≤ Y;  cs : c ^ 2 ≤ s * Y
  --> H : h ≤ -(3 / 2 * u ^ 2 * D ^ 2 + u * D ^ 3 + D ^ 4 / 4) + D * (r - u ^ 3) + D ^ 2 * k + (D * (s + 2 * c + Y - P) - a * (P - s) - b * Y - 3 / 4 * Y ^ (4 / 3))
  have by' := mul_le_mul_of_nonneg_left bl y0
  --> by' : Y * av w (Bl j x y z) ≤ Y * b
  rcases le_or_gt 0 D with p | p
  --> p : 0 ≤ D
  · have x0 : 0 < xx j x y z := by unfold xx; /-> ⊢ 0 < ub j x y z * min 0.9999 (max 1e-4 (bis 10 0.50001234 0.25 ((∑ v ∈ range 8, Dh j x y z v) / 8) (Pm j x y z) ((∑ v ∈ range 8, Kq j x y z v) / 8) (bm j x y z) (ub j x y z))) -/ positivity
    have x1 : xx j x y z < ub j x y z := mul_lt_of_lt_one_right U ((min_le_left _ _).trans_lt (by norm_num))
    have := av_le w (g := vx j x y z) (f := fun v => Y * (D + xx j x y z - Bl j x y z v) - 3 / 4 * Y ^ (4 / 3 : ℝ) - D ^ 4 / 4 + max 0 (-Al j x y z v)
        + D * Dh j x y z v + D ^ 2 / xx j x y z * Ph j x y z v + D ^ 2 * Kq j x y z v - D ^ 3 * Fl j x y z v 0) fun v hv => by
      --> v : ℕ;  hv : v < 8
      --> ⊢ Y * (D + xx j x y z - Bl j x y z v) - 3 / 4 * Y ^ (4 / 3) - D ^ 4 / 4 + max 0 (-Al j x y z v) + D * Dh j x y z v + D ^ 2 / xx j x y z * Ph j x y z v + D ^ 2 * Kq j x y z v - D ^ 3 * Fl j x y z v 0 ≤ vx j x y z v
      refine le_max_of_le_left (le_max_of_le_left ?_)
      --> ⊢ … ≤ ps j x y z v
      have : ub j x y z ≤ _ := neg_le.1 (mx8 (fun v => -(Fl j x y z v 0 + Bl j x y z v)) v hv)
      --> this : ub j x y z ≤ Fl j x y z v 0 + Bl j x y z v
      refine le_trans ?_ (add_le_add le_rfl (cub_le _ _ (by unfold yp; linarith only [this, x1]) p))
      --> ⊢ … ≤ yp j x y z v ^ 4 / 4 + max 0 (-Al j x y z v) + D * (Dh j x y z v + yp j x y z v ^ 3 + D * (Ph j x y z v / xx j x y z + Kq j x y z v + 1.5 * yp j x y z v ^ 2 - D * (Fl j x y z v 0 - yp j x y z v)))
      unfold yp; /-> ⊢ … ≤ (xx j x y z - Bl j x y z v) ^ 4 / 4 + max 0 (-Al j x y z v) + D * (Dh j x y z v + (xx j x y z - Bl j x y z v) ^ 3 + D * (… + 1.5 * (xx j x y z - Bl j x y z v) ^ 2 - D * (Fl j x y z v 0 - (xx j x y z - Bl j x y z v)))) -/ linear_combination young y0 (D + xx j x y z - Bl j x y z v)
    --> this : (av w fun v => Y * (D + xx j x y z - Bl j x y z v) - 3 / 4 * Y ^ (4 / 3) - D ^ 4 / 4 + max 0 (-Al j x y z v) + D * Dh j x y z v + D ^ 2 / xx j x y z * Ph j x y z v + D ^ 2 * Kq j x y z v - D ^ 3 * Fl j x y z v 0) ≤ av w (vx j x y z)
    refine le_trans ?_ this; avs
    --> ⊢ h ≤ (Y * (D + xx j x y z - av w (Bl j x y z)) - 3 / 4 * Y ^ (4 / 3) - D ^ 4 / 4 + av w fun v => max 0 (-Al j x y z v)) + D * av w (Dh j x y z) + D ^ 2 / xx j x y z * av w (Ph j x y z) + D ^ 2 * av w (Kq j x y z) - D ^ 3 * av w fun v => Fl j x y z v 0
    have m1 := av_le w fun v _ => le_max_left 0 (-Al j x y z v)
    --> m1 : (av w fun v => 0) ≤ av w fun v => max 0 (-Al j x y z v)
    have m2 := av_le w fun v _ => le_max_right 0 (-Al j x y z v)
    --> m2 : (av w fun v => -Al j x y z v) ≤ av w fun v => max 0 (-Al j x y z v)
    avs at m1 m2
    --> m1 : 0 ≤ av w fun v => max 0 (-Al j x y z v)
    --> m2 : -av w (Al j x y z) ≤ av w fun v => max 0 (-Al j x y z v)
    have m : -(a * (P - s)) ≤ av w fun v => max 0 (-Al j x y z v) := by rcases le_total 0 a with h | h <;> nlinarith only [h, m1, m2, ap, s0, s1]
    linear_combination H + m + by' + cs2 s0 y0 cs D x0 + D * dh + D * s1 + D ^ 2 / xx j x y z * (s1.trans ph) + D ^ 2 * kq' + D ^ 3 * ul
  --> p : D < 0
  let f (l : ℝ) := -(u - l) ^ 4 / 4 + l ^ 2 * k - l * (r + s + 2 * c + Y - P)
  have K (n) (hn : n < 12) : f (ll j x y z n) + u ^ 4 / 4 - a * (P - s) - b * Y - 3 / 4 * Y ^ (4 / 3 : ℝ) + max (cc j x y z (n - 1)) (cc j x y z (min n 10)) ≤ av w (vx j x y z) := by
    refine le_trans ?_ (av_le w (f := (ng j x y z · n)) fun v _ => by interval_cases n <;> simp only [vx, n4, m4, le_max_iff, le_refl, true_or, or_true, Nat.reduceAdd])
    --> ⊢ … ≤ av w fun x_1 => ng j x y z x_1 n
    have l0 : 0 ≤ ll j x y z n := by unfold ll uM kq; /-> ⊢ 0 ≤ max 0 (max (m4 (Fh j x y z 0 0) (Fh j x y z 1 0) (Fh j x y z 2 0) (Fh j x y z 3 0)) (m4 (Fh j x y z 4 0) (Fh j x y z 5 0) (Fh j x y z 6 0) (Fh j x y z 7 0))) * (↑n / 11) ^ 2 -/ positivity
    have n0 : 0 < nu j x y z n := lt_max_of_lt_left (by norm_num)
    unfold ng c4 yy; simp only [mul_comm _ (0.25 : ℝ)]
    --> ⊢ … ≤ av w fun x_1 => max (cc j x y z (n - 1)) (cc j x y z (min n 10)) - ll j x y z n ^ 4 / 4 + ll j x y z n * (ll j x y z n * (Kq j x y z x_1 + ll j x y z n * Fh j x y z x_1 0) - Dl j x y z x_1) + max (nu j x y z n * Ph j x y z x_1) (ll j x y z n * Ph j x y z x_1 - Al j x y z x_1) + 0.25 * max (ll j x y z n ^ 2 / nu j x y z n - ll j x y z n - Bl j x y z x_1) 0 ^ 4
    generalize ll j x y z n = l at *; generalize nu j x y z n = ν at *
    --> l : ℝ;  l0 : 0 ≤ l;  ν : ℝ;  n0 : 0 < ν
    --> ⊢ f l + u ^ 4 / 4 - a * (P - s) - b * Y - 3 / 4 * Y ^ (4 / 3) + … ≤ av w fun x_1 => … - l ^ 4 / 4 + l * (l * (Kq j x y z x_1 + l * Fh j x y z x_1 0) - Dl j x y z x_1) + max (ν * Ph j x y z x_1) (l * Ph j x y z x_1 - Al j x y z x_1) + 0.25 * max (l ^ 2 / ν - l - Bl j x y z x_1) 0 ^ 4
    have m1 := av_le w fun v _ => le_max_left (ν * Ph j x y z v) (l * Ph j x y z v - Al j x y z v)
    --> m1 : (av w fun v => ν * Ph j x y z v) ≤ av w fun v => max (ν * Ph j x y z v) (l * Ph j x y z v - Al j x y z v)
    have m2 := av_le w fun v _ => le_max_right (ν * Ph j x y z v) (l * Ph j x y z v - Al j x y z v)
    --> m2 : (av w fun v => l * Ph j x y z v - Al j x y z v) ≤ av w fun v => max (ν * Ph j x y z v) (l * Ph j x y z v - Al j x y z v)
    have m3 := av_le w fun v _ => show Y * (l ^ 2 / ν - l - Bl j x y z v) - 3 / 4 * Y ^ (4 / 3 : ℝ) ≤ 1 / 4 * max (l ^ 2 / ν - l - Bl j x y z v) 0 ^ 4 by linear_combination young' y0 (l ^ 2 / ν - l - Bl j x y z v)
    --> m3 : (av w fun v => Y * (l ^ 2 / ν - l - Bl j x y z v) - 3 / 4 * Y ^ (4 / 3)) ≤ av w fun v => 1 / 4 * max (l ^ 2 / ν - l - Bl j x y z v) 0 ^ 4
    avs at m1 m2 m3 ⊢
    --> m1 : ν * av w (Ph j x y z) ≤ av w fun v => max (ν * Ph j x y z v) (l * Ph j x y z v - Al j x y z v)
    --> m2 : l * av w (Ph j x y z) - av w (Al j x y z) ≤ …
    --> m3 : Y * (l ^ 2 / ν - l - av w (Bl j x y z)) - 3 / 4 * Y ^ (4 / 3) ≤ 1 / 4 * av w fun v => …
    --> ⊢ … ≤ (… + l * (l * (av w (Kq j x y z) + l * av w fun v => Fh j x y z v 0) - av w (Dl j x y z)) + av w fun v => max (ν * Ph j x y z v) (l * Ph j x y z v - Al j x y z v)) + 0.25 * av w fun v => max (l ^ 2 / ν - l - Bl j x y z v) 0 ^ 4
    have m : ν * s + (l - a) * (P - s) ≤ av w fun v => max (ν * Ph j x y z v) (l * Ph j x y z v - Al j x y z v) := by
      rcases le_total ν (l - a) with h | h
      --> H : h✝ ≤ -(3 / 2 * u ^ 2 * D ^ 2 + u * D ^ 3 + D ^ 4 / 4) + D * (r - u ^ 3) + D ^ 2 * k + (D * (s + 2 * c + Y - P) - a * (P - s) - b * Y - 3 / 4 * Y ^ (4 / 3))
      --> h : ν ≤ l - a
      · linear_combination m2 + ap + l * ph + s * h
      --> H : h✝ ≤ -(3 / 2 * u ^ 2 * D ^ 2 + u * D ^ 3 + D ^ 4 / 4) + D * (r - u ^ 3) + D ^ 2 * k + (D * (s + 2 * c + Y - P) - a * (P - s) - b * Y - 3 / 4 * Y ^ (4 / 3))
      --> h : l - a ≤ ν
      · linear_combination m1 + ν * ph + mul_le_mul_of_nonneg_left h (sub_nonneg.2 s1)
    simp only [f]
    --> ⊢ -(u - l) ^ 4 / 4 + l ^ 2 * k - l * (r + s + 2 * c + Y - P) + u ^ 4 / 4 - a * (P - s) - b * Y - 3 / 4 * Y ^ (4 / 3) + … ≤ …
    linear_combination m + m3 + by' + cs2 y0 s0 (cs.trans (mul_comm _ _).le) (-l) n0 + l * dl + l ^ 2 * kq' + l ^ 3 * uh
  obtain ⟨n, hn, l1, l2⟩ := find (ll j x y z) (x := -D) (n := 11) (by simp) (by simp [ll, kq, p.le]) (by simp [ll, kq]; /-> ⊢ -D ≤ uM j x y z -/ linarith only [d0, u1])
  --> n : ℕ;  hn : n < 11;  l1 : ll j x y z n ≤ -D;  l2 : -D ≤ ll j x y z (n + 1)
  obtain ⟨t, t0, t1, e⟩ := seg l1 l2
  --> t : ℝ;  t0 : 0 ≤ t;  t1 : t ≤ 1;  e : -D = (1 - t) * ll j x y z n + t * ll j x y z (n + 1)
  have I := interp (f := f) (g := fun l => (u - l) ^ 3 + l * (2 * k) - (r + s + 2 * c + Y - P)) (k := fun l => 2 * k - 3 * (u - l) ^ 2)
    (fun l => (((((hasDerivAt_id' l).const_sub u).fun_pow 4).fun_neg.div_const 4).fun_add ((hasDerivAt_pow 2 l).mul_const k) |>.fun_sub ((hasDerivAt_id' l).mul_const _)).congr_deriv (by norm_num; /-> l : ℝ  ⊢ 2 * l * k = l * (2 * k) -/ ring))
    (fun l => (((((hasDerivAt_id' l).const_sub u).fun_pow 3).fun_add ((hasDerivAt_id' l).mul_const _)).sub_const _).congr_deriv (by norm_num; /-> l : ℝ  ⊢ -(3 * (u - l) ^ 2) + 2 * k = 2 * k - 3 * (u - l) ^ 2 -/ ring))
    (l1.trans l2) (M := 3 * max (uM j x y z - ll j x y z n) (ll j x y z (n + 1) + um j x y z) ^ 2) (by positivity) (fun l m => by
      --> l : ℝ;  m : l ∈ Set.Icc (ll j x y z n) (ll j x y z (n + 1))
      --> ⊢ -(3 * max (uM j x y z - ll j x y z n) (ll j x y z (n + 1) + um j x y z) ^ 2) ≤ 2 * k - 3 * (u - l) ^ 2
      have := sq_le_sq' (a := u - l) (b := max (uM j x y z - ll j x y z n) (ll j x y z (n + 1) + um j x y z))
        (neg_le.1 (le_max_of_le_right (by linarith only [m.2, u2]))) (le_max_of_le_left (by linarith only [m.1, u1]))
      --> this : (u - l) ^ 2 ≤ max (uM j x y z - ll j x y z n) (ll j x y z (n + 1) + um j x y z) ^ 2
      linarith only [this, k0]) t0 t1
  --> I : f ((1 - t) * ll j x y z n + t * ll j x y z (n + 1)) ≤ (1 - t) * f (ll j x y z n) + t * f (ll j x y z (n + 1)) + (ll j x y z (n + 1) - ll j x y z n) ^ 2 / 8 * (3 * max (uM j x y z - ll j x y z n) (ll j x y z (n + 1) + um j x y z) ^ 2)
  have K0 := (add_le_add le_rfl (le_max_right _ _)).trans (K n (by omega))
  --> K0 : f (ll j x y z n) + u ^ 4 / 4 - a * (P - s) - b * Y - 3 / 4 * Y ^ (4 / 3) + cc j x y z (min n 10) ≤ av w (vx j x y z)
  have K1 := (add_le_add le_rfl (le_max_left _ _)).trans (K (n + 1) (by omega))
  --> K1 : f (ll j x y z (n + 1)) + u ^ 4 / 4 - a * (P - s) - b * Y - 3 / 4 * Y ^ (4 / 3) + cc j x y z (n + 1 - 1) ≤ av w (vx j x y z)
  rw [min_eq_left (by omega)] at K0; rw [Nat.add_sub_cancel] at K1; rw [← e] at I
  --> I : f (-D) ≤ (1 - t) * f (ll j x y z n) + t * f (ll j x y z (n + 1)) + (ll j x y z (n + 1) - ll j x y z n) ^ 2 / 8 * (3 * max (uM j x y z - ll j x y z n) (ll j x y z (n + 1) + um j x y z) ^ 2)
  --> K0 : f (ll j x y z n) + u ^ 4 / 4 - a * (P - s) - b * Y - 3 / 4 * Y ^ (4 / 3) + cc j x y z n ≤ av w (vx j x y z)
  --> K1 : … + cc j x y z n ≤ av w (vx j x y z)
  unfold cc at K0 K1; simp only [f] at I K0 K1
  --> I : -(u - -D) ^ 4 / 4 + (-D) ^ 2 * k - -D * (r + s + 2 * c + Y - P) ≤ (1 - t) * (-(u - ll j x y z n) ^ 4 / 4 + ll j x y z n ^ 2 * k - ll j x y z n * (r + s + 2 * c + Y - P)) + t * (-(u - ll j x y z (n + 1)) ^ 4 / 4 + ll j x y z (n + 1) ^ 2 * k - ll j x y z (n + 1) * (r + s + 2 * c + Y - P)) + …
  --> K0 : -(u - ll j x y z n) ^ 4 / 4 + ll j x y z n ^ 2 * k - ll j x y z n * (r + s + 2 * c + Y - P) + u ^ 4 / 4 - a * (P - s) - b * Y - 3 / 4 * Y ^ (4 / 3) + 3 / 8 * (max (uM j x y z - ll j x y z n) (ll j x y z (n + 1) + um j x y z) * (ll j x y z (n + 1) - ll j x y z n)) ^ 2 ≤ av w (vx j x y z)
  --> K1 : -(u - ll j x y z (n + 1)) ^ 4 / 4 + ll j x y z (n + 1) ^ 2 * k - ll j x y z (n + 1) * (r + s + 2 * c + Y - P) + u ^ 4 / 4 - a * (P - s) - b * Y - 3 / 4 * Y ^ (4 / 3) + 3 / 8 * (max (uM j x y z - ll j x y z n) (ll j x y z (n + 1) + um j x y z) * (ll j x y z (n + 1) - ll j x y z n)) ^ 2 ≤ av w (vx j x y z)
  linear_combination H + I + t * K1 + mul_le_mul_of_nonneg_left K0 (sub_nonneg.2 t1)
def DomX (X : Space) (h : ℝ) := Dom (fd 0 X) (fd 1 X) (fd 2 X + 0.02) (∑ i ∈ range 25, ob i X ^ 2) (∑ i ∈ range 25, va i * ob i X ^ 2) (∑ i ∈ range 25, kw i * ob i X ^ 2) h
def l1 (b : ℕ) (t : ℝ) := if b = 0 then 1 - t else t
def i3 (x y z d : ℕ) := if d = 0 then x else if d = 1 then y else z
lemma va0 (i) : 0 ≤ va i := by rcases vac i with h | h <;> simp [h]
lemma kw0 (F : Facts) (i) (h : i ∈ range 25) : 0 ≤ kw i := by
  have := (F.2.2.2.2.2.1.2.2.2.2.2 i (mem_range.1 h)).1; have := g0p
  --> this✝ : 0 < ac i;  this : 0 < g0
  unfold kw; /-> ⊢ 0 ≤ if co i = 0 then 0 else g0 / ac i -/ split_ifs <;> positivity
lemma cellpt (F : Facts) {j x y z X h} (U : 0 < ub j x y z) (D : DomX X h) (t : ℕ → ℝ) (e : ∀ d < 3, bl 1 j d < bh 1 j d) (n : ∀ d, i3 x y z d < NS)
    (T : ∀ d < 3, 0 ≤ t d ∧ t d ≤ 1 ∧ X3 X d = (1 - t d) * pt (bl 1 j d) (bh 1 j d) NS (i3 x y z d) + t d * pt (bl 1 j d) (bh 1 j d) NS (i3 x y z d + 1)) :
    h ≤ ∑ v ∈ range 8, (∏ d ∈ range 3, l1 (bit v d) (t d)) * vx j x y z v := by
  let w : Wt := ⟨fun v => ∏ d ∈ range 3, l1 (bit v d) (t d), fun v => prod_nonneg fun d m => by
    --> v d : ℕ;  m : d ∈ range 3  ⊢ 0 ≤ l1 (bit v d) (t d)
    have := T d (mem_range.1 m); unfold l1; split_ifs <;> linarith [this.1, this.2.1], by rw [p8 fun d b => l1 b (t d)]; /-> ⊢ ∏ d ∈ range 3, (l1 0 (t d) + l1 1 (t d)) = 1 -/ simp [l1]⟩
  have B (s a) : |ba s a X - av w fun v => bV j s a 0 (x + bit v 0) * bV j s a 1 (y + bit v 1) * bV j s a 2 (z + bit v 2)| ≤ berr j s a := by
    let f d := f1 0 d (bit s d) (ix s a d) (X3 X d)
    let g d := (1 - t d) * bV j s a d (i3 x y z d) + t d * bV j s a d (i3 x y z d + 1)
    have A (d) (k : d < 3) : |f d| ≤ bM j s a d ∧ |g d| ≤ bM j s a d ∧ |f d - g d| ≤ bE j s a d := by
      obtain ⟨t0, t1, q⟩ := T d k
      --> t0 : 0 ≤ t d;  t1 : t d ≤ 1
      --> q : X3 X d = (1 - t d) * pt (bl 1 j d) (bh 1 j d) NS (i3 x y z d) + t d * pt (bl 1 j d) (bh 1 j d) NS (i3 x y z d + 1)
      have a := pti (e d k).le (n d).pos (n d).le; have b := pti (e d k).le (n d).pos (n d)
      --> a : pt (bl 1 j d) (bh 1 j d) NS (i3 x y z d) ∈ Set.Icc (bl 1 j d) (bh 1 j d)
      --> b : pt (bl 1 j d) (bh 1 j d) NS (i3 x y z d).succ ∈ Set.Icc (bl 1 j d) (bh 1 j d)
      --> ⊢ |f d| ≤ bM j s a✝ d ∧ |g d| ≤ bM j s a✝ d ∧ |f d - g d| ≤ bE j s a✝ d
      have c : |f d| ≤ bM j s _ d := FM_le zero_le_one _ _ _ _ _ (by rw [q]; /-> ⊢ (1 - t d) * pt (bl 1 j d) (bh 1 j d) NS (i3 x y z d) + t d * pt (bl 1 j d) (bh 1 j d) NS (i3 x y z d + 1) ∈ Set.Icc (lo d (bi 1 j d)) (hi d (bi 1 j d)) -/ exact cvx t0 t1 a b)
      --> c : |f d| ≤ bM j s a✝ d
      have c' : |g d| ≤ bM j s _ d := cva t0 t1 (FM_le zero_le_one _ _ _ _ _ a) (FM_le zero_le_one _ _ _ _ _ b)
      --> c' : |g d| ≤ bM j s a✝ d
      refine ⟨c, c', le_min (by rw [two_mul]; exact (abs_sub _ _).trans (add_le_add c c')) ?_⟩
      --> ⊢ |f d - g d| ≤ ((hi d (bi 1 j d) - lo d (bi 1 j d)) / ↑NS) ^ 2 / 8 * FM 1 d (bit s d) (bi 1 j d) (ix s a✝ d)
      simp only [f, q]; /-> ⊢ |f1 0 d (bit s d) (ix s a✝ d) ((1 - t d) * pt (bl 1 j d) (bh 1 j d) NS (i3 x y z d) + t d * pt (bl 1 j d) (bh 1 j d) NS (i3 x y z d + 1)) - g d| ≤ … -/ exact int1 zero_le_one (e d k).le (n d) (FM_le le_rfl _ _ _ _) t0 t1
    obtain ⟨a0, a1, a2⟩ := all3.1 A
    --> a0 : |f 0| ≤ bM j s a 0 ∧ |g 0| ≤ bM j s a 0 ∧ |f 0 - g 0| ≤ bE j s a 0
    --> a1 : |f 1| ≤ bM j s a 1 ∧ |g 1| ≤ bM j s a 1 ∧ |f 1 - g 1| ≤ bE j s a 1
    --> a2 : |f 2| ≤ bM j s a 2 ∧ |g 2| ≤ bM j s a 2 ∧ |f 2 - g 2| ≤ bE j s a 2
    have M {a b c A B C : ℝ} (p : |a| ≤ A) (q : |b| ≤ B) (r : |c| ≤ C) : ‖a * b * c‖ ≤ A * B * C := norm_mul_le_of_le (norm_mul_le_of_le p q) r
    refine le_trans (le_of_eq (congrArg _ ?_)) (norm_add_le_of_le (norm_add_le_of_le (M a0.2.2 a1.1 a2.1) (M a0.2.1 a1.2.2 a2.1)) (M a0.2.1 a1.2.1 a2.2.2))
    --> ⊢ ((ba s a) X - …) = (f 0 - g 0) * f 1 * f 2 + g 0 * (f 1 - g 1) * f 2 + g 0 * g 1 * (f 2 - g 2)
    simp [ba_eq, sp, f, g, av, w, p3, sum_range_succ, bit, l1, i3]; ring
  have C (s n c) : |fu s n c X - av w fun v => ∑ a ∈ range n, c a * (bV j s a 0 (x + bit v 0) * bV j s a 1 (y + bit v 1) * bV j s a 2 (z + bit v 2))| ≤ ∑ a ∈ range n, |c a| * berr j s a := by
    avs; simp only [fu_ap, ← sum_sub_distrib, ← mul_sub]; /-> ⊢ |∑ x_1 ∈ range n, c x_1 * ((ba s x_1) X - av w fun v => bV j s x_1 0 (x + bit v 0) * bV j s x_1 1 (y + bit v 1) * bV j s x_1 2 (z + bit v 2))| ≤ ∑ a ∈ range n, |c a| * berr j s a -/ exact abs_lin (B s)
  have fl (f) : av w (Fl j x y z · f) ≤ fd f X ∧ fd f X ≤ av w (Fh j x y z · f) := by
    have := abs_le.1 (C 16 NU (cf f))
    --> this : (-∑ a ∈ range NU, |cf f a| * berr j 16 a ≤ (fu 16 NU (cf f)) X - av w fun v => ∑ a ∈ range NU, cf f a * (bV j 16 a 0 (x + bit v 0) * bV j 16 a 1 (y + bit v 1) * bV j 16 a 2 (z + bit v 2))) ∧ ((fu 16 NU (cf f)) X - av w fun v => ∑ a ∈ range NU, cf f a * (bV j 16 a 0 (x + bit v 0) * bV j 16 a 1 (y + bit v 1) * bV j 16 a 2 (z + bit v 2))) ≤ ∑ a ∈ range NU, |cf f a| * berr j 16 a
    simp only [Fl, Fh, av_add, av_sub, av_c, fv, fe, fd]; /-> ⊢ (av w fun v => ∑ a ∈ range NU, cf f a * (bV j 16 a 0 (x + bit v 0) * bV j 16 a 1 (y + bit v 1) * bV j 16 a 2 (z + bit v 2))) - ∑ a ∈ range NU, |cf f a| * berr j 16 a ≤ (fu 16 NU (cf f)) X ∧ (fu 16 NU (cf f)) X ≤ (av w fun v => ∑ a ∈ range NU, cf f a * (bV j 16 a 0 (x + bit v 0) * bV j 16 a 1 (y + bit v 1) * bV j 16 a 2 (z + bit v 2))) + ∑ a ∈ range NU, |cf f a| * berr j 16 a -/ constructor <;> linarith only [this.1, this.2]
  have O (i) : |ob i X - av w fun v => pv j (x + bit v 0) (y + bit v 1) (z + bit v 2) i| ≤ pe j i := by
    refine le_trans (le_of_eq ?_) (C (os i) (nb (os i)) (CO i)); congr 3; ext v
    --> v : ℕ
    --> ⊢ … = ∑ a ∈ range (nb (os i)), CO i a * (bV j (os i) a 0 (x + bit v 0) * bV j (os i) a 1 (y + bit v 1) * bV j (os i) a 2 (z + bit v 2))
    exact sum_congr rfl fun a m => by rw [bv, if_pos (mem_range.1 m)]
  have O' (i) (c : ℝ) := abs_le.1 ((abs_mul c _).trans_le (mul_le_mul_of_nonneg_left (O i) (abs_nonneg c)))
  --> O' : ∀ (i : ℕ) (c : ℝ), -(|c| * pe j i) ≤ c * ((ob i) X - av w fun v => pv j (x + bit v 0) (y + bit v 1) (z + bit v 2) i) ∧ c * ((ob i) X - av w fun v => pv j (x + bit v 0) (y + bit v 1) (z + bit v 2) i) ≤ |c| * pe j i
  have lo (i) : av w (ql j x y z · i) ≤ ob i X ^ 2 := by
    unfold ql; avs; /-> ⊢ pm j x y z i * ((2 * av w fun v => pv j (x + bit v 0) (y + bit v 1) (z + bit v 2) i) - pm j x y z i) - 2 * |pm j x y z i| * pe j i ≤ (ob i) X ^ 2 -/ linear_combination 2 * (O' i (pm j x y z i)).1 + sq_nonneg (ob i X - pm j x y z i)
  have hi (c : ℕ → ℝ) (h : ∀ i ∈ range 25, 0 ≤ c i) : ∑ i ∈ range 25, c i * ob i X ^ 2 ≤ av w fun v => ∑ i ∈ range 25, c i * (|pv j (x + bit v 0) (y + bit v 1) (z + bit v 2) i| + pe j i) ^ 2 := by
    avs; refine sum_le_sum fun i m => mul_le_mul_of_nonneg_left ?_ (h i m)
    --> i : ℕ;  m : i ∈ range 25
    --> ⊢ (ob i) X ^ 2 ≤ av w fun v => (|pv j (x + bit v 0) (y + bit v 1) (z + bit v 2) i| + pe j i) ^ 2
    have k (o p e : ℝ) : 2 * o * p + (2 * |o| * e - o ^ 2) ≤ (|p| + e) ^ 2 := by
      linear_combination sq_nonneg (|p| + e - |o|) + 2 * (le_abs_self (o * p)).trans (abs_mul _ _).le + sq_abs o
    refine le_trans ?_ (av_le w fun v _ => k (ob i X) _ _); avs; /-> ⊢ (ob i) X ^ 2 ≤ (2 * (ob i) X * av w fun v => …) + (2 * |(ob i) X| * pe j i - (ob i) X ^ 2) -/ linear_combination 2 * (O' i (ob i X)).2
  refine core (w := w) D (sum_nonneg fun i m => mul_nonneg (kw0 F i m) (sq_nonneg _)) U (fl 0).1 (fl 0).2 (fl 1).1 (fl 1).2 ?_ ?_ ?_ ?_ ?_ ?_
  --> ⊢ av w (Bl j x y z) ≤ (fd 2) X + 2e-2
  · unfold Bl; avs; /-> ⊢ (av w fun v => Fl j x y z v 2) + 2e-2 ≤ (fd 2) X + 2e-2 -/ linarith only [(fl 2).1]
  --> ⊢ av w (Pl j x y z) ≤ ∑ i ∈ range 25, va i * (ob i) X ^ 2
  · unfold Pl; avs; /-> ⊢ (∑ x_1 ∈ range 25, va x_1 * av w fun v => ql j x y z v x_1) ≤ ∑ i ∈ range 25, va i * (ob i) X ^ 2 -/ exact sum_le_sum fun i _ => mul_le_mul_of_nonneg_left (lo i) (va0 i)
  --> ⊢ ∑ i ∈ range 25, va i * (ob i) X ^ 2 ≤ av w (Ph j x y z)
  · unfold Ph; /-> ⊢ ∑ i ∈ range 25, va i * (ob i) X ^ 2 ≤ av w fun v => rh j (x + bit v 0) (y + bit v 1) (z + bit v 2) 1 -/ simpa [rh] using hi va fun i _ => va0 i
  --> ⊢ ∑ i ∈ range 25, kw i * (ob i) X ^ 2 ≤ av w (Kh j x y z)
  · unfold Kh; /-> ⊢ ∑ i ∈ range 25, kw i * (ob i) X ^ 2 ≤ av w fun v => rh j (x + bit v 0) (y + bit v 1) (z + bit v 2) 2 -/ simpa [rh] using hi kw (kw0 F)
  --> ⊢ (av w fun v => ∑ i ∈ range 25, ql j x y z v i) ≤ ∑ i ∈ range 25, (ob i) X ^ 2
  · avs; /-> ⊢ (∑ i ∈ range 25, av w fun x_1 => ql j x y z x_1 i) ≤ ∑ i ∈ range 25, (ob i) X ^ 2 -/ exact sum_le_sum fun i _ => lo i
  --> ⊢ ∑ i ∈ range 25, (ob i) X ^ 2 ≤ av w fun v => rh j (x + bit v 0) (y + bit v 1) (z + bit v 2) 0
  · simpa [rh] using hi 1 (by simp)
lemma boxfast_eq (j) : boxfast j = ∑ x ∈ range NS, ∑ y ∈ range NS, ∑ z ∈ range NS, cell j x y z := rfl
lemma cell0 (j x y z) : 0 ≤ cell j x y z := by unfold cell; /-> ⊢ 0 ≤ if 0 < ub j x y z then |vol 1 j / ↑NS ^ 3 * ((∑ v ∈ range 8, vx j x y z v) / 8)| else 100 -/ split_ifs <;> positivity
lemma boxpt (F : Facts) {j} (hj : j < NC) {h : Space → ℝ} (i : Integrable h) (D : ∀ X, DomX X (h X)) : ∫ X in Bx (bl 1 j) (bh 1 j), h X ≤ boxfast j := by
  have e (d k) := ((parts F one_lt_two).b j hj d k).2.1
  --> e : ∀ d < 3, bl 1 j d < bh 1 j d
  have n0 := F.2.2.2.2.2.1.2.2.1
  --> n0 : 0 < NS
  let p d := pt (bl 1 j d) (bh 1 j d) NS
  have S (d) (k : d < 3) (t) : ind (bl 1 j d) (bh 1 j d) t = ∑ v ∈ range NS, ind (p d v) (p d (v + 1)) t := by
    have tt {l h : ℝ} (e : l ≤ h) : ind l h t = (if t ≤ h then 1 else 0) - if t ≤ l then 1 else 0 := by unfold ind; /-> ⊢ (if l < t ∧ t ≤ h then 1 else 0) = (if t ≤ h then 1 else 0) - if t ≤ l then 1 else 0 -/ split_ifs <;> grind
    simp only [p, tt (ptm (e d k).le NS (Nat.le_add_right _ 1))]
    --> ⊢ ind (bl 1 j d) (bh 1 j d) t = ∑ x ∈ range NS, ((if t ≤ pt (bl 1 j d) (bh 1 j d) NS (x + 1) then 1 else 0) - if t ≤ pt (bl 1 j d) (bh 1 j d) NS x then 1 else 0)
    rw [sum_range_sub fun v => if t ≤ pt (bl 1 j d) (bh 1 j d) NS v then (1:ℝ) else 0, ptn _ _ n0, pt0, tt (e d k).le]
  have : ∫ X in Bx (bl 1 j) (bh 1 j), h X = ∑ c ∈ range NS ×ˢ range NS ×ˢ range NS, ∫ X in Bx (fun d => p d (i3 c.1 c.2.1 c.2.2 d)) (fun d => p d (i3 c.1 c.2.1 c.2.2 d + 1)), h X := by
    simp only [Bx_int]; rw [← integral_finset_sum _ fun _ _ => Bx_ii _ _ i]; congr 1; ext X
    --> X : Space
    --> ⊢ sp (fun d => ind (bl 1 j d) (bh 1 j d)) X * h X = ∑ i ∈ range NS ×ˢ range NS ×ˢ range NS, sp (fun d => ind (p d (i3 i.1 i.2.1 i.2.2 d)) (p d (i3 i.1 i.2.1 i.2.2 d + 1))) X * h X
    simp [sum_product, sp_eq, i3, ← sum_mul, ← mul_sum, S]
  have B (j) : boxfast j = ∑ c ∈ range NS ×ˢ range NS ×ˢ range NS, cell j c.1 c.2.1 c.2.2 := by simp only [boxfast_eq, sum_product]
  rw [this, B]; refine sum_le_sum ?_
  --> ⊢ ∀ i ∈ range NS ×ˢ range NS ×ˢ range NS, ∫ (X : Space) in Bx (fun d => p d (i3 i.1 i.2.1 i.2.2 d)) fun d => p d (i3 i.1 i.2.1 i.2.2 d + 1), h X ≤ cell j i.1 i.2.1 i.2.2
  rintro ⟨x, y, z⟩ m
  --> x y z : ℕ;  m : (x, y, z) ∈ range NS ×ˢ range NS ×ˢ range NS
  --> ⊢ ∫ (X : Space) in Bx (fun d => p d (i3 (x, y, z).1 (x, y, z).2.1 (x, y, z).2.2 d)) fun d => p d (i3 (x, y, z).1 (x, y, z).2.1 (x, y, z).2.2 d + 1), h X ≤ cell j (x, y, z).1 (x, y, z).2.1 (x, y, z).2.2
  have U : cell j x y z < 100 := (((single_le_sum (fun c _ => cell0 j c.1 c.2.1 c.2.2) m).trans (B j).ge).trans
    (single_le_sum (f := boxfast) (fun j _ => by rw [B]; exact sum_nonneg fun _ _ => cell0 ..) (mem_range.2 hj))).trans_lt F.2.2.2.2.2.2.2.2.2.2.2.2.2.2.1
  have U : 0 < ub j x y z := by by_contra c; /-> c : ¬0 < ub j x y z  ⊢ False -/ simp [cell, c] at U
  dsimp only; rw [cell, if_pos U]; refine le_trans ?_ (le_abs_self _)
  --> ⊢ ∫ (X : Space) in Bx (fun d => p d (i3 x y z d)) fun d => p d (i3 x y z d + 1), h X ≤ vol 1 j / ↑NS ^ 3 * ((∑ v ∈ range 8, vx j x y z v) / 8)
  have L (d) (k : d < 3) (v) : p d v < p d (v + 1) := sub_pos.1 (by rw [ptd]; /-> d : ℕ;  k : d < 3;  v : ℕ  ⊢ 0 < (bh 1 j d - bl 1 j d) / ↑NS -/ exact div_pos (sub_pos.2 (e d k)) (mod_cast n0))
  let T (v : ℕ) := sp fun d t => l1 (bit v d) ((t - p d (i3 x y z d)) / (p d (i3 x y z d + 1) - p d (i3 x y z d)))
  have lc (b) : Continuous (l1 b) := by unfold l1; /-> ⊢ Continuous fun t => if b = 0 then 1 - t else t -/ split_ifs <;> fun_prop
  have c (v) : Continuous fun X => T v X * vx j x y z v := by simp only [T, sp_eq]; /-> ⊢ Continuous fun X => l1 (bit v 0) ((X.ofLp 0 - p 0 (i3 x y z 0)) / (p 0 (i3 x y z 0 + 1) - p 0 (i3 x y z 0))) * l1 (bit v 1) ((X.ofLp 1 - p 1 (i3 x y z 1)) / (p 1 (i3 x y z 1 + 1) - p 1 (i3 x y z 1))) * l1 (bit v 2) ((X.ofLp 2 - p 2 (i3 x y z 2)) / (p 2 (i3 x y z 2 + 1) - p 2 (i3 x y z 2))) * vx j x y z v -/ fun_prop
  refine (setIntegral_mono_on i.integrableOn (integrable_finset_sum (range 8) fun v _ => Bx_i _ _ (c v)) (Bx_m _ _) fun X k => cellpt F U (D X) _ e (fun d => ?_) fun d l => ?_).trans (le_of_eq ?_)
  --> X : Space;  k : X ∈ Bx (fun d => p d (i3 x y z d)) fun d => p d (i3 x y z d + 1);  d : ℕ
  --> ⊢ i3 x y z d < NS
  · simp only [mem_product, mem_range] at m; unfold i3; /-> m : x < NS ∧ y < NS ∧ z < NS  ⊢ (if d = 0 then x else if d = 1 then y else z) < NS -/ split_ifs <;> omega
  --> X : Space;  k : X ∈ Bx (fun d => p d (i3 x y z d)) fun d => p d (i3 x y z d + 1);  d : ℕ;  l : d < 3
  --> ⊢ 0 ≤ (X3 X d - p d (i3 x y z d)) / (p d (i3 x y z d + 1) - p d (i3 x y z d)) ∧ (X3 X d - p d (i3 x y z d)) / (p d (i3 x y z d + 1) - p d (i3 x y z d)) ≤ 1 ∧ X3 X d = (1 - (X3 X d - p d (i3 x y z d)) / (p d (i3 x y z d + 1) - p d (i3 x y z d))) * pt (bl 1 j d) (bh 1 j d) NS (i3 x y z d) + (X3 X d - p d (i3 x y z d)) / (p d (i3 x y z d + 1) - p d (i3 x y z d)) * pt (bl 1 j d) (bh 1 j d) NS (i3 x y z d + 1)
  · have a := sub_pos.2 (L d l (i3 x y z d)); have b := k d l
    --> a : 0 < p d (i3 x y z d + 1) - p d (i3 x y z d)
    --> b : X3 X d ∈ Set.Ioc ((fun d => p d (i3 x y z d)) d) ((fun d => p d (i3 x y z d + 1)) d)
    refine ⟨div_nonneg (sub_nonneg.2 b.1.le) a.le, (div_le_one a).2 (sub_le_sub_right b.2 _), ?_⟩
    --> ⊢ X3 X d = (1 - (X3 X d - p d (i3 x y z d)) / (p d (i3 x y z d + 1) - p d (i3 x y z d))) * pt (bl 1 j d) (bh 1 j d) NS (i3 x y z d) + (X3 X d - p d (i3 x y z d)) / (p d (i3 x y z d + 1) - p d (i3 x y z d)) * pt (bl 1 j d) (bh 1 j d) NS (i3 x y z d + 1)
    simp only [p] at a ⊢; field_simp; ring
  --> ⊢ ∫ (x_1 : Space) in …, ∑ i ∈ range 8, T i x_1 * vx j x y z i = …
  rw [integral_finset_sum _ fun v _ => Bx_i _ _ (c v), sum_div, mul_sum]; refine sum_congr rfl fun v _ => ?_
  --> v : ℕ;  x✝ : v ∈ range 8
  --> ⊢ ∫ (a : Space) in …, T v a * vx j x y z v = vol 1 j / ↑NS ^ 3 * (vx j x y z v / 8)
  have I {l h : ℝ} (e : l < h) (b) : ∫ t in l..h, l1 b ((t - l) / (h - l)) = (h - l) / 2 := by
    have e := (sub_pos.2 e).ne'
    --> e : h - l ≠ 0
    rw [intervalIntegral.integral_comp_sub_right fun t => l1 b (t / (h - l)), intervalIntegral.integral_comp_div _ e]
    --> ⊢ (h - l) • ∫ (x : ℝ) in (l - l) / (h - l)..(h - l) / (h - l), l1 b x = (h - l) / 2
    unfold l1; /-> ⊢ ((h - l) • ∫ (x : ℝ) in (l - l) / (h - l)..(h - l) / (h - l), if b = 0 then 1 - x else x) = (h - l) / 2 -/ split_ifs <;> simp [e, intervalIntegral.integral_comp_sub_left fun x : ℝ => x] <;> ring
  rw [integral_mul_const, Bx_sp fun d k => L d k _, prod_congr rfl fun d k => I (L d (mem_range.1 k) _) _]
  --> ⊢ (∏ d ∈ range 3, (p d (i3 x y z d + 1) - p d (i3 x y z d)) / 2) * vx j x y z v = …
  simp only [p, ptd, vol, p3]; /-> ⊢ (bh 1 j 0 - bl 1 j 0) / ↑NS / 2 * ((bh 1 j 1 - bl 1 j 1) / ↑NS / 2) * ((bh 1 j 2 - bl 1 j 2) / ↑NS / 2) * vx j x y z v = (bh 1 j 0 - bl 1 j 0) * (bh 1 j 1 - bl 1 j 1) * (bh 1 j 2 - bl 1 j 2) / ↑NS ^ 3 * (vx j x y z v / 8) -/ ring
lemma outpt {u a b r P k h} (D : Dom u a (b + 0.02) r P k h) (hu : |u| < 1e-12) (ha : |a| < 1e-12) (hb : |b| < 1e-12) (hr : r ≤ 1e-22) (hP : P ≤ r) (hk : k ≤ 100 * r) : h ≤ 0.00001 * (r + u ^ 2) := by
  obtain ⟨D, s, c, y, d0, s0, s1, y0, cs, H⟩ := D
  --> D s c y : ℝ;  d0 : -u ≤ D;  s0 : 0 ≤ s;  s1 : s ≤ P;  y0 : 0 ≤ y;  cs : c ^ 2 ≤ s * y
  --> H : h ≤ -(3 / 2 * u ^ 2 * D ^ 2 + u * D ^ 3 + D ^ 4 / 4) + D * (r - u ^ 3) + D ^ 2 * k + (D * (s + 2 * c + y - P) - a * (P - s) - (b + 2e-2) * y - 3 / 4 * y ^ (4 / 3))
  obtain ⟨w, rfl⟩ : ∃ w, D = w - u := ⟨D + u, by ring⟩
  have w0 : 0 ≤ w := by linarith
  have r0 : 0 ≤ r := by linarith
  rw [abs_lt] at hu ha hb
  --> hu : -1e-12 < u ∧ u < 1e-12;  ha : -1e-12 < a ∧ a < 1e-12;  hb : -1e-12 < b ∧ b < 1e-12
  have u2 : u ^ 2 ≤ 1e-24 := by nlinarith only [hu.1, hu.2]
  have A : r * (w + 400 * w ^ 2) + max (w - 0.009) 0 ^ 4 / 4 ≤ w ^ 4 / 4 + 9e-6 * r := by
    rcases le_total w 0.009 with p | p
    --> p : w ≤ 9e-3
    · rw [max_eq_right (by linarith)]
      --> ⊢ r * (w + 400 * w ^ 2) + 0 ^ 4 / 4 ≤ w ^ 4 / 4 + 9e-6 * r
      have : w + 400 * w ^ 2 ≤ 5 * w := by nlinarith only [p, w0]
      rcases le_total w 1e-6 with q | q
      --> q : w ≤ 1e-6
      · linear_combination r * this + 5 * r * q + 4e-6 * r0 + pow_nonneg w0 4 / 4
      --> q : 1e-6 ≤ w
      · linarith [mul_le_mul_of_nonneg_left this r0, mul_le_mul_of_nonneg_left hr w0, mul_le_mul_of_nonneg_left (pow_le_pow_left₀ (by norm_num) q 3) w0]
    --> p : 9e-3 ≤ w
    · have q := sub_nonneg.2 p
      --> q : 0 ≤ w - 9e-3
      rw [max_eq_left q]
      --> ⊢ r * (w + 400 * w ^ 2) + (w - 9e-3) ^ 4 / 4 ≤ w ^ 4 / 4 + 9e-6 * r
      linarith [pow_nonneg q 2, pow_nonneg q 3, mul_le_mul_of_nonneg_left hr w0, mul_le_mul_of_nonneg_left hr (sq_nonneg w)]
  have a1 : (w - u) * (r + s - P) ≤ (w + 1e-12) * r := mul_le_mul (by linarith) (by linarith) (by linarith) (by positivity)
  have a2 : (w - u) ^ 2 * (k + 100 * s) ≤ (2 * w ^ 2 + 2e-24) * (200 * r) := mul_le_mul_of_nonneg (by linarith [sq_nonneg (w + u)]) (by linarith) (sq_nonneg _) (by positivity)
  have a3 : -a * (P - s) ≤ 1e-12 * r := mul_le_mul (by linarith) (by linarith) (by linarith) (by positivity)
  linarith [cs2 s0 y0 cs (w - u) (x := 1 / 100) (by norm_num), young' y0 (w - 0.009), mul_le_mul_of_nonneg_left hu.1.le y0, mul_le_mul_of_nonneg_left hb.1.le y0, mul_le_mul_of_nonneg_left u2 (sq_nonneg u), sq_nonneg u]
lemma pointwise (F : Facts) {h : Space → ℝ} (i : Integrable h) (D : ∀ X, DomX X (h X)) : ∫ X, h X ≤ 8 * EB + 0.00001 * (25 + U2) := by
  let S : SF := (0.00001 : ℝ) • (∑ i ∈ range 25, ml (ob i) (ob i) + ml (fd 0) (fd 0))
  have Sx (X) : S X = 0.00001 * (∑ i ∈ range 25, ob i X ^ 2 + fd 0 X ^ 2) := by simp only [S, smul_apply, add_apply, sf_sum, ml_apply, sq, smul_eq_mul]
  have Si : IN S = 0.00001 * (25 + U2) := by
    simp only [S, map_smul, map_add, map_sum, IN_ml]
    --> ⊢ 1e-5 • (∑ x ∈ range 25, (ip (ob x)) (ob x) + (ip (fd 0)) (fd 0)) = 1e-5 * (25 + U2)
    rw [sum_congr rfl fun i m => ob_on F (by simp at m; omega) (by simp at m; omega) Iff.rfl]; simp only [fd, fu, bil, S3_0, U2]; /-> ⊢ 1e-5 • ((∑ x ∈ range 25, if True then 1 else 0) + ∑ x ∈ range NU, ∑ x_1 ∈ range NU, cf 0 x * cf 0 x_1 * S3 3 3 16 x x_1) = 1e-5 * (25 + ∑ x ∈ range NU, ∑ x_1 ∈ range NU, cf 0 x * cf 0 x_1 * S3 3 3 16 x x_1) -/ simp
  rw [← Si, IN_eq, ← sub_le_iff_le_add, ← integral_sub i S.integrable, EB, mul_sum]
  --> ⊢ ∫ (a : Space), h a - S a ≤ ∑ i ∈ range NC, 8 * boxfast i
  refine ((parts F one_lt_two).le (i.sub S.integrable) fun X ⟨e, a, b⟩ => sub_nonpos.2 ?_).trans (sum_le_sum fun j m => ?_)
  --> X : Space;  x✝ : Out X;  e : ℕ;  a : e < 3;  b : 256 ≤ |X3 X e|  ⊢ h X ≤ S X
  · obtain ⟨p, q, _⟩ := F.2.2.2.2.2.2.2.2.2.1 e a
    --> p : ∀ i < 25, ∑ a ∈ range (nb (os i)), |CO i a| * tb (os i) a e < 1e-12
    --> q : ∀ f < 3, ∑ a ∈ range NU, |cf f a| * tb 16 a e < 1e-12
    --> right✝ : ∑ a ∈ range NV, |cw a| * tb 16 a e < 1e-12
    have t (f k) := (tail b 16 NU (cf f)).trans_lt (q f k)
    --> t : ∀ f < 3, |(fu 16 NU (cf f)) X| < 1e-12
    rw [Sx]; refine outpt (D X) (t 0 (by simp)) (t 1 (by simp)) (t 2 (by simp)) ?_ (sum_le_sum fun i _ => by rcases vac i with h | h <;> simp [h, sq_nonneg]) ?_
    --> ⊢ ∑ i ∈ range 25, (ob i) X ^ 2 ≤ 1e-22
    · refine (sum_le_sum (g := fun _ => 1e-12 ^ 2) fun i m => ?_).trans (by norm_num)
      --> i : ℕ;  m : i ∈ range 25  ⊢ (ob i) X ^ 2 ≤ 1e-12 ^ 2
      rw [← sq_abs]; gcongr; /-> ⊢ |(ob i) X| ≤ 1e-12 -/ exact (tail b _ _ _).trans (p i (mem_range.1 m)).le
    --> ⊢ ∑ i ∈ range 25, kw i * (ob i) X ^ 2 ≤ 100 * ∑ i ∈ range 25, (ob i) X ^ 2
    · rw [mul_sum]; gcongr with i m; /-> i : ℕ;  m : i ∈ range 25  ⊢ kw i ≤ 100 -/ exact (F.2.2.2.2.2.1.2.2.2.2.2 i (mem_range.1 m)).2.2.le
  --> j : ℕ;  m : j ∈ range (nbox 1)
  --> ⊢ ∑ g ∈ range 8, ∫ (x : Space) in Bx (bl 1 j) (bh 1 j), (h - ⇑S) ((rf g) x) ≤ 8 * boxfast j
  refine (sum_le_sum (g := fun _ => boxfast j) fun g _ => ?_).trans (by simp)
  --> g : ℕ;  x✝ : g ∈ range 8  ⊢ ∫ (x : Space) in Bx (bl 1 j) (bh 1 j), (h - ⇑S) ((rf g) x) ≤ boxfast j
  refine le_trans (integral_mono (rf_i g (i.sub S.integrable)).integrableOn (rf_i g i).integrableOn fun X => sub_le_self _ (by rw [Sx]; positivity)) (boxpt F (mem_range.1 m) (rf_i g i) fun X => ?_)
  --> X : Space  ⊢ DomX X (h ((rf g) X))
  have tt (i) : ob i (rf g X) = ch (os i) g * ob i X := fu_par 3 _ _ _ g X
  simpa only [DomX, fd, fu_ev, tt, mul_pow, ch2, one_mul] using D (rf g X)
open Numerics
@[fun_prop] lemma syC (p a c) : Continuous (sy 0 p a c) := by unfold sy; simp only [gd0]; /-> ⊢ Continuous fun x => gs a (x - c) + sg p * gs a (x + c) -/ fun_prop
lemma siD {a} (h : 0 < a) (p c x) : HasDerivAt (si p a c) (sy 0 p a c x) x := by
  simp only [sy, gd0]; /-> ⊢ HasDerivAt (si p a c) (gs a (x - c) + sg p * gs a (x + c)) x -/ exact ((eiD h _).comp_sub_const _ _).fun_add (((eiD h _).comp_add_const _ _).const_mul _)
lemma ftc {f g : ℝ → ℝ} (d : ∀ x, HasDerivAt f (g x) x) (c : Continuous g) (l h) : ∫ x in l..h, g x = f h - f l :=
  intervalIntegral.integral_eq_sub_of_hasDerivAt (fun x _ => d x) (c.intervalIntegrable _ _)
def Wf := fu 16 NV cw
lemma bxe (F : Facts) {j} (hj : j < NB) (d) (k : d < 3) : bl 0 j d < bh 0 j d := ((parts F two_pos).b j hj d k).2.1
lemma wbox (F : Facts) {j} (hj : j < NB) (f : SF) : ∫ x in Bx (bl 0 j) (bh 0 j), (Wf x + w0) * f x ^ 2 - eps * ∑ k, Dk k f x ^ 2 ≤ dd j * (∫ x in Bx (bl 0 j) (bh 0 j), f x) ^ 2 := by
  have e := bxe F hj
  --> e : ∀ d < 3, bl 0 j d < bh 0 j d
  obtain ⟨_, t0, w1, w2, w3, w4⟩ := F.2.2.2.2.2.2.2.2.2.2.1 j hj
  --> left✝ : 0 < dd j;  t0 : 0 < th j;  w1 : 0 ≤ wm j + th j
  --> w2 : ∀ d < 3, (wm j + th j) * (bh 0 j d - bl 0 j d) ^ 2 ≤ 9.86 * eps
  --> w3 : IW j + w0 * vol 0 j + (IW2 j - 2 * wb j * IW j + wb j ^ 2 * vol 0 j) / th j ≤ dd j * vol 0 j ^ 2
  --> w4 : ∀ x < 8, ∀ y < 8, ∀ z < 8, ∑ k ∈ range NV, CW k * (WU 0 (bi 0 j 0) x k * WU 1 (bi 0 j 1) y k * WU 2 (bi 0 j 2) z k) + w0 ≤ wm j
  have I {g : Space → ℝ} (c : Continuous g) : Integrable g (volume.restrict (Bx (bl 0 j) (bh 0 j))) := Bx_i _ _ c
  have a : ∫ x in Bx (bl 0 j) (bh 0 j), Wf x = IW j := by
    simp only [Wf, fu_ap]; rw [integral_finset_sum _ fun _ _ => I (by fun_prop)]
    --> ⊢ ∑ i ∈ range NV, ∫ (a : Space) in Bx (bl 0 j) (bh 0 j), cw i * (ba 16 i) a = IW j
    simp only [integral_const_mul, ba16, Bx_sp e, tm, ftc (siD (tap _ _) _ _) (syC _ _ _)]; /-> ⊢ ∑ x ∈ range NV, cw x * ∏ d ∈ range 3, (si 0 (ta x d) (tc x d) (bh 0 j d) - si 0 (ta x d) (tc x d) (bl 0 j d)) = IW j -/ rfl
  have b : ∫ x in Bx (bl 0 j) (bh 0 j), Wf x ^ 2 = IW2 j := by
    simp only [Wf, fu_ap, sq, sum_mul_sum]; rw [integral_finset_sum _ fun _ _ => I (by fun_prop)]; refine sum_congr rfl fun k _ => ?_
    --> k : ℕ;  x✝ : k ∈ range NV
    --> ⊢ ∫ (a : Space) in Bx (bl 0 j) (bh 0 j), ∑ j ∈ range NV, cw k * (ba 16 k) a * (cw j * (ba 16 j) a) = ∑ l ∈ range NV, CW k * CW l * ∏ d ∈ range 3, (W2 d (k1 d (bi 0 j d)) k l - W2 d (k0 d (bi 0 j d)) k l)
    rw [integral_finset_sum _ fun _ _ => I (by fun_prop)]; refine sum_congr rfl fun l _ => ?_
    --> l : ℕ;  x✝ : l ∈ range NV
    --> ⊢ ∫ (a : Space) in Bx (bl 0 j) (bh 0 j), cw k * (ba 16 k) a * (cw l * (ba 16 l) a) = …
    simp only [show ∀ a b, cw k * a * (cw l * b) = CW k * CW l * (a * b) from fun _ _ => mul_mul_mul_comm .., integral_const_mul, ba16, sp_mul, Bx_sp e, tmm]; congr 2; ext d
    --> d : ℕ
    --> ⊢ ∫ (t : ℝ) in bl 0 j d..bh 0 j d, ∑ u ∈ range 2, tK k l d u * sy 0 0 (ta k d + ta l d) (tC k l d u) t = W2 d (k1 d (bi 0 j d)) k l - W2 d (k0 d (bi 0 j d)) k l
    exact ftc (fun x => .fun_sum fun u _ => (siD (add_pos (tap ..) (tap ..)) _ _ x).const_mul _) (by fun_prop) _ _
  have c (x) (m : x ∈ Bx (bl 0 j) (bh 0 j)) : Wf x + w0 ≤ wm j := by
    choose! v h p q using fun d k => findp (n := 8) (by simp) (Set.Ioc_subset_Icc_self (m d k))
    --> v : ℕ → ℕ;  h : ∀ d < 3, v d < 8;  p : ∀ d < 3, pt (bl 0 j d) (bh 0 j d) 8 (v d) ≤ X3 x d
    --> q : ∀ d < 3, X3 x d ≤ pt (bl 0 j d) (bh 0 j d) 8 (v d + 1)
    refine le_trans (add_le_add ?_ le_rfl) (w4 _ (h 0 (by simp)) _ (h 1 (by simp)) _ (h 2 (by simp)))
    --> ⊢ Wf x ≤ ∑ k ∈ range NV, CW k * (WU 0 (bi 0 j 0) (v 0) k * WU 1 (bi 0 j 1) (v 1) k * WU 2 (bi 0 j 2) (v 2) k)
    rw [Wf, fu_ap]; refine sum_le_sum fun k _ => ?_
    --> k : ℕ;  x✝ : k ∈ range NV
    --> ⊢ cw k * (ba 16 k) x ≤ CW k * (WU 0 (bi 0 j 0) (v 0) k * WU 1 (bi 0 j 1) (v 1) k * WU 2 (bi 0 j 2) (v 2) k)
    rw [← p3 fun d => WU d (bi 0 j d) (v d) k, ba16]; simp only [sp, WU, wu, CW, tm, sy, gd0, sg0, one_mul]; unfold bl bh at p q
    --> p : ∀ d < 3, pt (lo d (bi 0 j d)) (hi d (bi 0 j d)) 8 (v d) ≤ X3 x d
    --> q : ∀ d < 3, X3 x d ≤ pt (lo d (bi 0 j d)) (hi d (bi 0 j d)) 8 (v d + 1)  ⊢ (long)
    by_cases s : 0 ≤ cw k <;> simp only [s, if_true, if_false]
    --> s : 0 ≤ cw k
    --> ⊢ cw k * ∏ d ∈ range 3, (gs (ta k d) (X3 x d - tc k d) + gs (ta k d) (X3 x d + tc k d)) ≤ cw k * ∏ x ∈ range 3, (gu (ta k x) (pt (lo x (bi 0 j x)) (hi x (bi 0 j x)) 8 (v x) - tc k x) (pt (lo x (bi 0 j x)) (hi x (bi 0 j x)) 8 (v x + 1) - tc k x) + gu (ta k x) (pt (lo x (bi 0 j x)) (hi x (bi 0 j x)) 8 (v x) + tc k x) (pt (lo x (bi 0 j x)) (hi x (bi 0 j x)) 8 (v x + 1) + tc k x))
    · refine mul_le_mul_of_nonneg_left (prod_le_prod (fun _ _ => (add_pos (gs_pos ..) (gs_pos ..)).le) fun d m => ?_) s
      --> d : ℕ;  m : d ∈ range 3
      --> ⊢ gs (ta k d) (X3 x d - tc k d) + gs (ta k d) (X3 x d + tc k d) ≤ gu (ta k d) (pt (lo d (bi 0 j d)) (hi d (bi 0 j d)) 8 (v d) - tc k d) (pt (lo d (bi 0 j d)) (hi d (bi 0 j d)) 8 (v d + 1) - tc k d) + gu (ta k d) (pt (lo d (bi 0 j d)) (hi d (bi 0 j d)) 8 (v d) + tc k d) (pt (lo d (bi 0 j d)) (hi d (bi 0 j d)) 8 (v d + 1) + tc k d)
      apply add_le_add <;> apply gu_le (tap ..) <;> linarith only [p d (mem_range.1 m), q d (mem_range.1 m)]
    --> s : ¬0 ≤ cw k
    --> ⊢ cw k * ∏ d ∈ range 3, (gs (ta k d) (X3 x d - tc k d) + gs (ta k d) (X3 x d + tc k d)) ≤ cw k * ∏ x ∈ range 3, (gl (ta k x) (pt (lo x (bi 0 j x)) (hi x (bi 0 j x)) 8 (v x) - tc k x) (pt (lo x (bi 0 j x)) (hi x (bi 0 j x)) 8 (v x + 1) - tc k x) + gl (ta k x) (pt (lo x (bi 0 j x)) (hi x (bi 0 j x)) 8 (v x) + tc k x) (pt (lo x (bi 0 j x)) (hi x (bi 0 j x)) 8 (v x + 1) + tc k x))
    · refine mul_le_mul_of_nonpos_left (prod_le_prod (fun _ _ => (add_pos (gs_pos ..) (gs_pos ..)).le) fun d m => ?_) (not_le.1 s).le
      --> d : ℕ;  m : d ∈ range 3
      --> ⊢ gl (ta k d) (pt (lo d (bi 0 j d)) (hi d (bi 0 j d)) 8 (v d) - tc k d) (pt (lo d (bi 0 j d)) (hi d (bi 0 j d)) 8 (v d + 1) - tc k d) + gl (ta k d) (pt (lo d (bi 0 j d)) (hi d (bi 0 j d)) 8 (v d) + tc k d) (pt (lo d (bi 0 j d)) (hi d (bi 0 j d)) 8 (v d + 1) + tc k d) ≤ gs (ta k d) (X3 x d - tc k d) + gs (ta k d) (X3 x d + tc k d)
      apply add_le_add <;> apply gs_le (tap ..) <;> apply far_le <;> linarith only [p d (mem_range.1 m), q d (mem_range.1 m)]
  have P := mul_le_mul_of_nonneg_left (poin e f) w1
  --> P : (wm j + th j) * Vr (volume.restrict (Bx (bl 0 j) (bh 0 j))) ⇑f ≤ (wm j + th j) * ∫ (x : Space) in Bx (bl 0 j) (bh 0 j), ∑ k, (bh 0 j ↑k - bl 0 j ↑k) ^ 2 / 9.86 * ((Dk k) f) x ^ 2
  rw [← integral_const_mul] at P
  --> P : … ≤ ∫ (a : Space) in Bx (bl 0 j) (bh 0 j), (wm j + th j) * ∑ k, (bh 0 j ↑k - bl 0 j ↑k) ^ 2 / 9.86 * ((Dk k) f) a ^ 2
  replace P := P.trans (integral_mono (g := fun x => eps * ∑ k, Dk k f x ^ 2) (I (by fun_prop)) (I (by fun_prop)) fun x => by
    --> x : Space
    --> ⊢ (wm j + th j) * ∑ k, (bh 0 j ↑k - bl 0 j ↑k) ^ 2 / 9.86 * ((Dk k) f) x ^ 2 ≤ (fun x => eps * ∑ k, ((Dk k) f) x ^ 2) x
    simp only [mul_sum]; /-> ⊢ ∑ i, (wm j + th j) * ((bh 0 j ↑i - bl 0 j ↑i) ^ 2 / 9.86 * ((Dk i) f) x ^ 2) ≤ ∑ i, eps * ((Dk i) f) x ^ 2 -/ exact sum_le_sum fun k _ => by linear_combination Dk k f x ^ 2 / 9.86 * w2 k k.2)
  --> P : … ≤ ∫ (x : Space) in Bx (bl 0 j) (bh 0 j), eps * ∑ k, ((Dk k) f) x ^ 2
  have v : volume.real (Bx (bl 0 j) (bh 0 j)) = vol 0 j := Bx_vol e
  have M := measure_smul_setAverage f (Bx_fin (bl 0 j) (bh 0 j))
  --> M : volume.real (Bx (bl 0 j) (bh 0 j)) • ⨍ (x : Space) in Bx (bl 0 j) (bh 0 j), f x = ∫ (x : Space) in Bx (bl 0 j) (bh 0 j), f x
  unfold Vr at P; generalize (⨍ x in Bx (bl 0 j) (bh 0 j), f x) = m at *
  --> m : ℝ;  P : (wm j + th j) * ∫ (x : Space) in Bx (bl 0 j) (bh 0 j), (f x - m) ^ 2 ≤ …
  --> M : volume.real (Bx (bl 0 j) (bh 0 j)) • m = ∫ (x : Space) in Bx (bl 0 j) (bh 0 j), f x
  rw [integral_sub (I (by fun_prop)) (I (by fun_prop)), sub_le_iff_le_add]
  --> ⊢ ∫ (a : Space) in Bx (bl 0 j) (bh 0 j), (Wf a + w0) * f a ^ 2 ≤ … + ∫ (a : Space) in Bx (bl 0 j) (bh 0 j), eps * ∑ k, ((Dk k) f) a ^ 2
  refine (setIntegral_mono_on (g := fun x => (wm j + th j) * (f x - m) ^ 2 + m ^ 2 / th j * Wf x ^ 2 + m ^ 2 * (1 - 2 * wb j / th j) * Wf x + 2 * m * (wb j + w0) * f x + m ^ 2 * (wb j ^ 2 / th j - 2 * wb j - w0))
    (I (by fun_prop)) (I (by fun_prop)) (Bx_m _ _) fun x k => by linear_combination (f x - m) ^ 2 * c x k + amgm (m * (Wf x - wb j)) (f x - m) t0).trans ?_
  --> ⊢ ∫ (x : Space) in Bx (bl 0 j) (bh 0 j), (wm j + th j) * (f x - m) ^ 2 + m ^ 2 / th j * Wf x ^ 2 + m ^ 2 * (1 - 2 * wb j / th j) * Wf x + 2 * m * (wb j + w0) * f x + m ^ 2 * (wb j ^ 2 / th j - 2 * wb j - w0) ≤ …
  iterate 4 rw [integral_add (I (by fun_prop)) (I (by fun_prop))]
  --> ⊢ ((((∫ (a : Space) in Bx (bl 0 j) (bh 0 j), (wm j + th j) * (f a - m) ^ 2) + ∫ (a : Space) in Bx (bl 0 j) (bh 0 j), m ^ 2 / th j * Wf a ^ 2) + ∫ (a : Space) in Bx (bl 0 j) (bh 0 j), m ^ 2 * (1 - 2 * wb j / th j) * Wf a) + ∫ (a : Space) in Bx (bl 0 j) (bh 0 j), 2 * m * (wb j + w0) * f a) + ∫ (a : Space) in Bx (bl 0 j) (bh 0 j), … ≤ …
  rw [setIntegral_const]; simp only [integral_const_mul, a, b, ← M, v, smul_eq_mul] at P ⊢
  --> P : … ≤ eps * ∫ (a : Space) in Bx (bl 0 j) (bh 0 j), ∑ k, ((Dk k) f) a ^ 2
  --> ⊢ ((wm j + th j) * ∫ (a : Space) in Bx (bl 0 j) (bh 0 j), (f a - m) ^ 2) + m ^ 2 / th j * IW2 j + m ^ 2 * (1 - 2 * wb j / th j) * IW j + 2 * m * (wb j + w0) * (vol 0 j * m) + vol 0 j * (m ^ 2 * (wb j ^ 2 / th j - 2 * wb j - w0)) ≤ dd j * (vol 0 j * m) ^ 2 + eps * ∫ (a : Space) in Bx (bl 0 j) (bh 0 j), ∑ k, ((Dk k) f) a ^ 2
  linear_combination P + m ^ 2 * w3
lemma wall (F : Facts) (f : SF) : ip f (ml Wf f) + w0 * ip f f - eps * Tk f ≤ ∑ s ∈ range 8, ∑ j ∈ range NB, dd j / 8 * (∫ x, bs s (bl 0 j) (bh 0 j) x * f x) ^ 2 := by
  let S : SF := ml f (ml Wf f) + w0 • ml f f - eps • ∑ k, ml (Dk k f) (Dk k f)
  have Sx (x) : S x = (Wf x + w0) * f x ^ 2 - eps * ∑ k, Dk k f x ^ 2 := by simp [S, sq]; /-> ⊢ f x * (Wf x * f x) + w0 * (f x * f x) = (Wf x + w0) * (f x * f x) -/ ring
  refine le_trans (b := IN S) (by simp [S, IN_ml, Tk]) ?_
  --> ⊢ IN S ≤ ∑ s ∈ range 8, ∑ j ∈ range NB, dd j / 8 * (∫ (x : Space), bs s (bl 0 j) (bh 0 j) x * f x) ^ 2
  rw [IN_eq, sum_comm]
  --> ⊢ ∫ (x : Space), S x ≤ ∑ y ∈ range NB, ∑ x ∈ range 8, dd y / 8 * (∫ (x_1 : Space), bs x (bl 0 y) (bh 0 y) x_1 * f x_1) ^ 2
  refine ((parts F two_pos).le S.integrable fun x ⟨e, a, b⟩ => ?_).trans (sum_le_sum fun j m => ?_)
  --> x : Space;  x✝ : Out x;  e : ℕ;  a : e < 3;  b : 256 ≤ |X3 x e|  ⊢ S x ≤ 0
  · have t := (le_abs_self _).trans_lt ((tail b 16 NV cw).trans_lt (F.2.2.2.2.2.2.2.2.2.1 e a).2.2)
    --> t : (fu 16 NV cw) x < 1e-12
    obtain ⟨_, _, _, p, q, _⟩ := F.2.2.2.2.2.1
    --> left✝² : NU ≤ NV;  left✝¹ : NV ≤ NT;  left✝ : 0 < NS;  p : 0 ≤ eps;  q : w0 < -1e-6
    --> right✝ : ∀ i < 25, 0 < ac i ∧ 0 < rb i ∧ kw i < 100
    rw [Sx, sub_nonpos]; /-> ⊢ (Wf x + w0) * f x ^ 2 ≤ eps * ∑ k, ((Dk k) f) x ^ 2 -/ exact (mul_nonpos_of_nonpos_of_nonneg (by unfold Wf; linarith) (sq_nonneg _)).trans (by positivity)
  --> j : ℕ;  m : j ∈ range (nbox 0)
  --> ⊢ ∑ g ∈ range 8, ∫ (x : Space) in Bx (bl 0 j) (bh 0 j), S ((rf g) x) ≤ ∑ x ∈ range 8, dd j / 8 * (∫ (x_1 : Space), bs x (bl 0 j) (bh 0 j) x_1 * f x_1) ^ 2
  have H (m : ℕ → ℝ) : ∑ s ∈ range 8, dd j / 8 * (∑ g ∈ range 8, ch s g * m g) ^ 2 = ∑ g ∈ range 8, dd j * m g ^ 2 := by
    simp [sum_range_succ, ch, p3, bit]; ring
  simp only [bs_int _ _ _ f.integrable, H]; refine sum_le_sum fun g _ => ?_
  --> g : ℕ;  x✝ : g ∈ range 8  ⊢ … ≤ dd j * (∫ (x : Space) in Bx (bl 0 j) (bh 0 j), f ((rf g) x)) ^ 2
  let h : SF := SchwartzMap.compCLMOfContinuousLinearEquiv ℝ (rf g).toContinuousLinearEquiv f
  have he (x) : h x = f (rf g x) := rfl
  have d (k : Fin 3) (x) : Dk k h x = sg (bit g k) * Dk k f (rf g x) := by
    have : rf g (ek k) = sg (bit g k) • ek k := by ext i; /-> i : Fin 3  ⊢ ((rf g) (ek k)).ofLp i = (sg (bit g ↑k) • ek k).ofLp i -/ by_cases h : i = k <;> simp [ek, h]
    change fderiv ℝ (f ∘ (rf g).toContinuousLinearEquiv) x _ = _
    --> ⊢ (fderiv ℝ (⇑f ∘ ⇑↑(rf g)) x) (ek k) = sg (bit g ↑k) * ((Dk k) f) ((rf g) x)
    rw [ContinuousLinearEquiv.comp_right_fderiv]; /-> ⊢ (fderiv ℝ (⇑f) (↑(rf g) x) ∘SL ↑↑(rf g)) (ek k) = sg (bit g ↑k) * ((Dk k) f) ((rf g) x) -/ simp [this, Dk_apply]
  simpa only [Sx, Wf, fu_ev, d, he, mul_pow, sg2, one_mul] using wbox F (mem_range.1 m) h
lemma gmult (F : Facts) {p} (h : 0 ≤ p) : 0 < KL p p ∧ 1 ≤ KL p p * (∑ t ∈ range NG, gw t * gs (gt t) p + 1e-16) := by
  obtain ⟨a, b, c, d, e, f⟩ := F.2.2.2.2.2.2.2.2.2.2.2.1
  --> a : eps < 0.2;  b : 0 < kap;  c : ∀ t < NG, 0 < gt t;  d : 300000000 < gp nGG
  --> e : -5e-17 < ∑ t ∈ range NG, min 0 (gw t * gs (gt t) 300000000)
  --> f : ∀ i < nGG, 0 < KL (gp i) (gp (i + 1)) ∧ 1 ≤ KL (gp i) (gp (i + 1)) * (∑ t ∈ range NG, min (gw t * gs (gt t) (gp i)) (gw t * gs (gt t) (gp (i + 1))) + 1e-16)
  have G (t) (m : t ∈ range NG) {x y : ℝ} (a : 0 ≤ x) (b : x ≤ y) := gs_le (c t (mem_range.1 m)) (abs_le_abs_of_nonneg a b)
  --> G : ∀ t ∈ range NG, ∀ {x y : ℝ}, 0 ≤ x → x ≤ y → gs (gt t) y ≤ gs (gt t) x
  have M {w x y z : ℝ} (a : x ≤ y) (b : y ≤ z) : min (w * x) (w * z) ≤ w * y := (le_total 0 w).elim
    (fun h => min_le_of_left_le (by gcongr)) fun h => min_le_of_right_le (mul_le_mul_of_nonpos_left b h)
  have k : 0.25 ≤ kc - eps := by unfold kc; /-> ⊢ 0.25 ≤ 0.499998 - eps -/ linarith
  suffices ∃ x y, 0 < x ∧ 1 ≤ x * (y + 1e-16) ∧ x ≤ KL p p ∧ y ≤ ∑ t ∈ range NG, gw t * gs (gt t) p by
    --> this : ∃ x y, 0 < x ∧ 1 ≤ x * (y + 1e-16) ∧ x ≤ KL p p ∧ y ≤ ∑ t ∈ range NG, gw t * gs (gt t) p
    obtain ⟨x, y, a, b, c, d⟩ := this
    --> x y : ℝ;  a : 0 < x;  b : 1 ≤ x * (y + 1e-16);  c : x ≤ KL p p
    --> d : y ≤ ∑ t ∈ range NG, gw t * gs (gt t) p
    exact ⟨a.trans_le c, b.trans (mul_le_mul c (by linarith) (by nlinarith only [a, b]) (by linarith))⟩
  rcases le_total 300000000 p with l | l
  --> l : 300000000 ≤ p
  · refine ⟨2e16, _, by norm_num, by norm_num, ?_, e.le.trans (sum_le_sum fun t m => ?_)⟩
    --> ⊢ 2e16 ≤ KL p p
    · unfold KL; /-> ⊢ 2e16 ≤ (kc - eps) * p * p - 0.4159 * p + kap -/ nlinarith only [l, b, mul_le_mul_of_nonneg_left k (sq_nonneg p)]
    --> t : ℕ;  m : t ∈ range NG  ⊢ min 0 (gw t * gs (gt t) 300000000) ≤ gw t * gs (gt t) p
    · simpa only [mul_zero] using M (w := gw t) (gs_pos _ _).le (G t m (by norm_num) l)
  --> l : p ≤ 300000000
  obtain ⟨i, hi, u, v⟩ := find gp (x := p) (n := nGG) (Nat.pos_of_ne_zero fun z => by norm_num [z, gp] at d) (by simpa [gp]) (by linarith)
  --> i : ℕ;  hi : i < nGG;  u : gp i ≤ p;  v : p ≤ gp (i + 1)
  have z : 0 ≤ gp i := mul_nonneg (by norm_num) (sub_nonneg.2 (one_le_pow₀ (by norm_num)))
  refine ⟨_, _, (f i hi).1, (f i hi).2, ?_, sum_le_sum fun t m => (min_comm _ _).trans_le (M (G t m h v) (G t m z u))⟩
  --> ⊢ KL (gp i) (gp (i + 1)) ≤ KL p p
  have : 0 ≤ kc - eps := by linarith
  unfold KL; /-> ⊢ (kc - eps) * gp i * gp i - 0.4159 * gp (i + 1) + kap ≤ (kc - eps) * p * p - 0.4159 * p + kap -/ gcongr
def L12 : Submodule ℝ (Space → ℝ) where
  carrier := {f : Space → ℝ | Integrable f volume ∧ MemLp f 2 volume}
  add_mem' a b := ⟨a.1.add b.1, a.2.add b.2⟩
  zero_mem' := ⟨integrable_zero _ _ _, MemLp.zero⟩
  smul_mem' c _ a := ⟨a.1.smul c, a.2.const_smul c⟩
def Kb (b : ℝ) : L12 →ₗ[ℝ] L12 →ₗ[ℝ] ℝ := LinearMap.mk₂ ℝ (fun f g => KK |b| f.1 g.1)
  (fun f g h => by simp [KK, add_mul, integral_add (KKi (abs_nonneg b) f.2.1 h.2.1) (KKi (abs_nonneg b) g.2.1 h.2.1)])
  (fun f g h => by simp [KK, mul_assoc, integral_const_mul])
  (fun f g h => by simp [KK, add_mul, mul_add, integral_add (KKi (abs_nonneg b) f.2.1 g.2.1) (KKi (abs_nonneg b) f.2.1 h.2.1)])
  (fun f g h => by simp [KK, mul_left_comm _ f, mul_assoc, integral_const_mul])
def Gb : L12 →ₗ[ℝ] L12 →ₗ[ℝ] ℝ := ∑ t ∈ range NG, GW t • Kb (be t)
lemma bep (F : Facts) {t} (m : t ∈ range NG) : 0 < be t := by
  have := F.2.2.2.2.2.2.2.2.2.2.2.1.2.2.1 t (mem_range.1 m); unfold be; /-> this : 0 < gt t  ⊢ 0 < 1 / (4 * gt t) -/ positivity
lemma Gb_eq (F : Facts) (f g) : Gb f g = ∑ t ∈ range NG, GW t * KK (be t) f.1 g.1 := by
  simp only [Gb, LinearMap.sum_apply]; /-> ⊢ ∑ d ∈ range NG, ((GW d • Kb (be d)) f) g = ∑ t ∈ range NG, GW t * KK (be t) ↑f ↑g -/ exact sum_congr rfl fun t m => by simp [Kb, abs_of_pos (bep F m)]
def N2 (f : L12) := ∫ x, f.1 x ^ 2
def pa (f : SF) : L12 →ₗ[ℝ] ℝ where
  toFun s := ∫ x, s.1 x * f x
  map_add' a b := by simp [add_mul]; /-> ⊢ ∫ (x : Space), ↑a x * f x + ↑b x * f x = (∫ (x : Space), ↑a x * f x) + ∫ (x : Space), ↑b x * f x -/ exact integral_add (a.2.2.integrable_mul (f.memLp 2)) (b.2.2.integrable_mul (f.memLp 2))
  map_smul' c a := by simp [mul_assoc, integral_const_mul]
def Kf (f : SF) := (kc - eps) * Tk f - 0.4159 * (2 * π) * Pk f + kap * ip f f
lemma gdual (F : Facts) (f s) : 2 * pa f s ≤ Kf f + Gb s s + 1e-16 * N2 s := by
  have P : Integrable (pw s.1) ∧ ∫ x, pw s.1 x = N2 s := by
    have := planch (f := fun x => (s.1 x : ℂ)) s.2.1.ofReal (by simpa using s.2.2.integrable_sq)
    --> this : Integrable (fun x => ‖𝓕 (fun x => ↑(↑s x)) x‖ ^ 2) volume ∧ ∫ (x : Space), ‖𝓕 (fun x => ↑(↑s x)) x‖ ^ 2 = ∫ (x : Space), ‖↑(↑s x)‖ ^ 2
    exact ⟨this.1, this.2.trans (by simp [N2])⟩
  have i (t) (m : t ∈ range NG) : Integrable fun ξ => gw t * (exp (-(π ^ 2 / be t * ‖ξ‖ ^ 2)) * pw s.1 ξ) :=
    (P.1.bdd_mul (c := 1) (Continuous.aestronglyMeasurable (by fun_prop)) (.of_forall fun _ => by have := bep F m; simp; positivity)).const_mul _
  have a := (mom f 2).const_mul ((kc - eps) * 4 * π ^ 2); have b := (mom1 f).const_mul (0.4159 * (2 * π)); have c := (mom0 f).const_mul kap
  --> a : Integrable (fun x => (kc - eps) * 4 * π ^ 2 * (‖x‖ ^ 2 * pw (⇑f) x)) volume
  --> b : Integrable (fun x => 0.4159 * (2 * π) * (‖x‖ * pw (⇑f) x)) volume
  --> c : Integrable (fun x => kap * pw (⇑f) x) volume
  have d := integrable_finset_sum _ i; have e := P.1.const_mul 1e-16
  --> d : Integrable (fun a => ∑ i ∈ range NG, gw i * (rexp (-(π ^ 2 / be i * ‖a‖ ^ 2)) * pw (↑s) a)) volume
  --> e : Integrable (fun x => 1e-16 * pw (↑s) x) volume
  have := dual s.2.1 f ((((a.sub b).add c).add (d.add e)).div_const 2) (.of_forall fun ξ => by
    --> ξ : Space
    --> ⊢ ‖FT (↑s) ξ‖ * ‖FT (⇑f) ξ‖ ≤ ((((fun x => (kc - eps) * 4 * π ^ 2 * (‖x‖ ^ 2 * pw (⇑f) x)) - fun x => 0.4159 * (2 * π) * (‖x‖ * pw (⇑f) x)) + fun x => kap * pw (⇑f) x) + ((fun a => ∑ i ∈ range NG, gw i * (rexp (-(π ^ 2 / be i * ‖a‖ ^ 2)) * pw (↑s) a)) + fun x => 1e-16 * pw (↑s) x)) ξ / 2
    obtain ⟨p, q⟩ := gmult F (p := 2 * π * ‖ξ‖) (by positivity)
    --> p : 0 < KL (2 * π * ‖ξ‖) (2 * π * ‖ξ‖)
    --> q : 1 ≤ KL (2 * π * ‖ξ‖) (2 * π * ‖ξ‖) * (∑ t ∈ range NG, gw t * gs (gt t) (2 * π * ‖ξ‖) + 1e-16)
    rw [← div_le_iff₀' p] at q
    --> q : 1 / KL (2 * π * ‖ξ‖) (2 * π * ‖ξ‖) ≤ ∑ t ∈ range NG, gw t * gs (gt t) (2 * π * ‖ξ‖) + 1e-16
    have tt (t) : exp (-(π ^ 2 / be t * ‖ξ‖ ^ 2)) = gs (gt t) (2 * π * ‖ξ‖) := by simp only [gs, be, div_div_eq_mul_div]; congr 1; /-> ⊢ -(π ^ 2 * (4 * gt t) / 1 * ‖ξ‖ ^ 2) = -(gt t * (2 * π * ‖ξ‖) * (2 * π * ‖ξ‖)) -/ ring
    simp only [Pi.add_apply, Pi.sub_apply, tt, ← mul_assoc (gw _), ← sum_mul, pw]
    --> ⊢ ‖FT (↑s) ξ‖ * ‖FT (⇑f) ξ‖ ≤ ((kc - eps) * 4 * π ^ 2 * (‖ξ‖ ^ 2 * ‖FT (⇑f) ξ‖ ^ 2) - 0.4159 * (2 * π) * (‖ξ‖ * ‖FT (⇑f) ξ‖ ^ 2) + kap * ‖FT (⇑f) ξ‖ ^ 2 + ((∑ x ∈ range NG, gw x * gs (gt x) (2 * π * ‖ξ‖)) * ‖FT (↑s) ξ‖ ^ 2 + 1e-16 * ‖FT (↑s) ξ‖ ^ 2)) / 2
    have k : KL (2 * π * ‖ξ‖) (2 * π * ‖ξ‖) = _ := KL.eq_1 _ _
    --> k : KL (2 * π * ‖ξ‖) (2 * π * ‖ξ‖) = (kc - eps) * (2 * π * ‖ξ‖) * (2 * π * ‖ξ‖) - 0.4159 * (2 * π * ‖ξ‖) + kap
    linear_combination (amgm ‖FT s.1 ξ‖ ‖FT f ξ‖ p + ‖FT s.1 ξ‖ ^ 2 * q + ‖FT f ξ‖ ^ 2 * k) / 2)
  --> this : ∫ (x : Space), ↑s x * f x ≤ ∫ (ξ : Space), ((((fun x => (kc - eps) * 4 * π ^ 2 * (‖x‖ ^ 2 * pw (⇑f) x)) - fun x => 0.4159 * (2 * π) * (‖x‖ * pw (⇑f) x)) + fun x => kap * pw (⇑f) x) + ((fun a => ∑ i ∈ range NG, gw i * (rexp (-(π ^ 2 / be i * ‖a‖ ^ 2)) * pw (↑s) a)) + fun x => 1e-16 * pw (↑s) x)) ξ / 2
  rw [integral_div, integral_add' ((a.sub b).add c) (d.add e), integral_add' (a.sub b) c, integral_sub' a b, integral_add' d e, integral_finset_sum _ i] at this
  --> this : ∫ (x : Space), ↑s x * f x ≤ ((((∫ (a : Space), (kc - eps) * 4 * π ^ 2 * (‖a‖ ^ 2 * pw (⇑f) a)) - ∫ (a : Space), 0.4159 * (2 * π) * (‖a‖ * pw (⇑f) a)) + ∫ (a : Space), kap * pw (⇑f) a) + ((∑ i ∈ range NG, ∫ (a : Space), …) + ∫ (a : Space), 1e-16 * pw (↑s) a)) / 2
  simp only [integral_const_mul, pl0, P.2] at this
  --> this : ∫ (x : Space), ↑s x * f x ≤ ((((kc - eps) * 4 * π ^ 2 * ∫ (a : Space), ‖a‖ ^ 2 * pw (⇑f) a) - 0.4159 * (2 * π) * ∫ (a : Space), ‖a‖ * pw (⇑f) a) + kap * (ip f) f + ((∑ x ∈ range NG, gw x * ∫ (a : Space), rexp (-(π ^ 2 / be x * ‖a‖ ^ 2)) * pw (↑s) a) + 1e-16 * N2 s)) / 2
  rw [Gb_eq F, sum_congr rfl fun t m => by rw [KK_F (bep F m) s.2.1, GW, ← mul_assoc, div_mul_cancel₀ _ (by have := bep F m; positivity)], Kf, pl2, Pk]
  --> ⊢ 2 * (pa f) s ≤ (((kc - eps) * (4 * π ^ 2 * ∫ (ξ : Space), ‖ξ‖ ^ 2 * pw (⇑f) ξ) - 0.4159 * (2 * π) * ∫ (ξ : Space), ‖ξ‖ * pw (⇑f) ξ) + kap * (ip f) f + ∑ t ∈ range NG, gw t * ∫ (ξ : Space), rexp (-(π ^ 2 / be t * ‖ξ‖ ^ 2)) * pw (↑s) ξ) + 1e-16 * N2 s
  change pa f s ≤ _ at this; /-> this : (pa f) s ≤ ((((kc - eps) * 4 * π ^ 2 * ∫ (a : Space), ‖a‖ ^ 2 * pw (⇑f) a) - 0.4159 * (2 * π) * ∫ (a : Space), ‖a‖ * pw (⇑f) a) + kap * (ip f) f + ((∑ x ∈ range NG, gw x * ∫ (a : Space), rexp (-(π ^ 2 / be x * ‖a‖ ^ 2)) * pw (↑s) a) + 1e-16 * N2 s)) / 2 -/ linarith
lemma N2_sum {n m : ℕ} (h : n ≤ m) (c : ℕ → ℝ) (f : ℕ → L12) : N2 (∑ i ∈ range n, c i • f i) ≤ m * ∑ i ∈ range n, c i ^ 2 * N2 (f i) := by
  have i (i) (_ : i ∈ range n) := (f i).2.2.integrable_sq.const_mul (c i ^ 2)
  --> i : ∀ i ∈ range n, Integrable (fun x => c i ^ 2 * ↑(f i) x ^ 2) volume
  simp only [N2, ← integral_const_mul]; rw [← integral_finset_sum _ i, ← integral_const_mul]
  --> ⊢ ∫ (x : Space), ↑(∑ i ∈ range n, c i • f i) x ^ 2 ≤ ∫ (a : Space), ↑m * ∑ i ∈ range n, c i ^ 2 * ↑(f i) a ^ 2
  refine integral_mono_of_nonneg (.of_forall fun _ => sq_nonneg _) ((integrable_finset_sum _ i).const_mul _) (.of_forall fun x => ?_)
  --> x : Space
  --> ⊢ (fun x => ↑(∑ i ∈ range n, c i • f i) x ^ 2) x ≤ (fun a => ↑m * ∑ i ∈ range n, c i ^ 2 * ↑(f i) a ^ 2) x
  simp; refine sq_sum_le_card_mul_sum_sq.trans ?_; simp only [card_range, mul_pow]; /-> ⊢ ↑n * ∑ x_1 ∈ range n, c x_1 ^ 2 * ↑(f x_1) x ^ 2 ≤ ↑m * ∑ i ∈ range n, c i ^ 2 * ↑(f i) x ^ 2 -/ gcongr
def b1 (p : ℕ) (l h t : ℝ) := ind l h t + sg p * ind l h (-t)
lemma b1I (p l h) {f : ℝ → ℝ} (c : Continuous f) : Integrable (fun t => b1 p l h t * f t) ∧ (l ≤ h → ∫ t, b1 p l h t * f t = ∫ t in l..h, f t + sg p * f (-t)) := by
  have c' : Continuous fun t => sg p * f (-t) := by fun_prop
  have := (HI.add ⟨ind_i l h c, rfl⟩ ⟨(ind_i l h c').comp_neg, integral_neg_eq_self (fun t => ind l h t * (sg p * f (-t))) _⟩).cg (g := fun t => b1 p l h t * f t) (fun _ => by simp [b1]; ring) rfl
  --> this : HI (fun t => b1 p l h t * f t) ((∫ (x : ℝ), ind l h x * f x) + ∫ (x : ℝ), ind l h x * (sg p * f (-x)) ∂volume)
  exact ⟨this.1, fun e => by rw [this.2, ind_int e, ind_int e, intervalIntegral.integral_add (c.intervalIntegrable _ _) (c'.intervalIntegrable _ _)]⟩
lemma b1i (p l h) : Integrable (b1 p l h) := by simpa using (b1I p l h (f := fun _ => 1) continuous_const).1
def BS (s j : ℕ) : L12 := Subtype.mk (sp fun d => b1 (bit s d) (bl 0 j d) (bh 0 j d)) <| by
  --> ⊢ (sp fun d => b1 (bit s d) (bl 0 j d) (bh 0 j d)) ∈ L12
  refine ⟨sp_i fun _ => b1i .., ?_⟩
  --> ⊢ MemLp (sp fun d => b1 (bit s d) (bl 0 j d) (bh 0 j d)) 2 volume
  rw [memLp_two_iff_integrable_sq (sp_i fun _ => b1i ..).1]; simp only [sq, sp_mul]
  --> ⊢ Integrable (fun x => sp (fun d t => b1 (bit s d) (bl 0 j d) (bh 0 j d) t * b1 (bit s d) (bl 0 j d) (bh 0 j d) t) x) volume
  refine sp_i fun d => (b1i ..).mul_bdd (c := 2) (b1i ..).1 (.of_forall fun t => ?_)
  --> d : ℕ;  t : ℝ  ⊢ ‖b1 (bit s d) (bl 0 j d) (bh 0 j d) t‖ ≤ 2
  unfold b1 ind; /-> ⊢ ‖(if bl 0 j d < t ∧ t ≤ bh 0 j d then 1 else 0) + sg (bit s d) * if bl 0 j d < -t ∧ -t ≤ bh 0 j d then 1 else 0‖ ≤ 2 -/ rcases sgc (bit s d) with h | h <;> rw [h] <;> split_ifs <;> norm_num
def sl : SF →ₗ[ℝ] L12 := ⟨⟨fun f => ⟨f, f.integrable, f.memLp 2⟩, fun _ _ => rfl⟩, fun _ _ => rfl⟩
lemma BS_v (s j) : (BS s j).1 = sp fun d => b1 (bit s d) (bl 0 j d) (bh 0 j d) := rfl
lemma sl_v (f) : (sl f).1 = f := rfl
lemma BS_N (F : Facts) {j} (hj : j < NB) (s) : N2 (BS s j) = 8 * vol 0 j := by
  simp only [N2, BS, sq, sp_mul, sp_int]
  --> ⊢ ∏ d ∈ range 3, ∫ (t : ℝ), b1 (bit s d) (bl 0 j d) (bh 0 j d) t * b1 (bit s d) (bl 0 j d) (bh 0 j d) t = 8 * vol 0 j
  rw [prod_congr (g := fun d => (bh 0 j d - bl 0 j d) * 2) rfl fun d m => ?_]
  --> ⊢ ∏ d ∈ range 3, (bh 0 j d - bl 0 j d) * 2 = 8 * vol 0 j
  · simp only [vol, p3]; /-> ⊢ (bh 0 j 0 - bl 0 j 0) * 2 * ((bh 0 j 1 - bl 0 j 1) * 2) * ((bh 0 j 2 - bl 0 j 2) * 2) = 8 * ((bh 0 j 0 - bl 0 j 0) * (bh 0 j 1 - bl 0 j 1) * (bh 0 j 2 - bl 0 j 2)) -/ ring
  --> d : ℕ;  m : d ∈ range 3  ⊢ … = (bh 0 j d - bl 0 j d) * 2
  obtain ⟨a, b, _⟩ := (parts F two_pos).b j hj d (mem_range.1 m)
  --> a : 0 ≤ bl 0 j d;  b : bl 0 j d < bh 0 j d;  right✝ : bh 0 j d ≤ 256
  refine Eq.trans ?_ (((b1I 0 _ _ (f := fun _ => 1) continuous_const).2 b.le).trans (by norm_num))
  --> ⊢ … = ∫ (t : ℝ), b1 0 (bl 0 j d) (bh 0 j d) t * 1
  congr 1; ext t; unfold b1 ind; split_ifs with p q
  --> t : ℝ;  p : bl 0 j d < t ∧ t ≤ bh 0 j d;  q : bl 0 j d < -t ∧ -t ≤ bh 0 j d
  --> ⊢ (1 + sg (bit s d) * 1) * (1 + sg (bit s d) * 1) = (1 + sg 0 * 1) * 1
  · linarith [p.1, q.1]
  --> t : ℝ;  p : bl 0 j d < t ∧ t ≤ bh 0 j d;  q : ¬(bl 0 j d < -t ∧ -t ≤ bh 0 j d)
  --> ⊢ (1 + sg (bit s d) * 0) * (1 + sg (bit s d) * 0) = (1 + sg 0 * 0) * 1
  all_goals simp [← sq]
lemma Gsp (F : Facts) {f g : L12} {a b} (p : f.1 = sp a) (q : g.1 = sp b) {v : ℕ → ℕ → ℝ}
    (h : ∀ t, 0 < be t → ∀ d < 3, ∫ x, a d x * ∫ y, b d y * gs (be t) (x - y) = v t d) : Gb f g = ∑ t ∈ range NG, GW t * ∏ d ∈ range 3, v t d := by
  rw [Gb_eq F]; refine sum_congr rfl fun t m => ?_
  --> t : ℕ;  m : t ∈ range NG  ⊢ GW t * KK (be t) ↑f ↑g = GW t * ∏ d ∈ range 3, v t d
  rw [p, q, KK_sp (bep F m).le (p ▸ f.2.1) (q ▸ g.2.1)]; congr 1; /-> ⊢ ∏ d ∈ range 3, ∫ (x : ℝ), a d x * ∫ (y : ℝ), b d y * gs (be t) (x - y) = ∏ d ∈ range 3, v t d -/ exact prod_congr rfl fun d k => h t (bep F m) d (mem_range.1 k)
lemma b1P {p l h} (e : l ≤ h) {f g : ℝ → ℝ} (d : ∀ x, HasDerivAt f (g x) x) (c : Continuous g) (s : ∀ x, g (-x) = sg p * g x) : ∫ t, b1 p l h t * g t = 2 * (f h - f l) := by
  rw [(b1I p l h c).2 e]; /-> ⊢ ∫ (t : ℝ) in l..h, g t + sg p * g (-t) = 2 * (f h - f l) -/ simp only [s, ← mul_assoc, ← sq, sg2, one_mul, ← two_mul, intervalIntegral.integral_const_mul, ftc d c]
lemma G_bb (F : Facts) {i j} (hi : i < NB) (hj : j < NB) (s) : Gb (BS s i) (BS s j) = GS s i j := by
  refine (Gsp F (BS_v s i) (BS_v s j) (v := fun t d => KB d (bit s d) (bi 0 i d) (bi 0 j d) t) fun t b d k => ?_).trans (by simp only [p3, GS, KX, mul_assoc])
  --> t : ℕ;  b : 0 < be t;  d : ℕ;  k : d < 3
  --> ⊢ ∫ (x : ℝ), b1 (bit s d) (bl 0 i d) (bh 0 i d) x * ∫ (y : ℝ), b1 (bit s d) (bl 0 j d) (bh 0 j d) y * gs (be t) (x - y) = KB d (bit s d) (bi 0 i d) (bi 0 j d) t
  have E (x) : HasDerivAt (e2 (be t)) (ei (be t) x) x := (((hasDerivAt_id' x).fun_mul (eiD b x)).fun_add ((gsD _ x).div_const _)).congr_deriv (by field_simp; /-> x : ℝ  ⊢ ei (be t) x + x * gs (be t) x + -(x * gs (be t) x) = ei (be t) x -/ ring)
  have C : Continuous (ei (be t)) := continuous_iff_continuousAt.2 fun x => (eiD b x).continuousAt
  have O (x) : ei (be t) (-x) = -ei (be t) x := by
    have := intervalIntegral.integral_comp_neg (a := 0) (b := x) (gs (be t))
    --> this : ∫ (x : ℝ) in 0..x, gs (be t) (-x) = ∫ (x : ℝ) in -x..-0, gs (be t) x
    simp only [gs_neg, ftc (eiD b) (gsC _), neg_zero, show ei (be t) 0 = 0 by simp [ei, erf]] at this; /-> this : ei (be t) x - 0 = 0 - ei (be t) (-x) -/ linarith
  generalize bit s d = p
  --> p : ℕ
  --> ⊢ ∫ (x : ℝ), b1 p (bl 0 i d) (bh 0 i d) x * ∫ (y : ℝ), b1 p (bl 0 j d) (bh 0 j d) y * gs (be t) (x - y) = KB d p (bi 0 i d) (bi 0 j d) t
  have A (x) : ∫ y, b1 p (bl 0 j d) (bh 0 j d) y * gs (be t) (x - y) = _ := ((b1I _ _ _ (by fun_prop)).2 (bxe F hj d k).le).trans
    (ftc (f := fun y => sg p * ei (be t) (x + y) - ei (be t) (x - y)) (fun y => ((((eiD b _).comp_const_add _ _).const_mul _).fun_sub ((eiD b _).comp_const_sub _ _)).congr_deriv (by simp; ring)) (by fun_prop) _ _)
  --> A : ∀ (x : ℝ), ∫ (y : ℝ), b1 p (bl 0 j d) (bh 0 j d) y * gs (be t) (x - y) = sg p * ei (be t) (x + bh 0 j d) - ei (be t) (x - bh 0 j d) - (sg p * ei (be t) (x + bl 0 j d) - ei (be t) (x - bl 0 j d))
  have D (x y : ℝ) := (((E _).comp_add_const x y).const_mul (sg p)).fun_sub ((E _).comp_sub_const x y)
  --> D : ∀ (x y : ℝ), HasDerivAt (fun i => sg p * e2 (be t) (i + y) - e2 (be t) (i - y)) (sg p * ei (be t) (x + y) - ei (be t) (x - y)) x
  simp only [A]
  --> ⊢ ∫ (x : ℝ), b1 p (bl 0 i d) (bh 0 i d) x * (sg p * ei (be t) (x + bh 0 j d) - ei (be t) (x - bh 0 j d) - (sg p * ei (be t) (x + bl 0 j d) - ei (be t) (x - bl 0 j d))) = KB d p (bi 0 i d) (bi 0 j d) t
  rw [b1P (bxe F hi d k).le (fun x => (D x _).fun_sub (D x _)) (by fun_prop) fun x => by simp only [nsub, O]; /-> x : ℝ  ⊢ sg p * -ei (be t) (x - bh 0 j d) - -ei (be t) (x + bh 0 j d) - (sg p * -ei (be t) (x - bl 0 j d) - -ei (be t) (x + bl 0 j d)) = sg p * … -/ rcases sgc p with h | h <;> rw [h] <;> ring]
  --> ⊢ 2 * (sg p * e2 (be t) (bh 0 i d + bh 0 j d) - e2 (be t) (bh 0 i d - bh 0 j d) - (sg p * e2 (be t) (bh 0 i d + bl 0 j d) - e2 (be t) (bh 0 i d - bl 0 j d)) - (sg p * e2 (be t) (bl 0 i d + bh 0 j d) - e2 (be t) (bl 0 i d - bh 0 j d) - (sg p * e2 (be t) (bl 0 i d + bl 0 j d) - e2 (be t) (bl 0 i d - bl 0 j d)))) = KB d p (bi 0 i d) (bi 0 j d) t
  simp only [KB, P2, bl, bh, lo, Numerics.hi]; ring
lemma cvf {b} (h : 0 < b) (d p m x) : ∫ y, f1 0 d p m y * gs b (x - y) = ∑ j ∈ range (fN d p m), fW d p m j * √(π / (b + fA d p m j)) * sy 0 p (b * fA d p m j / (b + fA d p m j)) (fC d p m j) x := by
  simp only [f1, sum_mul]
  --> ⊢ ∫ (y : ℝ), ∑ i ∈ range (fN d p m), fW d p m i * sy 0 p (fA d p m i) (fC d p m i) y * gs b (x - y) = …
  refine (HI.sum _ fun j => (((cvI (fAp d p m j) h (fC d p m j) x).add ((cvI (fAp d p m j) h (-fC d p m j) x).mul (sg p))).mul (fW d p m j)).cg (fun y => ?_) ?_).2 <;> simp only [sy, gd0, sub_neg_eq_add] <;> ring
lemma qp {b} (h : 0 < b) (d p m j) : 0 < b * fA d p m j / (b + fA d p m j) := by have := fAp d p m j; /-> this : 0 < fA d p m j -/ positivity
lemma G_bf (F : Facts) {j s a} (hj : j < NB) (h : a < nb s) : Gb (BS s j) (sl (ba s a)) = GA s j a := by
  rw [GA, if_pos h]; refine Gsp F (BS_v s j) (ba_eq s a) fun t b d k => ?_
  --> t : ℕ;  b : 0 < be t;  d : ℕ;  k : d < 3
  --> ⊢ ∫ (x : ℝ), b1 (bit s d) (bl 0 j d) (bh 0 j d) x * ∫ (y : ℝ), f1 0 d (bit s d) (ix s a d) y * gs (be t) (x - y) = FK d (bit s d) (k1 d (bi 0 j d)) (ix s a d) t - FK d (bit s d) (k0 d (bi 0 j d)) (ix s a d) t
  simp only [cvf b]
  --> ⊢ ∫ (x : ℝ), … * ∑ j ∈ range (fN d (bit s d) (ix s a d)), fW d (bit s d) (ix s a d) j * √(π / (be t + fA d (bit s d) (ix s a d) j)) * sy 0 (bit s d) (be t * fA d (bit s d) (ix s a d) j / (be t + fA d (bit s d) (ix s a d) j)) (fC d (bit s d) (ix s a d) j) x = …
  rw [b1P (bxe F hj d k).le (fun x => .fun_sum fun i _ => (siD (qp b ..) _ _ x).const_mul _) (by fun_prop) fun x => by simp only [sy_neg, mul_sum]; congr 1; ext; /-> x : ℝ  ⊢ (long) -/ ring]
  simp only [FK, bl, bh, lo, hi, mul_sub, mul_sum, mul_left_comm (2:ℝ)]
lemma G_ff (F : Facts) {s a b} (h : a < nb s ∧ b < nb s) : Gb (sl (ba s a)) (sl (ba s b)) = GB s a b := by
  rw [GB, if_pos h]; refine Gsp F (ba_eq s a) (ba_eq s b) fun t b d k => ?_
  --> h : a < nb s ∧ b✝ < nb s;  t : ℕ;  b : 0 < be t;  d : ℕ;  k : d < 3
  --> ⊢ ∫ (x : ℝ), f1 0 d (bit s d) (ix s a d) x * ∫ (y : ℝ), f1 0 d (bit s d) (ix s b✝ d) y * gs (be t) (x - y) = FF d (bit s d) (ix s a d) (ix s b✝ d) t
  simp only [cvf b]; simp only [f1, sum_mul_sum]
  --> ⊢ ∫ (x : ℝ), ∑ i ∈ range (fN d (bit s d) (ix s a d)), ∑ j ∈ range (fN d (bit s d) (ix s b✝ d)), fW d (bit s d) (ix s a d) i * sy 0 (bit s d) (fA d (bit s d) (ix s a d) i) (fC d (bit s d) (ix s a d) i) x * (fW d (bit s d) (ix s b✝ d) j * √(π / (be t + fA d (bit s d) (ix s b✝ d) j)) * sy 0 (bit s d) (be t * fA d (bit s d) (ix s b✝ d) j / (be t + fA d (bit s d) (ix s b✝ d) j)) (fC d (bit s d) (ix s b✝ d) j) x) = …
  refine (HI.sum _ fun i => HI.sum _ fun j => ?_).2
  --> i j : ℕ
  --> ⊢ HI (fun x => …) (fW d (bit s d) (ix s a d) i * (fW d (bit s d) (ix s b✝ d) j * √(π / (be t + fA d (bit s d) (ix s b✝ d) j))) * ov 0 (bit s d) (fA d (bit s d) (ix s a d) i) (fC d (bit s d) (ix s a d) i) (be t * fA d (bit s d) (ix s b✝ d) j / (be t + fA d (bit s d) (ix s b✝ d) j)) (fC d (bit s d) (ix s b✝ d) j))
  exact ((syI (fAp ..) (qp b ..) zero_le_one zero_le_one _ _ _).mul _).cg (fun x => mul_mul_mul_comm ..) rfl
lemma deflate {n m} {M z : ℕ → ℕ → ℝ} {w : ℕ → ℝ} (sy : ∀ i j, M i j = M j i) (wp : ∀ i ∈ range n, 0 < w i)
    (G : ∀ i ∈ range n, ∑ j ∈ range n, |M i j| * w j ≤ (2 * M i i - 0.02) * w i)
    (R : ∑ i ∈ range n, ∑ k ∈ range m, (∑ j ∈ range n, M i j * z j k - z i k) ^ 2 ≤ 25e-10)
    (Z : psd m fun k l => (if k = l then 0.9999 else 0) - ∑ i ∈ range n, z i k * z i l) (y : ℕ → ℝ) :
    ∑ k ∈ range m, (∑ i ∈ range n, y i * z i k) ^ 2 ≤ ∑ i ∈ range n, ∑ j ∈ range n, y i * M i j * y j := by
  have A (y : ℕ → ℝ) : 0.02 * ∑ i ∈ range n, y i ^ 2 ≤ ∑ i ∈ range n, ∑ j ∈ range n, y i * M i j * y j := by
    let f i j := y i ^ 2 / w i * (|M i j| * w j)
    have a := sum_le_sum fun i p => sum_le_sum fun j q => show (if i = j then 4 * (M i i * y i ^ 2) else 0) ≤ 2 * (y i * M i j * y j) + f i j + f j i by
      have a := wp i p; have b := wp j q
      --> p : i ∈ range n;  q : j ∈ range n;  a : 0 < w i;  b : 0 < w j
      simp only [f, sy j i]; split_ifs with h
      --> h : i = j
      --> ⊢ 4 * (M i i * y i ^ 2) ≤ 2 * (y i * M i j * y j) + y i ^ 2 / w i * (|M i j| * w j) + y j ^ 2 / w j * (|M i j| * w i)
      · subst h; field_simp; /-> q : i ∈ range n;  b : 0 < w i  ⊢ 4 * M i i * y i ^ 2 ≤ y i ^ 2 * (M i i * 2 + |M i i| + |M i i|) -/ nlinarith only [le_abs_self (M i i), sq_nonneg (y i)]
      --> h : ¬i = j
      --> ⊢ 0 ≤ 2 * (y i * M i j * y j) + y i ^ 2 / w i * (|M i j| * w j) + y j ^ 2 / w j * (|M i j| * w i)
      · field_simp; rcases abs_cases (M i j) with ⟨h, _⟩ | ⟨h, _⟩ <;> have k := abs_nonneg (M i j) <;> rw [h] at k ⊢
        --> h : |M i j| = M i j;  right✝ k : 0 ≤ M i j
        --> ⊢ 0 * w i * w j ≤ y i * w j * (2 * M i j * y j * w i + y i * M i j * w j) + y j ^ 2 * w i ^ 2 * M i j
        · linarith only [mul_nonneg k (sq_nonneg (y i * w j + y j * w i))]
        --> h : |M i j| = -M i j;  right✝ : M i j < 0;  k : 0 ≤ -M i j
        --> ⊢ 0 * w i * w j ≤ y i * w j * (2 * M i j * y j * w i + y i * -M i j * w j) + y j ^ 2 * w i ^ 2 * -M i j
        · linarith only [mul_nonneg k (sq_nonneg (y i * w j - y j * w i))]
    --> a : (∑ i ∈ range n, ∑ i_1 ∈ range n, if i = i_1 then 4 * (M i i * y i ^ 2) else 0) ≤ ∑ i ∈ range n, ∑ i_1 ∈ range n, (2 * (y i * M i i_1 * y i_1) + f i i_1 + f i_1 i)
    rw [sum_congr rfl fun i p => by rw [sum_ite_eq, if_pos p]] at a
    --> a : ∑ i ∈ range n, 4 * (M i i * y i ^ 2) ≤ …
    have b := sum_le_sum fun i p => show ∑ j ∈ range n, f i j ≤ 2 * (M i i * y i ^ 2) - 0.02 * y i ^ 2 by
      have := wp i p; simp only [f, ← mul_sum]; grw [G i p]; apply le_of_eq; /-> p : i ∈ range n;  this : 0 < w i  ⊢ y i ^ 2 / w i * ((2 * M i i - 2e-2) * w i) = 2 * (M i i * y i ^ 2) - 2e-2 * y i ^ 2 -/ field_simp
    --> b : ∑ i ∈ range n, ∑ j ∈ range n, f i j ≤ ∑ i ∈ range n, (2 * (M i i * y i ^ 2) - 2e-2 * y i ^ 2)
    simp only [sum_add_distrib, sum_sub_distrib, ← mul_sum _ _ (2:ℝ), ← mul_sum _ _ (4:ℝ), ← mul_sum _ _ (0.02:ℝ)] at a b
    --> a : 4 * ∑ i ∈ range n, M i i * y i ^ 2 ≤ 2 * ∑ i ∈ range n, ∑ i_1 ∈ range n, y i * M i i_1 * y i_1 + ∑ x ∈ range n, ∑ x_1 ∈ range n, f x x_1 + ∑ x ∈ range n, ∑ x_1 ∈ range n, f x_1 x
    --> b : ∑ i ∈ range n, ∑ j ∈ range n, f i j ≤ 2 * ∑ i ∈ range n, M i i * y i ^ 2 - 2e-2 * ∑ i ∈ range n, y i ^ 2
    linarith only [a, b, sum_comm (s := range n) (t := range n) (f := f)]
  obtain ⟨c, hc⟩ : ∃ c : ℕ → ℝ, ∀ k, ∑ i ∈ range n, y i * z i k = c k := ⟨_, fun _ => rfl⟩
  let v i := ∑ k ∈ range m, z i k * c k
  let u i := ∑ j ∈ range n, M i j * v j
  have c0 : 0 ≤ ∑ k ∈ range m, c k ^ 2 := by positivity
  have a : ∑ i ∈ range n, y i * v i = ∑ k ∈ range m, c k ^ 2 := by
    simp only [v, mul_sum]; rw [sum_comm]; /-> ⊢ ∑ y_1 ∈ range m, ∑ x ∈ range n, y x * (z x y_1 * c y_1) = ∑ k ∈ range m, c k ^ 2 -/ simp only [← mul_assoc, ← sum_mul, hc, sq]
  have b : ∑ i ∈ range n, v i ^ 2 ≤ 0.9999 * ∑ k ∈ range m, c k ^ 2 := by
    have := Z c; simp only [mul_sub, sub_mul, sum_sub_distrib, sub_nonneg] at this
    --> this : ∑ x ∈ range m, ∑ x_1 ∈ range m, (c x * ∑ i ∈ range n, z i x * z i x_1) * c x_1 ≤ ∑ x ∈ range m, ∑ x_1 ∈ range m, (c x * if x = x_1 then 0.9999 else 0) * c x_1
    refine le_trans (le_of_eq ?_) (this.trans (le_of_eq ?_))
    --> ⊢ ∑ i ∈ range n, v i ^ 2 = ∑ x ∈ range m, ∑ x_1 ∈ range m, (c x * ∑ i ∈ range n, z i x * z i x_1) * c x_1
    · simp only [v, sq, sum_mul_sum]; rw [sum3]; simp only [mul_sum, sum_mul]; congr! 3; /-> a✝² : x✝² ∈ range m;  a✝¹ : x✝¹ ∈ range m;  a✝ : x✝ ∈ range n  ⊢ z x✝ x✝² * c x✝² * (z x✝ x✝¹ * c x✝¹) = c x✝² * (z x✝ x✝² * z x✝ x✝¹) * c x✝¹ -/ ring
    --> ⊢ ∑ x ∈ range m, ∑ x_1 ∈ range m, (c x * if x = x_1 then 0.9999 else 0) * c x_1 = 0.9999 * ∑ k ∈ range m, c k ^ 2
    · rw [mul_sum]; refine sum_congr rfl fun k p => ?_
      --> k : ℕ;  p : k ∈ range m
      --> ⊢ ∑ x ∈ range m, (c k * if k = x then 0.9999 else 0) * c x = 0.9999 * c k ^ 2
      simp only [mul_ite, ite_mul, mul_zero, zero_mul, sum_ite_eq, if_pos p]; /-> ⊢ c k * 0.9999 * c k = 0.9999 * c k ^ 2 -/ ring
  have r : ∑ i ∈ range n, (u i - v i) ^ 2 ≤ 25e-10 * ∑ k ∈ range m, c k ^ 2 := by
    grw [← R, sum_mul]; refine sum_le_sum fun i _ => le_trans (le_of_eq ?_) (sum_mul_sq_le_sq_mul_sq _ _ _)
    --> i : ℕ;  x✝ : i ∈ range n
    --> ⊢ (u i - v i) ^ 2 = (∑ i_1 ∈ range m, (∑ j ∈ range n, M i j * z j i_1 - z i i_1) * c i_1) ^ 2
    simp only [u, v, sub_mul, sum_sub_distrib, sum_mul, mul_sum, mul_assoc]; /-> ⊢ (∑ x ∈ range n, ∑ i_1 ∈ range m, M i x * (z x i_1 * c i_1) - ∑ k ∈ range m, z i k * c k) ^ 2 = (∑ x ∈ range m, ∑ x_1 ∈ range n, M i x_1 * (z x_1 x * c x) - ∑ x ∈ range m, z i x * c x) ^ 2 -/ rw [sum_comm]
  have d := A fun i => y i - v i
  --> d : 2e-2 * ∑ i ∈ range n, (y i - v i) ^ 2 ≤ ∑ i ∈ range n, ∑ j ∈ range n, (y i - v i) * M i j * (y j - v j)
  have e (x : ℕ → ℝ) : ∑ i ∈ range n, ∑ j ∈ range n, x i * M i j * v j = ∑ i ∈ range n, x i * u i := by simp only [u, mul_sum, mul_assoc]
  have f : ∑ i ∈ range n, ∑ j ∈ range n, v i * M i j * y j = ∑ i ∈ range n, y i * u i := by
    rw [← e, sum_comm]; /-> ⊢ ∑ y_1 ∈ range n, ∑ x ∈ range n, v x * M x y_1 * y y_1 = ∑ i ∈ range n, ∑ j ∈ range n, y i * M i j * v j -/ exact sum_congr rfl fun i _ => sum_congr rfl fun j _ => by rw [sy]; /-> i : ℕ;  x✝¹ : i ∈ range n;  j : ℕ;  x✝ : j ∈ range n  ⊢ v j * M i j * y i = y i * M i j * v j -/ ring
  simp only [sub_mul, mul_sub, sum_sub_distrib, e, f] at d
  --> d : … ≤ ∑ x ∈ range n, ∑ x_1 ∈ range n, y x * M x x_1 * y x_1 - ∑ i ∈ range n, y i * u i - (∑ i ∈ range n, y i * u i - ∑ i ∈ range n, v i * u i)
  have g := sum_le_sum (s := range n) fun i _ => show 2 * (y i * v i) + v i * u i ≤ 0.02 * (y i - v i) ^ 2 + 2 * (y i * u i) + 1.00005 * v i ^ 2 + 5050 * (u i - v i) ^ 2 by
    linear_combination sq_nonneg (y i - v i + 50 * (u i - v i)) / 50 + sq_nonneg (v i + 10000 * (u i - v i)) / 20000
  --> g : ∑ i ∈ range n, (2 * (y i * v i) + v i * u i) ≤ ∑ i ∈ range n, (2e-2 * (y i - v i) ^ 2 + 2 * (y i * u i) + 1.00005 * v i ^ 2 + 5050 * (u i - v i) ^ 2)
  simp only [sum_add_distrib, ← mul_sum] at g; simp only [hc]; /-> g : 2 * ∑ i ∈ range n, y i * v i + ∑ x ∈ range n, v x * u x ≤ 2e-2 * ∑ i ∈ range n, (y i - v i) ^ 2 + 2 * ∑ i ∈ range n, y i * u i + 1.00005 * ∑ i ∈ range n, v i ^ 2 + 5050 * ∑ i ∈ range n, (u i - v i) ^ 2  ⊢ ∑ x ∈ range m, c x ^ 2 ≤ ∑ i ∈ range n, ∑ j ∈ range n, y i * M i j * y j -/ linarith only [a, b, r, d, g, c0]
lemma EM_psd (F : Facts) {s} (hs : s < 8) (y : ℕ → ℝ) : 0 ≤ ∑ i ∈ range NB, ∑ j ∈ range NB, y i * EM s i j * y j := by
  obtain ⟨p, Z, D⟩ := F.2.2.2.2.2.2.2.2.2.2.2.2.2.1
  --> p : ∀ i < NB, 0 < sc i ∧ ∀ s < 8, 0 < sw s i
  --> Z : ∀ s < 8, psd (nz s) fun k l => (if k = l then 0.9999 else 0) - ∑ i ∈ range NB, zz s i k * zz s i l
  --> D : ∀ s < 4, ∀ u < 2, defl (2 * s + u) < 25e-10
  have D := D (s / 2) (by omega) (s % 2) (by omega)
  --> D : defl (2 * (s / 2) + s % 2) < 25e-10
  have sy (i j) : EN2 s i j = EN2 s j i := by simp only [EN2, mul_comm (zz s i _)]; /-> ⊢ (EM s i j + EM s j i) * (sc i * sc j) + ∑ x ∈ range (nz s), zz s j x * zz s i x = (EM s j i + EM s i j) * (sc j * sc i) + ∑ k ∈ range (nz s), zz s j k * zz s i k -/ ring
  have t (i j) : EN2 s (max i j) (min i j) = EN2 s i j := by rcases le_total i j with h | h <;> simp [h, sy j i]
  simp only [Nat.div_add_mod, defl, min_le_max, if_true, t] at D
  --> D : (∑ x ∈ range NB, if ∑ x_1 ∈ range NB, |EN2 s x x_1| * sw s x_1 ≤ (2 * EN2 s x x - 2e-2) * sw s x then ∑ x_1 ∈ range (nz s), (∑ x_2 ∈ range NB, EN2 s x x_2 * zz s x_2 x_1 - zz s x x_1) ^ 2 else 1) < 25e-10
  have G (i) (m : i ∈ range NB) : ∑ j ∈ range NB, |EN2 s i j| * sw s j ≤ (2 * EN2 s i i - 0.02) * sw s i := by
    by_contra c
    --> c : ¬∑ j ∈ range NB, |EN2 s i j| * sw s j ≤ (2 * EN2 s i i - 2e-2) * sw s i  ⊢ False
    have := lt_of_le_of_lt (single_le_sum (fun _ _ => by positivity) m) D
    --> this : (if ∑ x ∈ range NB, |EN2 s i x| * sw s x ≤ (2 * EN2 s i i - 2e-2) * sw s i then ∑ x ∈ range (nz s), (∑ x_1 ∈ range NB, EN2 s i x_1 * zz s x_1 x - zz s i x) ^ 2 else 1) < 25e-10
    rw [if_neg c] at this; /-> this : 1 < 25e-10 -/ norm_num at this
  rw [sum_congr rfl fun i m => if_pos (G i m)] at D
  --> D : ∑ x ∈ range NB, ∑ x_1 ∈ range (nz s), (∑ x_2 ∈ range NB, EN2 s x x_2 * zz s x_2 x_1 - zz s x x_1) ^ 2 < 25e-10
  have := deflate sy (fun i m => (p i (mem_range.1 m)).2 s hs) G D.le (Z s hs) fun i => y i / sc i
  --> this : ∑ k ∈ range (nz s), (∑ i ∈ range NB, y i / sc i * zz s i k) ^ 2 ≤ ∑ i ∈ range NB, ∑ j ∈ range NB, y i / sc i * EN2 s i j * (y j / sc j)
  simp only [sq, sum_mul_sum] at this; rw [sum3, ← sub_nonneg] at this; simp only [← sum_sub_distrib] at this
  --> this : 0 ≤ ∑ x ∈ range NB, ∑ x_1 ∈ range NB, (y x / sc x * EN2 s x x_1 * (y x_1 / sc x_1) - ∑ a ∈ range (nz s), y x / sc x * zz s x a * (y x_1 / sc x_1 * zz s x_1 a))
  have e : 0 ≤ ∑ i ∈ range NB, ∑ j ∈ range NB, (y i * EM s i j * y j + y j * EM s j i * y i) := this.trans_eq (sum_congr rfl fun i a => sum_congr rfl fun j b => by
    --> i : ℕ;  a : i ∈ range NB;  j : ℕ;  b : j ∈ range NB
    --> ⊢ y i / sc i * EN2 s i j * (y j / sc j) - ∑ a ∈ range (nz s), y i / sc i * zz s i a * (y j / sc j * zz s j a) = y i * EM s i j * y j + y j * EM s j i * y i
    have := (p i (mem_range.1 a)).1; have := (p j (mem_range.1 b)).1
    --> this✝ : 0 < sc i;  this : 0 < sc j
    simp only [mul_mul_mul_comm (y i / sc i) (zz _ _ _), ← mul_sum, EN2]; field_simp; /-> ⊢ y i * y j * (sc i * (EM s i j + EM s j i) * sc j + ∑ x ∈ range (nz s), zz s i x * zz s j x - ∑ x ∈ range (nz s), zz s i x * zz s j x) = y i * sc i * (EM s i j + EM s j i) * sc j * y j -/ ring)
  simp only [sum_add_distrib] at e; linarith only [e, sum_comm (s := range NB) (t := range NB) (f := fun i j => y i * EM s i j * y j)]
lemma sector (F : Facts) (f : SF) (o : ∀ i < 25, ip (ob i) f = 0) (s) (hs : s < 8) : ∃ S : L12, Par s S.1 ∧
    ∑ j ∈ range NB, dd j / 8 * pa f (BS s j) ^ 2 - ∑ k ∈ range (nfl s), pen (fl s k) * ip (ob (fl s k)) f ^ 2 ≤ 2 * pa f S - Gb S S - 8e-16 * N2 S := by
  obtain ⟨n, e⟩ := F.2.2.2.2.2.2.2.2.2.2.2.2.1 s hs
  --> n : max NB (nfl s) ≤ 12500;  e : ∀ k < nfl s, os (fl s k) = s
  have P := EM_psd F hs
  let y j := dd j / 8 * pa f (BS s j)
  let l k := ∑ j ∈ range NB, y j * lam s j k
  let g k := sl (ob (fl s k))
  have ge (k) (m : k ∈ range (nfl s)) : g k = ∑ a ∈ range (nb s), CO (fl s k) a • sl (ba s a) := by simp [g, ob, e k (mem_range.1 m), fu]
  let A := ∑ j ∈ range NB, y j • BS s j
  let B := ∑ k ∈ range (nfl s), l k • g k
  have sym (a b) : Gb a b = Gb b a := by simp only [Gb_eq F, KK_comm _ a.1]
  refine ⟨A - B, fun r x => ?_, ?_⟩
  --> r : ℕ;  x : Space  ⊢ ↑(A - B) ((rf r) x) = ch s r * ↑(A - B) x
  · have a (j) : Par s (BS s j).1 := by rw [BS_v]; refine sp_par fun d t => ?_; simp only [b1, neg_neg]; /-> d : ℕ;  t : ℝ  ⊢ ind (bl 0 j d) (bh 0 j d) (-t) + sg (bit s d) * ind (bl 0 j d) (bh 0 j d) t = sg (bit s d) * (ind (bl 0 j d) (bh 0 j d) t + sg (bit s d) * ind (bl 0 j d) (bh 0 j d) (-t)) -/ rcases sgc (bit s d) with h | h <;> rw [h] <;> ring
    simp [A, B, a _ r x, mul_sub, mul_sum, mul_left_comm]; refine sum_congr rfl fun k m => ?_
    --> k : ℕ;  m : k ∈ range (nfl s)  ⊢ l k * ↑(g k) ((rf r) x) = ch s r * (l k * ↑(g k) x)
    have : (g k).1 (rf r x) = ch (os (fl s k)) r * (g k).1 x := fu_par 3 _ _ _ r x
    rw [this, e k (mem_range.1 m)] <;> ring
  --> ⊢ … ≤ 2 * (pa f) (A - B) - (Gb (A - B)) (A - B) - 8e-16 * N2 (A - B)
  have n0 : N2 (A - B) ≤ 2 * (N2 A + N2 B) := by 
    rw [show A - B = A + (-1 : ℝ) • B by module]
    --> ⊢ N2 (A + -1 • B) ≤ 2 * (N2 A + N2 B)
    simpa [sum_range_succ] using N2_sum (le_refl 2) sg fun i => if i = 0 then A else B
  have n1 : N2 A ≤ _ := N2_sum (le_of_max_le_left n) _ _
  --> n1 : N2 A ≤ ↑12500 * ∑ i ∈ range NB, y i ^ 2 * N2 (BS s i)
  have n2 : N2 B ≤ _ := N2_sum (le_of_max_le_right n) _ _
  --> n2 : N2 B ≤ ↑12500 * ∑ i ∈ range (nfl s), l i ^ 2 * N2 (g i)
  have Ng (k) : N2 (g k) = SO 3 3 (fl s k) (fl s k) := by rw [← SO_eq rfl]; /-> ⊢ N2 (g k) = (ip ((Le 3) (ob (fl s k)))) ((Le 3) (ob (fl s k))) -/ simp [N2, g, sl_v, ip_eq, sq]
  have a : Gb A A = ∑ i ∈ range NB, ∑ j ∈ range NB, y i * (if j ≤ i then tw i j * GS s i j else 0) * y j := by
    rw [bil, trii _ fun _ _ => by rw [sym]; ring]; refine sum_congr rfl fun i p => sum_congr rfl fun j q => ?_
    --> i : ℕ;  p : i ∈ range NB;  j : ℕ;  q : j ∈ range NB
    --> ⊢ (if j ≤ i then tw i j * (y i * y j * (Gb (BS s i)) (BS s j)) else 0) = …
    rw [G_bb F (mem_range.1 p) (mem_range.1 q)]; /-> ⊢ (if j ≤ i then tw i j * (y i * y j * GS s i j) else 0) = (y i * if j ≤ i then tw i j * GS s i j else 0) * y j -/ split_ifs <;> ring
  have b (k) (m : k ∈ range (nfl s)) : ∑ j ∈ range NB, YM s j k * y j = 2 * Gb A (g k) - Gb (g k) B - (pen (fl s k) + 2e-11 * N2 (g k)) * l k := by
    have u : ∑ j ∈ range NB, (∑ a ∈ range (nb s), CO (fl s k) a * GA s j a) * y j = Gb A (g k) := by
      rw [ge k m, bil]; simp only [sum_mul]; refine sum_congr rfl fun j p => sum_congr rfl fun a q => ?_
      --> j : ℕ;  p : j ∈ range NB;  a : ℕ;  q : a ∈ range (nb s)
      --> ⊢ CO (fl s k) a * GA s j a * y j = y j * CO (fl s k) a * (Gb (BS s j)) (sl (ba s a))
      rw [G_bf F (mem_range.1 p) (mem_range.1 q)]; /-> ⊢ CO (fl s k) a * GA s j a * y j = y j * CO (fl s k) a * GA s j a -/ ring
    have v (i) (h : i ∈ range (nfl s)) : GF s k i * l i = l i * Gb (g k) (g i) + if k = i then (pen (fl s k) + 2e-11 * N2 (g k)) * l i else 0 := by
      rw [GF, if_pos ⟨mem_range.1 m, mem_range.1 h⟩, Ng, add_mul, ite_mul, zero_mul, mul_comm (l i), ge k m, ge i h, bil]; congr 2
      --> ⊢ ∑ a ∈ range (nb s), ∑ b ∈ range (nb s), CO (fl s k) a * CO (fl s i) b * GB s a b = ∑ i_1 ∈ range (nb s), ∑ j ∈ range (nb s), CO (fl s k) i_1 * CO (fl s i) j * (Gb (sl (ba s i_1))) (sl (ba s j))
      exact sum_congr rfl fun j p => sum_congr rfl fun a q => by rw [G_ff F ⟨mem_range.1 p, mem_range.1 q⟩]
    have w := sum_congr rfl v
    --> w : ∑ x ∈ range (nfl s), GF s k x * l x = ∑ x ∈ range (nfl s), (l x * (Gb (g k)) (g x) + if k = x then (pen (fl s k) + 2e-11 * N2 (g k)) * l x else 0)
    rw [sum_add_distrib, sum_ite_eq, if_pos m] at w
    --> w : ∑ x ∈ range (nfl s), GF s k x * l x = ∑ x ∈ range (nfl s), l x * (Gb (g k)) (g x) + (pen (fl s k) + 2e-11 * N2 (g k)) * l k
    simp only [YM, if_pos (mem_range.1 m), sub_mul, sum_sub_distrib, mul_assoc (2:ℝ), ← mul_sum, u, sub_sub, B, map_sum (Gb _), map_smul, smul_eq_mul, ← w]
    --> ⊢ 2 * (Gb A) (g k) - ∑ x ∈ range NB, (∑ l ∈ range (nfl s), GF s k l * lam s x l) * y x = 2 * (Gb A) (g k) - ∑ x ∈ range (nfl s), GF s k x * l x
    congr 1; simp only [l, sum_mul, mul_sum]; rw [sum_comm]; congr! 2; /-> a✝¹ : x✝¹ ∈ range (nfl s);  a✝ : x✝ ∈ range NB  ⊢ GF s k x✝¹ * lam s x✝ x✝¹ * y x✝ = GF s k x✝¹ * (y x✝ * lam s x✝ x✝¹) -/ ring
  have c : ∑ i ∈ range NB, ∑ j ∈ range NB, y i * (∑ k ∈ range (nfl s), lam s i k * YM s j k) * y j ≤ 2 * Gb A B - Gb B B - 2e-11 * ∑ k ∈ range (nfl s), l k ^ 2 * N2 (g k) - 2 * pa f B + ∑ k ∈ range (nfl s), pen (fl s k) * ip (ob (fl s k)) f ^ 2 := by
    have t (L : L12 →ₗ[ℝ] ℝ) : L B = ∑ k ∈ range (nfl s), l k * L (g k) := by simp [B]
    rw [t, t, t]; simp only [mul_sum, sum_mul, ← sum_sub_distrib, ← sum_add_distrib]; rw [← sum3]; refine sum_le_sum fun k m => ?_
    --> k : ℕ;  m : k ∈ range (nfl s)
    --> ⊢ ∑ b ∈ range NB, ∑ c ∈ range NB, y b * (lam s b k * YM s c k) * y c ≤ 2 * (l k * (Gb A) (g k)) - l k * (Gb B) (g k) - 2e-11 * (l k ^ 2 * N2 (g k)) - 2 * (l k * (pa f) (g k)) + …
    refine le_trans (b := l k * ∑ j ∈ range NB, YM s j k * y j) (le_of_eq (by rw [sum_mul_sum]; congr! 2; ring)) ?_
    --> ⊢ l k * ∑ j ∈ range NB, YM s j k * y j ≤ …
    rw [b k m, sym B, show pa f (g k) = ip (ob (fl s k)) f from rfl]; unfold pen; split_ifs with h <;> push_cast
    --> h : fl s k < 25
    --> ⊢ l k * (2 * (Gb A) (g k) - (Gb (g k)) B - (0 + 2e-11 * N2 (g k)) * l k) ≤ 2 * (l k * (Gb A) (g k)) - l k * (Gb (g k)) B - 2e-11 * (l k ^ 2 * N2 (g k)) - 2 * (l k * (ip (ob (fl s k))) f) + 0 * (ip (ob (fl s k))) f ^ 2
    · rw [o _ h]; /-> ⊢ … ≤ … - 2 * (l k * 0) + 0 * 0 ^ 2 -/ linarith only []
    --> h : ¬fl s k < 25
    --> ⊢ l k * (2 * (Gb A) (g k) - (Gb (g k)) B - (1 + 2e-11 * N2 (g k)) * l k) ≤ 2 * (l k * (Gb A) (g k)) - l k * (Gb (g k)) B - 2e-11 * (l k ^ 2 * N2 (g k)) - 2 * (l k * (ip (ob (fl s k))) f) + 1 * (ip (ob (fl s k))) f ^ 2
    · linear_combination sq_nonneg (l k - ip (ob (fl s k)) f)
  have d : ∑ i ∈ range NB, ∑ j ∈ range NB, y i * (if i = j then 8 / dd i - 16e-11 * vol 0 i else 0) * y j = pa f A - 2e-11 * ∑ j ∈ range NB, y j ^ 2 * N2 (BS s j) := by
    rw [map_sum, mul_sum, ← sum_sub_distrib]; refine sum_congr rfl fun j m => ?_
    --> j : ℕ;  m : j ∈ range NB
    --> ⊢ ∑ j_1 ∈ range NB, (y j * if j = j_1 then 8 / dd j - 16e-11 * vol 0 j else 0) * y j_1 = (pa f) (y j • BS s j) - 2e-11 * (y j ^ 2 * N2 (BS s j))
    have := (F.2.2.2.2.2.2.2.2.2.2.1 j (mem_range.1 m)).1
    --> this : 0 < dd j
    simp only [mul_ite, ite_mul, mul_zero, zero_mul, sum_ite_eq, if_pos m, BS_N F (mem_range.1 m), map_smul, smul_eq_mul, y]; field_simp; /-> ⊢ (pa f) (BS s j) ^ 2 * (8 - dd j * 16e-11 * vol 0 j) = 8 * (pa f) (BS s j) ^ 2 * (1 - dd j * vol 0 j * 2e-11) -/ ring
  have h : ∑ j ∈ range NB, dd j / 8 * pa f (BS s j) ^ 2 = pa f A := by simp [A, y, sq, mul_assoc]
  have := P y
  simp only [EM, mul_add, add_mul, mul_sub, sub_mul, sum_add_distrib, sum_sub_distrib] at this
  --> this : 0 ≤ ∑ x ∈ range NB, ∑ x_1 ∈ range NB, (y x * if x = x_1 then 8 / dd x - 16e-11 * vol 0 x else 0) * y x_1 - ∑ x ∈ range NB, ∑ x_1 ∈ range NB, (y x * if x_1 ≤ x then tw x x_1 * GS s x x_1 else 0) * y x_1 + ∑ x ∈ range NB, ∑ x_1 ∈ range NB, (y x * ∑ k ∈ range (nfl s), lam s x k * YM s x_1 k) * y x_1
  simp only [map_sub, LinearMap.sub_apply, sym B A]; push_cast at n1 n2
  --> n1 : N2 A ≤ 12500 * ∑ i ∈ range NB, y i ^ 2 * N2 (BS s i)
  --> n2 : N2 B ≤ 12500 * ∑ i ∈ range (nfl s), l i ^ 2 * N2 (g i)
  --> ⊢ … ≤ 2 * ((pa f) A - (pa f) B) - ((Gb A) A - (Gb A) B - ((Gb A) B - (Gb B) B)) - 8e-16 * N2 (A - B)
  linarith only [this, a, c, d, h, n0, n1, n2]
lemma virt (F : Facts) (f : SF) (o : ∀ i < 25, ip (ob i) f = 0) : ip f (ml Wf f) + w0 * ip f f - eps * Tk f - ∑ s ∈ range 8, ∑ k ∈ range (nfl s), pen (fl s k) * ip (ob (fl s k)) f ^ 2 ≤ Kf f := by
  choose! S p h using sector F f o
  --> S : ℕ → ↥L12;  p : ∀ s < 8, Par s ↑(S s)
  --> h : ∀ s < 8, ∑ j ∈ range NB, dd j / 8 * (pa f) (BS s j) ^ 2 - ∑ k ∈ range (nfl s), pen (fl s k) * (ip (ob (fl s k))) f ^ 2 ≤ 2 * (pa f) (S s) - (Gb (S s)) (S s) - 8e-16 * N2 (S s)
  have a := sum_le_sum fun s m => h s (mem_range.1 m)
  --> a : ∑ i ∈ range 8, (∑ j ∈ range NB, dd j / 8 * (pa f) (BS i j) ^ 2 - ∑ k ∈ range (nfl i), pen (fl i k) * (ip (ob (fl i k))) f ^ 2) ≤ ∑ i ∈ range 8, (2 * (pa f) (S i) - (Gb (S i)) (S i) - 8e-16 * N2 (S i))
  have b := gdual F f (∑ s ∈ range 8, S s)
  --> b : 2 * (pa f) (∑ s ∈ range 8, S s) ≤ Kf f + (Gb (∑ s ∈ range 8, S s)) (∑ s ∈ range 8, S s) + 1e-16 * N2 (∑ s ∈ range 8, S s)
  have c := N2_sum (le_refl 8) (fun _ => 1) S
  --> c : N2 (∑ i ∈ range 8, 1 • S i) ≤ ↑8 * ∑ i ∈ range 8, 1 ^ 2 * N2 (S i)
  have d : Gb (∑ s ∈ range 8, S s) (∑ s ∈ range 8, S s) = ∑ s ∈ range 8, Gb (S s) (S s) := by
    rw [map_sum Gb, LinearMap.sum_apply]; refine sum_congr rfl fun s m => ?_
    --> s : ℕ;  m : s ∈ range 8  ⊢ (Gb (S s)) (∑ s ∈ range 8, S s) = (Gb (S s)) (S s)
    rw [map_sum]; refine sum_eq_single_of_mem s m fun t n e => ?_
    --> t : ℕ;  n : t ∈ range 8;  e : t ≠ s  ⊢ (Gb (S s)) (S t) = 0
    rw [mem_range] at m n; /-> m : s < 8;  n : t < 8 -/ simp [Gb_eq F, (p s m).kk (p t n) (by omega)]
  have w : _ ≤ ∑ s ∈ range 8, ∑ j ∈ range NB, dd j / 8 * pa f (BS s j) ^ 2 := wall F f
  --> w : (ip f) ((ml Wf) f) + w0 * (ip f) f - eps * Tk f ≤ ∑ s ∈ range 8, ∑ j ∈ range NB, dd j / 8 * (pa f) (BS s j) ^ 2
  rw [d, map_sum] at b; simp only [sum_sub_distrib, ← mul_sum, one_smul, one_pow, one_mul] at a c; push_cast at c; /-> b : 2 * ∑ x ∈ range 8, (pa f) (S x) ≤ Kf f + ∑ s ∈ range 8, (Gb (S s)) (S s) + 1e-16 * N2 (∑ s ∈ range 8, S s);  a : ∑ x ∈ range 8, ∑ j ∈ range NB, dd j / 8 * (pa f) (BS x j) ^ 2 - ∑ x ∈ range 8, ∑ k ∈ range (nfl x), pen (fl x k) * (ip (ob (fl x k))) f ^ 2 ≤ 2 * ∑ i ∈ range 8, (pa f) (S i) - ∑ x ∈ range 8, (Gb (S x)) (S x) - 8e-16 * ∑ i ∈ range 8, N2 (S i);  c : N2 (∑ x ∈ range 8, S x) ≤ 8 * ∑ x ∈ range 8, N2 (S x) -/ linarith
open Numerics
lemma fu_ml (n c f g) : ip f (ml (fu 16 n c) g) = ∑ k ∈ range n, c k * ip f (ml (ba 16 k) g) := by simp only [← ip_ml' _ f g]; /-> ⊢ (ip (fu 16 n c)) ((ml f) g) = ∑ x ∈ range n, c x * (ip (ba 16 x)) ((ml f) g) -/ simp [fu]
lemma V3_eq (e k s a b) : ip (Le e (ba s a)) (ml (ba 16 k) (ba s b)) = V3 e k s a b := by
  simp only [ip_eq, ml_apply, Le_ba, ba16, mul_comm (sp (tm k) _)]; simp only [ba_eq, ← mul_assoc, sp_mul, sp_int]
  --> ⊢ ∏ d ∈ range 3, ∫ (t : ℝ), f1 (dl d e) d (bit s d) (ix s a d) t * f1 0 d (bit s d) (ix s b d) t * tm k d t = V3 e k s a b
  refine prod_congr rfl fun d _ => f1I fun i j => ?_
  --> d : ℕ;  x✝ : d ∈ range 3;  i j : ℕ
  --> ⊢ HI (fun x => sy (dl d e) (bit s d) (fA d (bit s d) (ix s a d) i) (fC d (bit s d) (ix s a d) i) x * sy 0 (bit s d) (fA d (bit s d) (ix s b d) j) (fC d (bit s d) (ix s b d) j) x * tm k d x) (tri (dl d e) (bit s d) (fA d (bit s d) (ix s a d) i) (fC d (bit s d) (ix s a d) i) (fA d (bit s d) (ix s b d) j) (fC d (bit s d) (ix s b d) j) (ta k d) (tc k d))
  have A {a b t} (ha : 0 < a) (hb : 0 < b) (ht : 0 < t) (p c u z) : HI (fun x => sy (dl d e) p a c x * sy 0 p b u x * sy 0 0 t z x) (tri (dl d e) p a c b u t z) := by
    have g (z) := (syI ha (add_pos hb ht) (dl1 d e) zero_le_one p c (pc b u t z)).mul (pk b u t z)
    --> g : ∀ (z : ℝ), HI (fun x => pk b u t z * (sy (dl d e) p a c x * sy 0 p (b + t) (pc b u t z) x)) (pk b u t z * ov (dl d e + 0) p a c (b + t) (pc b u t z))
    refine ((g z).add (g (-z))).cg (fun x => by rw [mul_assoc, sy_mul hb ht (r := p) (by simp), sg0]; ring) ?_
    --> ⊢ tri (dl d e) p a c b u t z = pk b u t z * ov (dl d e + 0) p a c (b + t) (pc b u t z) + pk b u t (-z) * ov (dl d e + 0) p a c (b + t) (pc b u t (-z))
    unfold tri; split_ifs with h <;> simp [h]; /-> h : z = 0  ⊢ pk b u t 0 * ov (dl d e) p a c (b + t) (pc b u t 0) * 2 = pk b u t 0 * ov (dl d e) p a c (b + t) (pc b u t 0) + pk b u t 0 * ov (dl d e) p a c (b + t) (pc b u t 0) -/ ring
  exact A (fAp ..) (fAp ..) (tap ..) ..
lemma ob_ml {i j} (h : os i = os j) (e v) : ip (Le e (ob i)) (ml v (ob j)) = ∑ a ∈ range (nb (os i)), ∑ b ∈ range (nb (os i)), CO i a * CO j b * ip (Le e (ba (os i) a)) (ml v (ba (os i) b)) := by
  rw [ob, ob, ← h, Le_fu, fu, map_sum (ml v)]; /-> ⊢ (ip (∑ a ∈ range (nb (os i)), CO i a • (Le e) (ba (os i) a))) (∑ x ∈ range (nb (os i)), (ml v) (CO j x • ba (os i) x)) = … -/ simp only [map_smul, bil]
def Vf := fu 16 NV cv
lemma VO_eq {i j e} (h : os i = os j) (k : e < 4) : ip (Le e (ob i)) (ml Vf (ob j)) = VO e i j := by
  rw [ob_ml h]; refine sum_congr rfl fun a p => sum_congr rfl fun b q => ?_
  --> a : ℕ;  p : a ∈ range (nb (os i));  b : ℕ;  q : b ∈ range (nb (os i))
  --> ⊢ CO i a * CO j b * (ip ((Le e) (ba (os i) a))) ((ml Vf) (ba (os i) b)) = CO i a * CO j b * VM e (os i) a b
  simp [VM, mem_range.1 p, mem_range.1 q, k, Vf, fu_ml, V3_eq]
lemma os8 (F : Facts) {i} (h : i < 25) : os i < 8 := by simpa [h] using (F.1 i (by omega)).2.2
lemma ml0 {i j} (h : os i % 8 ≠ os j % 8) (n c) : ip (ob i) (ml (fu 16 n c) (ob j)) = 0 := (fu_par 3 _ _ _).ip (fun g x => by
  --> ⊢ ((ml (fu 16 n c)) (ob j)) ((rf g) x) = ch (os j) g * ((ml (fu 16 n c)) (ob j)) x
  rw [ml_apply, ml_apply, fu_ev, show ob j _ = ch (os j) g * ob j x from fu_par 3 _ _ _ g x]; ring) h
lemma AM_eq (F : Facts) {i j} (a : i < 25) (b : j < 25) : ip (ob i) (ml (fd 1) (ob j)) = AM i j := by
  have := os8 F a; have := os8 F b
  --> this✝ : os i < 8;  this : os j < 8
  unfold AM; split_ifs with h
  --> h : os i = os j  ⊢ (ip (ob i)) ((ml (fd 1)) (ob j)) = VO 4 i j
  · refine (ob_ml h 3 _).trans (sum_congr rfl fun a p => sum_congr rfl fun b q => ?_)
    --> a : ℕ;  p : a ∈ range (nb (os i));  b : ℕ;  q : b ∈ range (nb (os i))
    --> ⊢ CO i a * CO j b * (ip ((Le 3) (ba (os i) a))) ((ml (fd 1)) (ba (os i) b)) = CO i a * CO j b * VM 4 (os i) a b
    simp [VM, mem_range.1 p, mem_range.1 q, fd, fu_ml, ← V3_eq]
  --> h : ¬os i = os j  ⊢ (ip (ob i)) ((ml (fd 1)) (ob j)) = 0
  · exact ml0 (by omega) _ _
def Hop : SF →L[ℝ] SF := ml Vf - kc • ∑ e ∈ range 3, Le e
lemma Hop_eq (f) : Hop f = ml Vf f - kc • ∑ e ∈ range 3, Le e f := by simp [Hop]
lemma Hop_ip (f g) : ip f (Hop g) = ip f (ml Vf g) - kc * ∑ e ∈ range 3, ip (Le e f) g := by simp [Hop_eq, Le_sym]
lemma Hop_T (f) : ip f (Hop f) = ip f (ml Vf f) + kc * Tk f := by rw [Hop_ip, Tk_Le]; /-> ⊢ (ip f) ((ml Vf) f) - kc * ∑ e ∈ range 3, (ip ((Le e) f)) f = (ip f) ((ml Vf) f) + kc * -∑ e ∈ range 3, (ip ((Le e) f)) f -/ ring
lemma HM_eq (F : Facts) {i j} (a : i < 25) (b : j < 25) : ip (ob i) (Hop (ob j)) = HM i j := by
  have := os8 F a; have := os8 F b
  --> this✝ : os i < 8;  this : os j < 8
  rw [Hop_ip, HM]; split_ifs with h
  --> h : os i = os j
  --> ⊢ (ip (ob i)) ((ml Vf) (ob j)) - kc * ∑ e ∈ range 3, (ip ((Le e) (ob i))) (ob j) = VO 3 i j - kc * ∑ e ∈ range 3, SO e 3 i j
  · simp [← VO_eq h, ← SO_eq h]
  --> h : ¬os i = os j
  --> ⊢ (ip (ob i)) ((ml Vf) (ob j)) - kc * ∑ e ∈ range 3, (ip ((Le e) (ob i))) (ob j) = 0
  · have z (e) : ip (Le e (ob i)) (ob j) = 0 := (fu_par _ _ _ _).ip (fu_par 3 _ _ _) (by omega)
    simp [z, Vf, ml0 (i := i) (j := j) (by omega)]
lemma VV_eq (F : Facts) (k l) : VV k l = ∑ i ∈ range 25, ip (ob i) (ml (ml (ba 16 k) (ba 16 l)) (ob i)) / rb i := by
  obtain ⟨f1', f2⟩ := F.2.2.2.2.2.2.2.1
  --> f1' : ∀ s < 8, ∀ a < nb s, ∀ d < 3, ix s a d < NF
  --> f2 : ∀ d < 3, ∀ p < 2, ∀ m < NF, ∀ j < fN d p m, fI d p m j < nl d
  let X s a b := ip (ba s a) (ml (ml (ba 16 k) (ba 16 l)) (ba s b))
  trans ∑ s ∈ range 8, ∑ a ∈ range (nb s), ∑ b ∈ range (a + 1), DM s a b * X s a b
  --> ⊢ VV k l = ∑ s ∈ range 8, ∑ a ∈ range (nb s), ∑ b ∈ range (a + 1), DM s a b * X s a b
  · unfold VV; extract_lets T R P Q
    --> T R P Q : ℕ → ℕ → ℕ → ℕ → ℝ
    --> ⊢ ∑ s ∈ range 8, ∑ a ∈ range (nb s), ∑ b ∈ range (a + 1), DM s a b * Q 0 (bit s 0) (max (ix s a 0) (ix s b 0)) (min (ix s a 0) (ix s b 0)) * Q 1 (bit s 1) (max (ix s a 1) (ix s b 1)) (min (ix s a 1) (ix s b 1)) * Q 2 (bit s 2) (max (ix s a 2) (ix s b 2)) (min (ix s a 2) (ix s b 2)) = …
    have A (d p m n) (h : n ≤ m) (g : m < nl d) : HI (fun x => sy 0 p (LA d m) (LC d m) x * sy 0 p (LA d n) (LC d n) x * (tm k d x * tm l d x)) (P d p m n) := by
      have I (u) := (twoI k l d (add_pos (LAp d m) (LAp d n)) (lC d m n u)).mul (lK d m n u)
      --> I : ∀ (u : ℕ), HI (fun x => lK d m n u * (sy 0 0 (LA d m + LA d n) (lC d m n u) x * (tm k d x * tm l d x))) (lK d m n u * two k l d (LA d m + LA d n) (lC d m n u))
      simp only [sy_mul (LAp d m) (LAp d n) (sgsq p)]
      --> ⊢ HI (fun x => (pk (LA d m) (LC d m) (LA d n) (LC d n) * sy 0 0 (LA d m + LA d n) (pc (LA d m) (LC d m) (LA d n) (LC d n)) x + sg p * (pk (LA d m) (LC d m) (LA d n) (-LC d n) * sy 0 0 (LA d m + LA d n) (pc (LA d m) (LC d m) (LA d n) (-LC d n)) x)) * (tm k d x * tm l d x)) (P d p m n)
      by_cases z : LC d m = 0 ∨ LC d n = 0
      --> z : LC d m = 0 ∨ LC d n = 0
      · refine ((I 0).mul (1 + sg p)).cg (fun x => by simp only [pz z, lK, lC, sg0, one_mul]; ring) ?_
        --> ⊢ P d p m n = (1 + sg p) * (lK d m n 0 * two k l d (LA d m + LA d n) (lC d m n 0))
        simp only [P, R, T, h, g, z, lq, and_self, true_or, if_true]; /-> ⊢ lK d m n 0 * … * (1 + sg p) = (1 + sg p) * (lK d m n 0 * two k l d (LA d m + LA d n) (lC d m n 0)) -/ ring
      --> z : ¬(LC d m = 0 ∨ LC d n = 0)
      · refine ((I 0).add ((I 1).mul (sg p))).cg (fun x => by simp only [lK, lC, sg0, sg1, neg_mul, one_mul]; ring) ?_
        --> ⊢ P d p m n = lK d m n 0 * two k l d (LA d m + LA d n) (lC d m n 0) + sg p * (lK d m n 1 * two k l d (LA d m + LA d n) (lC d m n 1))
        simp only [P, R, T, h, g, z, lq, and_self, true_or, if_true, if_false, not_false_iff, or_true]
    have B (d p m n) (hd : d < 3) (hp : p < 2) (hm : m < Numerics.NF) (h : n ≤ m) : ∫ x, f1 0 d p m x * f1 0 d p n x * (tm k d x * tm l d x) = Q d p m n := by
      have I {m n} := f1I (r := 0) (t := 0) (d := d) (p := p) (m := m) (n := n) (w := fun x => tm k d x * tm l d x) (v := fun i j => ∫ x, sy 0 p (fA d p m i) (fC d p m i) x * sy 0 p (fA d p n j) (fC d p n j) x * (tm k d x * tm l d x)) fun i j => ⟨by
        --> hm : m✝ < NF;  h : n✝ ≤ m✝;  i j : ℕ
        --> ⊢ Integrable (fun x => sy 0 p (fA d p m i) (fC d p m i) x * sy 0 p (fA d p n j) (fC d p n j) x * (tm k d x * tm l d x)) volume
        simp only [sy_mul (fAp d p m i) (fAp d p n j) (sgsq p), add_mul, mul_assoc]
        --> ⊢ Integrable (fun x => pk (fA d p m i) (fC d p m i) (fA d p n j) (fC d p n j) * (sy 0 0 (fA d p m i + fA d p n j) (pc (fA d p m i) (fC d p m i) (fA d p n j) (fC d p n j)) x * (tm k d x * tm l d x)) + sg p * (pk (fA d p m i) (fC d p m i) (fA d p n j) (-fC d p n j) * (sy 0 0 (fA d p m i + fA d p n j) (pc (fA d p m i) (fC d p m i) (fA d p n j) (-fC d p n j)) x * (tm k d x * tm l d x)))) volume
        have t := twoI k l d (add_pos (fAp d p m i) (fAp d p n j))
        --> t : ∀ (e : ℝ), HI (fun x => sy 0 0 (fA d p m i + fA d p n j) e x * (tm k d x * tm l d x)) (two k l d (fA d p m i + fA d p n j) e)
        exact (((t _).mul _).add (((t _).mul _).mul _)).1, rfl⟩
      --> I : ∀ {m n : ℕ}, ∫ (x : ℝ), f1 0 d p m x * f1 0 d p n x * (tm k d x * tm l d x) = ∑ i ∈ range (fN d p m), ∑ j ∈ range (fN d p n), fW d p m i * fW d p n j * ∫ (x : ℝ), sy 0 p (fA d p m i) (fC d p m i) x * sy 0 p (fA d p n j) (fC d p n j) x * (tm k d x * tm l d x)
      rw [I]; simp only [Q, if_pos h, mul_sum]; refine sum_congr rfl fun i a => sum_congr rfl fun j b => ?_
      --> i : ℕ;  a : i ∈ range (fN d p m);  j : ℕ;  b : j ∈ range (fN d p n)
      --> ⊢ fW d p m i * fW d p n j * ∫ (x : ℝ), sy 0 p (fA d p m i) (fC d p m i) x * sy 0 p (fA d p n j) (fC d p n j) x * (tm k d x * tm l d x) = fW d p m i * (fW d p n j * P d p (max (fI d p m i) (fI d p n j)) (min (fI d p m i) (fI d p n j)))
      rw [mul_assoc]; congr 2
      --> ⊢ ∫ (x : ℝ), sy 0 p (fA d p m i) (fC d p m i) x * sy 0 p (fA d p n j) (fC d p n j) x * (tm k d x * tm l d x) = P d p (max (fI d p m i) (fI d p n j)) (min (fI d p m i) (fI d p n j))
      rcases le_total (fI d p n j) (fI d p m i) with e | e
      --> e : fI d p n j ≤ fI d p m i
      · rw [max_eq_left e, min_eq_right e]; /-> ⊢ … = P d p (fI d p m i) (fI d p n j) -/ exact (A _ _ _ _ e (f2 d hd p hp m hm i (mem_range.1 a))).2
      --> e : fI d p m i ≤ fI d p n j
      · rw [max_eq_right e, min_eq_left e]; /-> ⊢ … = P d p (fI d p n j) (fI d p m i) -/ exact ((A _ p _ _ e (f2 d hd p hp n (by omega) j (mem_range.1 b))).cg (fun x => by simp only [fA, fC]; ring) rfl).2
    refine sum_congr rfl fun s hs => sum_congr rfl fun a ha => sum_congr rfl fun b hb => ?_
    --> s : ℕ;  hs : s ∈ range 8;  a : ℕ;  ha : a ∈ range (nb s);  b : ℕ;  hb : b ∈ range (a + 1)
    --> ⊢ … = DM s a b * X s a b
    rw [mem_range] at hs ha hb
    --> hs : s < 8;  ha : a < nb s;  hb : b < a + 1
    have : X s a b = ∏ d ∈ range 3, Q d (bit s d) (max (ix s a d) (ix s b d)) (min (ix s a d) (ix s b d)) := by
      simp only [X, ip_eq, ml_apply, ba16]; simp only [ba_eq, sp_mul, sp_int]; refine prod_congr rfl fun d m => ?_
      --> d : ℕ;  m : d ∈ range 3
      --> ⊢ ∫ (t : ℝ), f1 0 d (bit s d) (ix s a d) t * (tm k d t * tm l d t * f1 0 d (bit s d) (ix s b d) t) = …
      rw [mem_range] at m
      --> m : d < 3
      rw [← B _ _ _ _ m (by have := bitc s d; omega) (max_lt (f1' s hs a ha d m) (f1' s hs b (by omega) d m)) min_le_max]; congr 1; ext x
      --> x : ℝ
      --> ⊢ f1 0 d (bit s d) (ix s a d) x * (tm k d x * tm l d x * f1 0 d (bit s d) (ix s b d) x) = f1 0 d (bit s d) (max (ix s a d) (ix s b d)) x * f1 0 d (bit s d) (min (ix s a d) (ix s b d)) x * (tm k d x * tm l d x)
      rcases le_total (ix s a d) (ix s b d) with e | e <;> simp only [e, max_eq_left, max_eq_right, min_eq_left, min_eq_right] <;> ring
    rw [this, p3]; /-> ⊢ … = DM s a b * (Q 0 (bit s 0) (max (ix s a 0) (ix s b 0)) (min (ix s a 0) (ix s b 0)) * Q 1 (bit s 1) (max (ix s a 1) (ix s b 1)) (min (ix s a 1) (ix s b 1)) * Q 2 (bit s 2) (max (ix s a 2) (ix s b 2)) (min (ix s a 2) (ix s b 2))) -/ simp only [mul_assoc]
  --> ⊢ ∑ s ∈ range 8, ∑ a ∈ range (nb s), ∑ b ∈ range (a + 1), DM s a b * X s a b = …
  rw [← sum_fiberwise_of_maps_to (s := range 25) (t := range 8) (g := os) fun i m => mem_range.2 (os8 F (mem_range.1 m))]
  --> ⊢ … = ∑ j ∈ range 8, ∑ i ∈ range 25 with os i = j, …
  refine sum_congr rfl fun s _ => ?_
  --> s : ℕ;  x✝ : s ∈ range 8  ⊢ … = ∑ i ∈ range 25 with os i = s, …
  simp only [DM, ← sum_filter, mul_assoc (tw _ _)]
  --> ⊢ ∑ x ∈ range (nb s), ∑ x_1 ∈ range (x + 1), tw x x_1 * ((∑ a ∈ range 25 with os a = s, CO a x * CO a x_1 / rb a) * X s x x_1) = …
  rw [← tris _ fun a b => by simp only [X, ip_ml _ (ba s a), mul_comm (CO _ a)]]
  --> ⊢ ∑ i ∈ range (nb s), ∑ j ∈ range (nb s), (∑ a ∈ range 25 with os a = s, CO a i * CO a j / rb a) * X s i j = …
  simp only [sum_mul]; rw [← sum3]; refine sum_congr rfl fun i m => ?_
  --> i : ℕ;  m : i ∈ {a ∈ range 25 | os a = s}
  --> ⊢ ∑ b ∈ range (nb s), ∑ c ∈ range (nb s), CO i b * CO i c / rb i * X s b c = …
  have := ob_ml (i := i) rfl 3 (ml (ba 16 k) (ba 16 l))
  --> this : (ip ((Le 3) (ob i))) ((ml ((ml (ba 16 k)) (ba 16 l))) (ob i)) = ∑ a ∈ range (nb (os i)), ∑ b ∈ range (nb (os i)), CO i a * CO i b * (ip ((Le 3) (ba (os i) a))) ((ml ((ml (ba 16 k)) (ba 16 l))) (ba (os i) b))
  simp only [Le3, (mem_filter.1 m).2] at this; /-> this : (ip (ob i)) … = ∑ x ∈ range (nb s), ∑ x_1 ∈ range (nb s), CO i x * CO i x_1 * (ip (ba s x)) ((ml ((ml (ba 16 k)) (ba 16 l))) (ba s x_1)) -/ simp only [this, sum_div, X, div_mul_eq_mul_div]
lemma ob1 (F : Facts) {i} (h : i < 25) : ip (ob i) (ob i) = 1 := by rw [ob_on F (by omega) (by omega) Iff.rfl, if_pos rfl]
lemma VS_le (F : Facts) (k l) : cv k * cv l * VV k l ≤ VS k l := by
  unfold VS; dsimp only; split_ifs
  swap; /-> h✝ : ¬|cv k * cv l| * ((∏ d ∈ range 3, 2 * (tK k l d 0 + tK k l d 1)) * RB) < 1e-5  ⊢ cv k * cv l * VV k l ≤ cv k * cv l * VV k l -/ rfl
  --> h✝ : |cv k * cv l| * ((∏ d ∈ range 3, 2 * (tK k l d 0 + tK k l d 1)) * RB) < 1e-5
  --> ⊢ cv k * cv l * VV k l ≤ |cv k * cv l| * ((∏ d ∈ range 3, 2 * (tK k l d 0 + tK k l d 1)) * RB)
  refine (le_abs_self _).trans ?_; rw [abs_mul]; gcongr
  --> ⊢ |VV k l| ≤ (∏ d ∈ range 3, 2 * (tK k l d 0 + tK k l d 1)) * RB
  rw [VV_eq F, RB, mul_sum]; refine (abs_sum_le_sum_abs _ _).trans (sum_le_sum fun i m => ?_)
  --> i : ℕ;  m : i ∈ range 25
  --> ⊢ |(ip (ob i)) ((ml ((ml (ba 16 k)) (ba 16 l))) (ob i)) / rb i| ≤ … * (1 / rb i)
  have p := (F.2.2.2.2.2.1.2.2.2.2.2 i (mem_range.1 m)).2.1
  --> p : 0 < rb i
  rw [abs_div, abs_of_pos p, ← mul_div_assoc, ← ob1 F (mem_range.1 m), ip_eq, ip_eq, ← integral_const_mul]; gcongr
  --> ⊢ |∫ (x : Space), (ob i) x * … x| ≤ ∫ (a : Space), … * ((ob i) a * (ob i) a)
  refine norm_integral_le_of_norm_le (G := ℝ) ((i2 _ _).const_mul _) (.of_forall fun x => ?_)
  --> x : Space  ⊢ ‖…‖ ≤ … * ((ob i) x * (ob i) x)
  rw [ml_apply, ml_apply, mul_left_comm]; refine norm_mul_le_of_le ?_ (abs_mul_self _).le
  --> ⊢ ‖(ba 16 k) x * (ba 16 l) x‖ ≤ ∏ d ∈ range 3, 2 * (tK k l d 0 + tK k l d 1)
  rw [ba16, ba16, sp_mul, sp, norm_prod]; refine prod_le_prod (fun _ _ => norm_nonneg _) fun d _ => ?_
  --> d : ℕ;  x✝ : d ∈ range 3  ⊢ ‖tm k d (X3 x d) * tm l d (X3 x d)‖ ≤ 2 * (tK k l d 0 + tK k l d 1)
  have g (z) : |gs (ta k d + ta l d) z| ≤ 1 := by rw [abs_of_pos (gs_pos ..)]; /-> ⊢ gs (ta k d + ta l d) z ≤ 1 -/ exact (gs_le (x := 0) (add_pos (tap ..) (tap ..)) (by simp)).trans (by simp [gs])
  rw [tmm]; refine (abs_lin (b := fun _ => 1 + 1) fun u => (sy_abs ..).trans (by rw [gd0]; exact add_le_add (g _) (g _))).trans ?_
  --> ⊢ ∑ i ∈ range 2, |tK k l d i| * (1 + 1) ≤ 2 * (tK k l d 0 + tK k l d 1)
  simp only [s2, tK, pk, abs_of_pos (gs_pos _ _)]; /-> ⊢ gs (ta k d * ta l d / (ta k d + ta l d)) (tc k d - sg 0 * tc l d) * (1 + 1) + gs (ta k d * ta l d / (ta k d + ta l d)) (tc k d - sg 1 * tc l d) * (1 + 1) ≤ 2 * (gs (ta k d * ta l d / (ta k d + ta l d)) (tc k d - sg 0 * tc l d) + gs (ta k d * ta l d / (ta k d + ta l d)) (tc k d - sg 1 * tc l d)) -/ linarith
lemma res_le (F : Facts) : ∑ i ∈ range 25, ip (Hop (ob i) - ee i • ob i) (Hop (ob i) - ee i • ob i) / rb i ≤ RES := by
  have a : ∑ i ∈ range 25, ip (ml Vf (ob i)) (ml Vf (ob i)) / rb i ≤ ∑ k ∈ range NV, ∑ l ∈ range (k + 1), tw k l * VS k l := by
    have t (f) : ip (ml Vf f) (ml Vf f) = ip (ml Vf Vf) (ml f f) := by simp only [ip_eq, ml_apply]; congr 1; ext; /-> x✝ : Space  ⊢ Vf x✝ * f x✝ * (Vf x✝ * f x✝) = Vf x✝ * Vf x✝ * (f x✝ * f x✝) -/ ring
    simp only [t]; simp only [Vf, fu_sq 16, map_sum, LinearMap.sum_apply, sum_div]; rw [sum_comm]; refine sum_le_sum fun k _ => ?_
    --> k : ℕ;  x✝ : k ∈ range NV
    --> ⊢ ∑ x ∈ range 25, ∑ i ∈ range (k + 1), (ip ((tw k i * (cv k * cv i)) • (ml (ba 16 k)) (ba 16 i))) ((ml (ob x)) (ob x)) / rb x ≤ …
    rw [sum_comm]; refine sum_le_sum fun l _ => le_trans (le_of_eq ?_) (mul_le_mul_of_nonneg_left (VS_le F k l) (by unfold tw; /-> l : ℕ;  x✝ : l ∈ range (k + 1)  ⊢ 0 ≤ ↑(if k = l then 1 else 2) -/ positivity))
    --> l : ℕ;  x✝ : l ∈ range (k + 1)
    --> ⊢ ∑ x ∈ range 25, (ip ((tw k l * (cv k * cv l)) • (ml (ba 16 k)) (ba 16 l))) ((ml (ob x)) (ob x)) / rb x = tw k l * (cv k * cv l * VV k l)
    simp only [VV_eq F, mul_sum, map_smul, LinearMap.smul_apply, ip_ml' (ml _ _), smul_eq_mul]; congr 1; ext; /-> ⊢ tw k l * (cv k * cv l) * (ip (ob x✝)) ((ml ((ml (ba 16 k)) (ba 16 l))) (ob x✝)) / rb x✝ = tw k l * (cv k * cv l * ((ip (ob x✝)) ((ml ((ml (ba 16 k)) (ba 16 l))) (ob x✝)) / rb x✝)) -/ ring
  refine le_trans ?_ (add_le_add a le_rfl); rw [← sum_add_distrib]; refine (sum_congr rfl fun i m => ?_).le
  --> i : ℕ;  m : i ∈ range 25
  --> ⊢ … = (ip ((ml Vf) (ob i))) ((ml Vf) (ob i)) / rb i + (kc * kc * ∑ e ∈ range 3, ∑ f ∈ range 3, SO e f i i - 2 * kc * ∑ e ∈ range 3, VO e i i - 2 * ee i * HM i i + ee i ^ 2) / rb i
  rw [mem_range] at m; rw [← add_div]; congr 1
  --> m : i < 25
  --> ⊢ (ip (Hop (ob i) - ee i • ob i)) (Hop (ob i) - ee i • ob i) = (ip ((ml Vf) (ob i))) ((ml Vf) (ob i)) + (kc * kc * ∑ e ∈ range 3, ∑ f ∈ range 3, SO e f i i - 2 * kc * ∑ e ∈ range 3, VO e i i - 2 * ee i * HM i i + ee i ^ 2)
  simp only [map_sub, map_smul, LinearMap.sub_apply, LinearMap.smul_apply, ip_comm (Hop _) (ob i), HM_eq F m m, ob1 F m]
  --> ⊢ (ip (Hop (ob i))) (Hop (ob i)) - ee i • HM i i - ee i • (HM i i - ee i • 1) = …
  simp [Hop_eq, sum_range_succ, ip_comm (ml Vf _) (Le _ _), SO_eq, VO_eq]; ring
lemma coul1 (F : Facts) {A} (hA : A < 3) {r : ℝ} (h : 0 < r) : 1 / r ≤ ∑ k ∈ range NT, cz A k * gs (ta k 0) r + 1e-5 + 1e-8 / r ^ 2 := by
  obtain ⟨a, b⟩ := F.2.2.2.2.1
  --> a : 100000 < cr nCC
  --> b : ∀ A < 3, ∀ i < nCC, ∀ u < 2, 1 / cr (i + u) ≤ ctest A (cr i) (cr (i + u)) + 1e-5 + 1e-8 / cr (i + 1) ^ 2
  have z (k) (m : k ∈ range NT) := (F.2.2.2.1 k (mem_range.1 m)).1
  --> z : ∀ k ∈ range NT, 0 ≤ zw k
  have p : 0 ≤ ∑ k ∈ range NT, cz A k * gs (ta k 0) r := sum_nonneg fun k m => mul_nonneg (by unfold cz; split_ifs <;> simp [z k m]) (gs_pos ..).le
  rcases le_total r 1e-8 with l | l
  --> l : r ≤ 1e-8
  · refine le_add_of_nonneg_of_le (by positivity) ?_; field_simp; /-> ⊢ r ≤ 1e-8 -/ exact l
  --> l : 1e-8 ≤ r
  rcases le_total 100000 r with u | u
  --> u : 100000 ≤ r
  · refine le_add_of_le_of_nonneg (le_add_of_nonneg_of_le p ?_) (by positivity); rw [div_le_iff₀ h]; /-> ⊢ 1 ≤ 1e-5 * r -/ linarith
  --> u : r ≤ 100000
  obtain ⟨i, hi, l, u⟩ := find cr (x := r) (n := nCC) (Nat.pos_of_ne_zero fun z => by norm_num [z, cr] at a) (by simpa [cr]) (by linarith)
  --> i : ℕ;  hi : i < nCC;  l : cr i ≤ r;  u : r ≤ cr (i + 1)
  have c (i) : 0 < cr i := by unfold cr; /-> ⊢ 0 < 1e-8 * 1.0002 ^ i -/ positivity
  obtain ⟨t, t0, t1, e⟩ := seg l u
  --> t : ℝ;  t0 : 0 ≤ t;  t1 : t ≤ 1;  e : r = (1 - t) * cr i + t * cr (i + 1)
  have t2 := sub_nonneg.2 t1
  --> t2 : 0 ≤ 1 - t
  have v := (convexOn_zpow (𝕜 := ℝ) (-1)).2 (c i) (c (i + 1)) t2 t0 (by ring)
  --> v : (fun x => x ^ (-1)) ((1 - t) • cr i + t • cr (i + 1)) ≤ (1 - t) • (fun x => x ^ (-1)) (cr i) + t • (fun x => x ^ (-1)) (cr (i + 1))
  simp only [smul_eq_mul, ← e, zpow_neg_one] at v
  --> v : r⁻¹ ≤ (1 - t) * (cr i)⁻¹ + t * (cr (i + 1))⁻¹
  have w : (1 - t) * ctest A (cr i) (cr i) + t * ctest A (cr i) (cr (i + 1)) ≤ ∑ k ∈ range NT, cz A k * gs (ta k 0) r := by
    simp only [ctest, mul_sum, ← sum_add_distrib, cz]; refine sum_le_sum fun k m => ?_
    --> k : ℕ;  m : k ∈ range NT
    --> ⊢ (((1 - t) * if ty k = A then zw k * (gs (ta k 0) (cr i) * (1 - ta k 0 * (cr i * cr i - cr i * cr i))) else 0) + t * if ty k = A then zw k * (gs (ta k 0) (cr i) * (1 - ta k 0 * (cr (i + 1) * cr (i + 1) - cr i * cr i))) else 0) ≤ (if ty k = A then zw k else 0) * gs (ta k 0) r
    split_ifs; swap; /-> h✝ : ¬ty k = A  ⊢ (1 - t) * 0 + t * 0 ≤ 0 * gs (ta k 0) r -/ simp
    --> h✝ : ty k = A  ⊢ (1 - t) * (zw k * …) + t * (zw k * …) ≤ zw k * gs (ta k 0) r
    have : gs (ta k 0) (cr i) * (-(ta k 0 * t * (cr (i + 1) ^ 2 - cr i ^ 2)) + 1) ≤ gs (ta k 0) r := by
      refine (mul_le_mul_of_nonneg_left (add_one_le_exp _) (gs_pos ..).le).trans ?_
      --> ⊢ gs (ta k 0) (cr i) * rexp (-(ta k 0 * t * (cr (i + 1) ^ 2 - cr i ^ 2))) ≤ gs (ta k 0) r
      rw [gs, gs, ← exp_add, exp_le_exp, e]; /-> ⊢ -(ta k 0 * cr i * cr i) + -… ≤ -(ta k 0 * ((1 - t) * cr i + t * cr (i + 1)) * ((1 - t) * cr i + t * cr (i + 1))) -/ linear_combination mul_nonneg (mul_nonneg (tap k 0).le (mul_nonneg t0 t2)) (sq_nonneg (cr i - cr (i + 1)))
    linear_combination mul_le_mul_of_nonneg_left this (z k m)
  have x : 1e-8 / cr (i + 1) ^ 2 ≤ 1e-8 / r ^ 2 := by gcongr
  have b0 := mul_le_mul_of_nonneg_left (b A hA i hi 0 two_pos) t2; rw [add_zero] at b0
  --> b0 : (1 - t) * (1 / cr i) ≤ (1 - t) * (ctest A (cr i) (cr i) + 1e-5 + 1e-8 / cr (i + 1) ^ 2)
  linear_combination v + w + x + b0 + t * b A hA i hi 1 one_lt_two
lemma coul (F : Facts) (f : SF) (c : HasCompactSupport f) {A} (hA : A < 3) :
    ∑ u ∈ range 8, PO (Rv A u) (ml f f) ≤ ip f (ml (fu 16 NT (cz A)) f) + 8e-5 * ip f f + 32e-8 * Tk f := by
  have i (u) (_ : u ∈ range 8) := (ci1 (ml f f) (Rv A u)).sub ((ci2 (ml f f) (Rv A u)).const_mul 1e-8)
  --> i : ∀ u ∈ range 8, Integrable ((fun x => ((ml f) f) x / ‖x - Rv A u‖) - fun x => 1e-8 * (((ml f) f) x / ‖x - Rv A u‖ ^ 2)) volume
  have := integral_mono_ae (integrable_finset_sum _ i) (ml f (ml (fu 16 NT (cz A)) f) + (8e-5 : ℝ) • ml f f).integrable ((ae_all_iff.2 fun u => ane (Rv A u)).mono fun x h => by
    --> x : Space;  h : ∀ (i : ℕ), 0 < ‖x - Rv A i‖
    --> ⊢ (fun a => ∑ i ∈ range 8, ((fun x => ((ml f) f) x / ‖x - Rv A i‖) - fun x => 1e-8 * (((ml f) f) x / ‖x - Rv A i‖ ^ 2)) a) x ≤ ((ml f) ((ml (fu 16 NT (cz A))) f) + 8e-5 • (ml f) f) x
    have e : fu 16 NT (cz A) x = ∑ u ∈ range 8, ∑ k ∈ range NT, cz A k * gs (ta k 0) ‖x - Rv A u‖ := by
      rw [fu_ap, sum_comm]; refine sum_congr rfl fun k m => ?_
      --> k : ℕ;  m : k ∈ range NT
      --> ⊢ cz A k * (ba 16 k) x = ∑ x_1 ∈ range 8, cz A k * gs (ta k 0) ‖x - Rv A x_1‖
      rw [← mul_sum]; unfold cz; split_ifs with t; swap; /-> t : ¬ty k = A  ⊢ 0 * (ba 16 k) x = 0 * ∑ i ∈ range 8, gs (ta k 0) ‖x - Rv A i‖ -/ simp
      --> t : ty k = A  ⊢ zw k * (ba 16 k) x = zw k * ∑ i ∈ range 8, gs (ta k 0) ‖x - Rv A i‖
      have q := (F.2.2.2.1 k (mem_range.1 m)).2.resolve_left (by omega); congr 1
      --> q : ∀ d < 3, ta k d = ta k 0 ∧ lc0 d (NL + k) = nR0 (ty k) d
      --> ⊢ (ba 16 k) x = ∑ i ∈ range 8, gs (ta k 0) ‖x - Rv A i‖
      trans ∏ d ∈ range 3, (gs (ta k 0) (X3 x d - sg 0 * nR A d) + gs (ta k 0) (X3 x d - sg 1 * nR A d))
      --> ⊢ (ba 16 k) x = ∏ d ∈ range 3, (gs (ta k 0) (X3 x d - sg 0 * nR A d) + gs (ta k 0) (X3 x d - sg 1 * nR A d))
      · rw [ba16]; refine prod_congr rfl fun d m => ?_
        --> d : ℕ;  m : d ∈ range 3
        --> ⊢ tm k d (X3 x d) = gs (ta k 0) (X3 x d - sg 0 * nR A d) + gs (ta k 0) (X3 x d - sg 1 * nR A d)
        obtain ⟨a, b⟩ := q d (mem_range.1 m); /-> a : ta k d = ta k 0;  b : lc0 d (NL + k) = nR0 (ty k) d -/ simp [tm, sy, a, tc, LC, lc, b, nR, t]
      --> ⊢ ∏ d ∈ range 3, (gs (ta k 0) (X3 x d - sg 0 * nR A d) + gs (ta k 0) (X3 x d - sg 1 * nR A d)) = …
      rw [← p8 fun d b => gs (ta k 0) (X3 x d - sg b * nR A d)]; congr 1; ext u
      --> u : ℕ  ⊢ ∏ d ∈ range 3, gs (ta k 0) (X3 x d - sg (bit u d) * nR A d) = gs (ta k 0) ‖x - Rv A u‖
      rw [gs, mul_assoc, ← sq, gs3]; /-> ⊢ … = sp (fun d t => gs (ta k 0) (X3 x d - t)) (Rv A u) -/ simp [p3, sp_eq, Rv, V3']
    refine (sum_le_sum (g := fun u => f x ^ 2 * (∑ k ∈ range NT, cz A k * gs (ta k 0) ‖x - Rv A u‖ + 1e-5)) fun u _ => ?_).trans (le_of_eq ?_)
    --> u : ℕ;  x✝ : u ∈ range 8
    --> ⊢ ((fun x => ((ml f) f) x / ‖x - Rv A u‖) - fun x => 1e-8 * (((ml f) f) x / ‖x - Rv A u‖ ^ 2)) x ≤ f x ^ 2 * (∑ k ∈ range NT, cz A k * gs (ta k 0) ‖x - Rv A u‖ + 1e-5)
    · simp only [Pi.sub_apply, ml_apply]; /-> ⊢ f x * f x / ‖x - Rv A u‖ - 1e-8 * (f x * f x / ‖x - Rv A u‖ ^ 2) ≤ … -/ linear_combination f x ^ 2 * coul1 F hA (h u)
    --> ⊢ ∑ i ∈ range 8, f x ^ 2 * (∑ k ∈ range NT, cz A k * gs (ta k 0) ‖x - Rv A i‖ + 1e-5) = …
    rw [← mul_sum, sum_add_distrib, ← e]; simp; /-> ⊢ f x ^ 2 * ((fu 16 NT (cz A)) x + 8 * 1e-5) = f x * ((fu 16 NT (cz A)) x * f x) + 8e-5 * (f x * f x) -/ ring)
  --> this : ∫ (x : Space), ∑ i ∈ range 8, ((fun x => ((ml f) f) x / ‖x - Rv A i‖) - fun x => 1e-8 * (((ml f) f) x / ‖x - Rv A i‖ ^ 2)) x ≤ ∫ (x : Space), ((ml f) ((ml (fu 16 NT (cz A))) f) + 8e-5 • (ml f) f) x
  rw [integral_finset_sum _ i, ← IN_eq] at this
  --> this : ∑ i ∈ range 8, ∫ (a : Space), … a ≤ IN …
  simp only [integral_sub' (ci1 _ _) ((ci2 _ _).const_mul _), sum_sub_distrib, integral_const_mul, ← mul_sum, map_add, map_smul, IN_ml, smul_eq_mul, ← PO_eq] at this
  --> this : ∑ x ∈ range 8, (PO (Rv A x)) ((ml f) f) - 1e-8 * ∑ i ∈ range 8, ∫ (a : Space), ((ml f) f) a / ‖a - Rv A i‖ ^ 2 ≤ (ip f) ((ml (fu 16 NT (cz A))) f) + 8e-5 * (ip f) f
  have h := sum_le_sum (s := range 8) fun u _ => hardy f c (Rv A u)
  --> h : ∑ i ∈ range 8, ∫ (x : Space), ((ml f) f) x / ‖x - Rv A i‖ ^ 2 ≤ ∑ i ∈ range 8, 4 * Tk f
  rw [sum_const, card_range, nsmul_eq_mul] at h; push_cast at h; /-> h : ∑ i ∈ range 8, ∫ (x : Space), ((ml f) f) x / ‖x - Rv A i‖ ^ 2 ≤ 8 * (4 * Tk f) -/ linarith
lemma pad {n m} (h : n ≤ m) (c) : fu 16 n c = fu 16 m fun k => if k < n then c k else 0 := by
  simp only [fu, ite_smul, zero_smul, ← sum_filter]; congr 1; ext; simp; /-> ⊢ a✝ < n → a✝ < m -/ omega
def vH := fu 16 NT vh
lemma one_e (F : Facts) (f : SF) (c : HasCompactSupport f) (n : ip f f = 1) :
    ip f (Hop f) + g0 * ip (fd 0) (ml f f) - 49e-5 ≤ Tk f / 2 + ip vH (ml f f) - NPo (ml f f) := by
  obtain ⟨a, b, _⟩ := F.2.2.2.2.2.1
  --> a : NU ≤ NV;  b : NV ≤ NT
  --> right✝ : 0 < NS ∧ 0 ≤ eps ∧ w0 < -1e-6 ∧ ∀ i < 25, 0 < ac i ∧ 0 < rb i ∧ kw i < 100
  have e : vH = Vf + g0 • fd 0 + (29 / 8 : ℝ) • fu 16 NT (cz 0) + (2 : ℝ) • fu 16 NT (cz 1) + (1 / 2 : ℝ) • fu 16 NT (cz 2) := by
    rw [Vf, fd, pad b, pad (a.trans b)]; simp only [vH, fu, smul_sum, ← sum_add_distrib, smul_smul, ← add_smul, vh, s3]; /-> ⊢ ∑ x ∈ range NT, (((if x < NV then cv x else 0) + g0 * if x < NU then cf 0 x else 0) + (nZ 0 * cz 0 x + nZ 1 * cz 1 x + nZ 2 * cz 2 x)) • ba 16 x = ∑ x ∈ range NT, (((if x < NV then cv x else 0) + g0 * if x < NU then cf 0 x else 0) + 29 / 8 * cz 0 x + 2 * cz 1 x + 1 / 2 * cz 2 x) • ba 16 x -/ simp [nZ, add_assoc]
  obtain ⟨p, q, r⟩ := all3.1 fun A h => coul F f c (A := A) h
  --> p : ∑ u ∈ range 8, (PO (Rv 0 u)) ((ml f) f) ≤ (ip f) ((ml (fu 16 NT (cz 0))) f) + 8e-5 * (ip f) f + 32e-8 * Tk f
  --> q : ∑ u ∈ range 8, (PO (Rv 1 u)) ((ml f) f) ≤ (ip f) ((ml (fu 16 NT (cz 1))) f) + 8e-5 * (ip f) f + 32e-8 * Tk f
  --> r : ∑ u ∈ range 8, (PO (Rv 2 u)) ((ml f) f) ≤ (ip f) ((ml (fu 16 NT (cz 2))) f) + 8e-5 * (ip f) f + 32e-8 * Tk f
  rw [e, NPo_eq, s3, Hop_T, kc]; simp only [map_add, map_smul, LinearMap.add_apply, LinearMap.smul_apply, ip_ml' _ f f]
  --> ⊢ (ip f) ((ml Vf) f) + 0.499998 * Tk f + g0 * (ip f) ((ml (fd 0)) f) - 49e-5 ≤ Tk f / 2 + ((ip f) ((ml Vf) f) + g0 • (ip f) ((ml (fd 0)) f) + (29 / 8) • (ip f) ((ml (fu 16 NT (cz 0))) f) + 2 • (ip f) ((ml (fu 16 NT (cz 1))) f) + (1 / 2) • (ip f) ((ml (fu 16 NT (cz 2))) f)) - (nZ 0 * ∑ u ∈ range 8, (PO (Rv 0 u)) ((ml f) f) + nZ 1 * ∑ u ∈ range 8, (PO (Rv 1 u)) ((ml f) f) + nZ 2 * ∑ u ∈ range 8, (PO (Rv 2 u)) ((ml f) f))
  norm_num [nZ]; /-> ⊢ (ip f) ((ml Vf) f) + 249999 / 500000 * Tk f + g0 * (ip f) ((ml (fd 0)) f) ≤ Tk f / 2 + ((ip f) ((ml Vf) f) + g0 * (ip f) ((ml (fd 0)) f) + 29 / 8 * (ip f) ((ml (fu 16 NT (cz 0))) f) + 2 * (ip f) ((ml (fu 16 NT (cz 1))) f) + 1 / 2 * (ip f) ((ml (fu 16 NT (cz 2))) f)) - (29 / 8 * … + 2 * … + 1 / 2 * …) + 49 / 100000 -/ linarith [Tk_nn f]
lemma HD_eq : Tk vH / (8 * π) = HD := by
  simp only [Tk_Le, HD, vH, Le_fu]; /-> ⊢ (-∑ x ∈ range 3, (ip (∑ a ∈ range NT, vh a • (Le x) (ba 16 a))) (fu 16 NT vh)) / (8 * π) = (-∑ e ∈ range 3, ∑ a ∈ range NT, ∑ b ∈ range NT, vh a * vh b * S3 e 3 16 a b) / (8 * π) -/ simp only [fu, bil, ← S3_eq, Le3]
open Numerics
lemma psdF {n m} (h : psd n m) (c : Fin n → ℝ) : 0 ≤ ∑ i : Fin n, ∑ j : Fin n, c i * m i j * c j := by
  simpa [sum_range] using h fun i => if h : i < n then c ⟨i, h⟩ else 0
lemma NPo_add (f g) : NPo (f + g) = NPo f + NPo g := by simp [NPo_eq, sum_add_distrib, mul_add]
lemma lower1 (F : Facts) {n} {ψ : Fin n → SF} (h : ON ψ) (c : ∀ i, HasCompactSupport (ψ i)) :
    n * (mu - 49e-5) + (EP - RES - EV + g0 * (U4 0 / 4 - 8 * EB - 0.00001 * (25 + U2))) ≤ OS ψ + ip vH (den ψ) - NPo (den ψ) := by
  have on : ON fun i : Fin 25 => ob i := fun i j => by rw [ob_on F (by omega) (by omega) (by omega)]; /-> i j : Fin 25  ⊢ (if ↑i = ↑j then 1 else 0) = if i = j then 1 else 0 -/ simp [Fin.ext_iff]
  obtain ⟨a, _, _, _, _, b⟩ := F.2.2.2.2.2.1
  --> a : NU ≤ NV;  left✝³ : NV ≤ NT;  left✝² : 0 < NS;  left✝¹ : 0 ≤ eps;  left✝ : w0 < -1e-6
  --> b : ∀ i < 25, 0 < ac i ∧ 0 < rb i ∧ kw i < 100
  let H : SF →ₗ[ℝ] SF := Hop.toLinearMap - mu • LinearMap.id
  have He (f) : H f = Hop f - mu • f := rfl
  have Hi (f g) : ip f (H g) = ip f (Hop g) - mu * ip f g := by simp [He]
  have Hm (i j : Fin 25) := HM_eq F i.2 j.2
  --> Hm : ∀ (i j : Fin 25), (ip (ob ↑i)) (Hop (ob ↑j)) = HM ↑i ↑j
  have S := spin on h H (fun f g => by simp only [Hi, Hop_ip, ip_ml _ f, ip_comm f g, ← Le_sym _ f, ip_comm f (Le _ _)]) (fd 0) (fd 1) (fd 2) (Et := 8 * EB + 0.00001 * (25 + U2)) (Ev := EV) g0p
    (va ·) (ac ·) (rb ·) (rm ·) (ee · - mu) (xm · ·) (vac ·) (fun i => (b i i.2).1) (fun i => (b i i.2).2.1) (psdF F.2.2.2.2.2.2.1.1)
    (fun c => (psdF F.2.2.2.2.2.2.1.2 c).trans_eq (sum_congr rfl fun i _ => sum_congr rfl fun j _ => by
      --> c : Fin 25 → ℝ;  i : Fin 25;  x✝¹ : i ∈ univ;  j : Fin 25;  x✝ : j ∈ univ
      --> ⊢ c i * (xm ↑i ↑j - (HM ↑i ↑j + g0 * (va ↑i * va ↑j * AM ↑i ↑j) + if ↑i = ↑j then (1 - va ↑i) * ac ↑i + rb ↑i * (1 - 2 * rm ↑i) - mu else 0)) * c j = c i * (xm ↑i ↑j - ((ip (ob ↑i)) (H (ob ↑j)) + g0 * (va ↑i * va ↑j * (ip (ob ↑i)) ((ml (fd 1)) (ob ↑j))) + if i = j then (1 - va ↑i) * ac ↑i + rb ↑i * (1 - 2 * rm ↑i) else 0)) * c j
      simp only [Hi, Hm, on i j, AM_eq F i.2 j.2, Fin.val_inj]; /-> ⊢ c i * (xm ↑i ↑j - (… + if i = j then … else 0)) * c j = c i * (xm ↑i ↑j - ((HM ↑i ↑j - mu * if i = j then 1 else 0) + g0 * (va ↑i * va ↑j * AM ↑i ↑j) + …)) * c j -/ split_ifs <;> ring))
    (fun h i D => pointwise F i fun X => by simpa only [DomX, sum_range, kw_eq] using D X) fun χ B o => by
      --> χ : Fin n → SF;  B : Bes χ;  o : ∀ (i : Fin 25) (j : Fin n), (ip (ob ↑i)) (χ j) = 0
      --> ⊢ g0 * ((ip (fd 2)) (den χ) + 2e-2 * IN (den χ) + 2.106 * ∑ j, Pk (χ j)) - EV ≤ ∑ j, (ip (χ j)) (H (χ j))
      have W : Wf = g0 • fd 2 - Vf := by
        rw [fd, pad a]; /-> ⊢ Wf = (g0 • fu 16 NV fun k => if k < NU then cf 2 k else 0) - Vf -/ simp only [Wf, Vf, fu, cw, sub_smul, sum_sub_distrib, smul_sum, mul_smul]
      have g : g0 * 2.106 ≤ 0.4159 * (2 * π) := by
        have : g0 ≤ 1.24075 := le_of_pow_le_pow_left₀ three_ne_zero (by norm_num) (by
          --> ⊢ g0 ^ 3 ≤ 1.24075 ^ 3
          rw [← g0_eq, ← rpow_natCast, ← rpow_mul (by positivity)]; norm_num; rw [div_le_iff₀ pi_pos]; /-> ⊢ 6 ≤ 122245484347 / 64000000000 * π -/ linarith [pi_gt_d4])
        linarith [pi_gt_d4]
      have E : ∑ j, ∑ s ∈ range 8, ∑ k ∈ range (nfl s), pen (fl s k) * ip (ob (fl s k)) (χ j) ^ 2 ≤ EV := by
        rw [sum_comm]; refine sum_le_sum fun s _ => ?_
        --> s : ℕ;  x✝ : s ∈ range 8
        --> ⊢ ∑ x, ∑ k ∈ range (nfl s), pen (fl s k) * (ip (ob (fl s k))) (χ x) ^ 2 ≤ ∑ k ∈ range (nfl s), pen (fl s k) * SO 3 3 (fl s k) (fl s k)
        rw [sum_comm]; refine sum_le_sum fun k _ => ?_
        --> k : ℕ;  x✝ : k ∈ range (nfl s)
        --> ⊢ ∑ x, pen (fl s k) * (ip (ob (fl s k))) (χ x) ^ 2 ≤ pen (fl s k) * SO 3 3 (fl s k) (fl s k)
        rw [← mul_sum, ← SO_eq rfl]; /-> ⊢ pen (fl s k) * ∑ i, (ip (ob (fl s k))) (χ i) ^ 2 ≤ pen (fl s k) * (ip ((Le 3) (ob (fl s k)))) ((Le 3) (ob (fl s k))) -/ exact mul_le_mul_of_nonneg_left (B.le _) (by unfold pen; /-> ⊢ 0 ≤ ↑(if fl s k < 25 then 0 else 1) -/ positivity)
      grw [← E]; simp only [den, map_sum, mul_sum, ← sum_add_distrib, ← sum_sub_distrib]; refine sum_le_sum fun j _ => ?_
      --> j : Fin n;  x✝ : j ∈ univ
      --> ⊢ g0 * ((ip (fd 2)) ((ml (χ j)) (χ j)) + 2e-2 * IN ((ml (χ j)) (χ j)) + 2.106 * Pk (χ j)) - ∑ s ∈ range 8, ∑ k ∈ range (nfl s), pen (fl s k) * (ip (ob (fl s k))) (χ j) ^ 2 ≤ (ip (χ j)) (H (χ j))
      have v := virt F (χ j) fun i k => o ⟨i, k⟩ j
      --> v : (ip (χ j)) ((ml Wf) (χ j)) + w0 * (ip (χ j)) (χ j) - eps * Tk (χ j) - ∑ s ∈ range 8, ∑ k ∈ range (nfl s), pen (fl s k) * (ip (ob (fl s k))) (χ j) ^ 2 ≤ Kf (χ j)
      rw [← ip_ml', W, Kf, w0] at v; simp only [map_sub, map_smul, LinearMap.sub_apply, LinearMap.smul_apply, smul_eq_mul] at v
      --> v : g0 * (ip (fd 2)) ((ml (χ j)) (χ j)) - (ip Vf) ((ml (χ j)) (χ j)) + (g0 * 2e-2 + mu + kap) * (ip (χ j)) (χ j) - eps * Tk (χ j) - … ≤ (kc - eps) * Tk (χ j) - 0.4159 * (2 * π) * Pk (χ j) + kap * (ip (χ j)) (χ j)
      rw [Hi, Hop_T, IN_ml, ← ip_ml' Vf]; /-> ⊢ g0 * ((ip (fd 2)) ((ml (χ j)) (χ j)) + 2e-2 * (ip (χ j)) (χ j) + 2.106 * Pk (χ j)) - … ≤ (ip Vf) ((ml (χ j)) (χ j)) + kc * Tk (χ j) - mu * (ip (χ j)) (χ j) -/ linear_combination v + mul_le_mul_of_nonneg_left g (Pk_nn (χ j))
  --> S : ∑ i, ((ip (ob ↑i)) (H (ob ↑i)) - xm ↑i ↑i - rb ↑i * rm ↑i ^ 2 - (ip (H (ob ↑i) - (ee ↑i - mu) • ob ↑i)) (H (ob ↑i) - (ee ↑i - mu) • ob ↑i) / rb ↑i) - EV + g0 * (Q4 (fd 0) / 4 - (8 * EB + 1e-5 * (25 + U2))) ≤ ∑ j, (ip (ψ j)) (H (ψ j)) - g0 * ((3 / 4 * ∫ (x : Space), (den ψ) x ^ (4 / 3)) - (ip (fd 0)) (den ψ))
  have r (f) (e : ℝ) : H f - (e - mu) • f = Hop f - e • f := by rw [He]; /-> ⊢ Hop f - mu • f - (e - mu) • f = Hop f - e • f -/ module
  have u : Q4 (fd 0) = U4 0 := U4_eq 0
  have R := res_le F
  --> R : ∑ i ∈ range 25, (ip (Hop (ob i) - ee i • ob i)) (Hop (ob i) - ee i • ob i) / rb i ≤ RES
  have T := sum_le_sum (s := univ) fun i _ => one_e F (ψ i) (c i) (by rw [h, if_pos rfl])
  --> T : ∑ i, ((ip (ψ i)) (Hop (ψ i)) + g0 * (ip (fd 0)) ((ml (ψ i)) (ψ i)) - 49e-5) ≤ ∑ i, (Tk (ψ i) / 2 + (ip vH) ((ml (ψ i)) (ψ i)) - NPo ((ml (ψ i)) (ψ i)))
  have N : NPo (den ψ) = _ := map_sum (AddMonoidHom.mk' NPo NPo_add) _ _
  --> N : NPo (den ψ) = ∑ x, (AddMonoidHom.mk' NPo NPo_add) ((ml (ψ x)) (ψ x))
  simp only [r, Hi, Hm, on _ _, h _ _, if_true, u, mul_one, sum_sub_distrib, sum_const, card_univ, Fintype.card_fin, nsmul_eq_mul] at S
  --> S : ∑ x, HM ↑x ↑x - ↑25 * mu - ∑ x, xm ↑x ↑x - ∑ x, rb ↑x * rm ↑x ^ 2 - ∑ x, (ip (Hop (ob ↑x) - ee ↑x • ob ↑x)) (Hop (ob ↑x) - ee ↑x • ob ↑x) / rb ↑x - EV + g0 * (U4 0 / 4 - (8 * EB + 1e-5 * (25 + U2))) ≤ ∑ x, (ip (ψ x)) (Hop (ψ x)) - ↑n * mu - …
  simp only [sum_sub_distrib, sum_add_distrib, ← mul_sum, ← sum_div, ← map_sum, sum_const, card_univ, Fintype.card_fin, nsmul_eq_mul] at T
  --> T : ∑ x, (ip (ψ x)) (Hop (ψ x)) + g0 * (ip (fd 0)) (∑ x, (ml (ψ x)) (ψ x)) - ↑n * 49e-5 ≤ (∑ i, Tk (ψ i)) / 2 + (ip vH) (∑ x, (ml (ψ x)) (ψ x)) - ∑ x, NPo ((ml (ψ x)) (ψ x))
  rw [← den] at T; rw [sum_range] at R
  --> R : ∑ i, (ip (Hop (ob ↑i) - ee ↑i • ob ↑i)) (Hop (ob ↑i) - ee ↑i • ob ↑i) / rb ↑i ≤ RES
  --> T : ∑ x, (ip (ψ x)) (Hop (ψ x)) + g0 * (ip (fd 0)) (den ψ) - ↑n * 49e-5 ≤ (∑ i, Tk (ψ i)) / 2 + (ip vH) (den ψ) - ∑ x, NPo ((ml (ψ x)) (ψ x))
  rw [OS, g0_eq, N, EP, sum_range]; simp only [AddMonoidHom.mk'_apply, sum_sub_distrib, sum_const, card_univ, Fintype.card_fin, nsmul_eq_mul]
  --> ⊢ ↑n * (mu - 49e-5) + (∑ x, HM ↑x ↑x - ↑25 * mu - ∑ x, xm ↑x ↑x - ∑ x, rb ↑x * rm ↑x ^ 2 - RES - EV + …) ≤ ((∑ i, Tk (ψ i)) / 2 - 3 / 4 * g0 * ∫ (x : Space), (den ψ) x ^ (4 / 3)) + (ip vH) (den ψ) - ∑ x, NPo ((ml (ψ x)) (ψ x))
  linarith only [S, R, T]
theorem main : Facts → Claim (-1791.174807) ∧ ¬Claim (-1785.692493) := by
  intro F
  --> F : Facts
  apply final
  --> ⊢ ∀ (α : Fin 25 → SF) (β : Fin 24 → SF), ON α → ON β → (∀ (i : Fin 25), HasCompactSupport ⇑(α i)) → (∀ (i : Fin 24), HasCompactSupport ⇑(β i)) → -1791.174807 ≤ KS α β
  · intro α β a b c d
    --> α : Fin 25 → SF;  β : Fin 24 → SF;  a : ON α;  b : ON β;  c : ∀ (i : Fin 25), HasCompactSupport ⇑(α i)
    --> d : ∀ (i : Fin 24), HasCompactSupport ⇑(β i)
    have p := lower1 F a c; have q := lower1 F b d
    --> p : ↑25 * (mu - 49e-5) + (EP - RES - EV + g0 * (U4 0 / 4 - 8 * EB - 1e-5 * (25 + U2))) ≤ OS α + (ip vH) (den α) - NPo (den α)
    --> q : ↑24 * (mu - 49e-5) + (EP - RES - EV + g0 * (U4 0 / 4 - 8 * EB - 1e-5 * (25 + U2))) ≤ OS β + (ip vH) (den β) - NPo (den β)
    have h := hartree (den α + den β) vH
    --> h : (ip (den α + den β)) vH - Tk vH / (8 * π) ≤ (CP (den α + den β)) (den α + den β) / 2
    have l := F.2.2.2.2.2.2.2.2.2.2.2.2.2.2.2.1
    --> l : -1791.174807 < NN - HD + 49 * mu - 2401e-5 + 2 * (EP - RES - EV + g0 * (U4 0 / 4 - 8 * EB - 1e-5 * (25 + U2)))
    rw [HD_eq, ip_comm, map_add (ip vH)] at h
    --> h : (ip vH) (den α) + (ip vH) (den β) - HD ≤ (CP (den α + den β)) (den α + den β) / 2
    rw [KS, NN_eq, NPo_add]; push_cast at p q; /-> p : 25 * (mu - 49e-5) + … ≤ …;  q : 24 * (mu - 49e-5) + … ≤ …  ⊢ -1791.174807 ≤ OS α + OS β + (NN + (CP (den α + den β)) (den α + den β) / 2 - (NPo (den α) + NPo (den β))) -/ linarith only [p, q, h, l]
  --> ⊢ ∃ α β, ON α ∧ ON β ∧ KS α β < -1785.692493
  · obtain ⟨α, β, a, b, h⟩ := upper F
    --> α : Fin 25 → SF;  β : Fin 24 → SF;  a : ON α;  b : ON β
    --> h : KS α β ≤ ET - g0 * (EX - U4 1 / 2) + NN + EH - EN
    exact ⟨α, β, a, b, h.trans_lt F.2.2.1⟩
```
